# BeBNH₃ with bosons: bounds proved in Lean

## Problem

I want rigorous lower and upper bounds on the lowest energy, in hartree, that the following system would have if its 19 electrons were spinless bosons of the same mass and charge: the radical BeBNH₃ (SMILES [BH2][Be][NH]). The lowest energy is the infimum of the spectrum, whether or not the particles stay together. The nuclei are fixed. The Hamiltonian is the nonrelativistic Coulomb one for point charges, with no other interaction. Energies include the repulsion of the fixed nuclei. The Lean file below gives their positions in bohr, and the masses in electron masses.

## Result

The exact value is between -156.71509 and -155.51239. The bounds differ by 0.77% of the size of the lower one.

## The claim in Lean 4

```lean
import Mathlib

open MeasureTheory

abbrev Space := EuclideanSpace ℝ (Fin 3)

/-- `N` quantum particles: their masses, their potential energy, and a condition on their wave function. -/
structure Particles (N : ℕ) where
  mass : Fin N → ℝ
  potential : (Fin N → Space) → ℝ
  Allowed : ((Fin N → Space) → ℝ) → Prop

def Particles.IsState {N : ℕ} (S : Particles N) (ψ : (Fin N → Space) → ℝ) : Prop :=
  ContDiff ℝ (⊤ : ℕ∞) ψ ∧ HasCompactSupport ψ ∧ S.Allowed ψ ∧ ∫ x, ψ x ^ 2 = 1

noncomputable def kinetic {N : ℕ} (mass : Fin N → ℝ) (ψ : (Fin N → Space) → ℝ)
    (x : Fin N → Space) : ℝ :=
  ∑ i, ∑ k, fderiv ℝ ψ x (Pi.single i (EuclideanSpace.single k 1)) ^ 2 / (2 * mass i)

noncomputable def Particles.energy {N : ℕ} (S : Particles N) (ψ : (Fin N → Space) → ℝ) : ℝ :=
  ∫ x, (kinetic S.mass ψ x + S.potential x * ψ x ^ 2)

noncomputable def Particles.groundEnergy {N : ℕ} (S : Particles N) : ℝ :=
  sInf (S.energy '' {ψ | S.IsState ψ})

/-- The Pauli principle for electrons, of which the first `up` have spin up and the rest spin down. -/
def Pauli {N : ℕ} (up : ℕ) (ψ : (Fin N → Space) → ℝ) : Prop :=
  ∀ i j : Fin N, i ≠ j → (i.val < up ↔ j.val < up) → ∀ x, ψ (x ∘ Equiv.swap i j) = -ψ x

/-- The Coulomb energy of electrons at `x`, among nuclei given as (charge, position). -/
noncomputable def coulomb {N : ℕ} (nuclei : List (ℝ × Space)) (x : Fin N → Space) : ℝ :=
  ∑ i, ((∑ j ∈ Finset.Iio i, 1 / ‖x i - x j‖) - (nuclei.map fun n => n.1 / ‖x i - n.2‖).sum)

/-- The Coulomb repulsion of the nuclei, with each pair counted once. -/
noncomputable def nuclearRepulsion : List (ℝ × Space) → ℝ
  | [] => 0
  | n :: rest => (rest.map fun m => n.1 * m.1 / ‖n.2 - m.2‖).sum + nuclearRepulsion rest

/-- `N` electrons, `up` of them with spin up, among fixed nuclei. -/
noncomputable def molecule (N up : ℕ) (nuclei : List (ℝ × Space)) : Particles N where
  mass _ := 1
  potential x := coulomb nuclei x + nuclearRepulsion nuclei
  Allowed := Pauli up

/-- The same particles, with a further condition on their wave function. -/
def Particles.restrict {N : ℕ} (S : Particles N) (P : ((Fin N → Space) → ℝ) → Prop) : Particles N :=
  { S with Allowed := fun ψ => S.Allowed ψ ∧ P ψ }

/-- The same particles, with `V` added to their potential energy. -/
def Particles.perturb {N : ℕ} (S : Particles N) (V : (Fin N → Space) → ℝ) : Particles N :=
  { S with potential := fun x => S.potential x + V x }

/-- The energy levels, by the min-max principle. They are counted from 0, with multiplicity. -/
noncomputable def Particles.level {N : ℕ} (S : Particles N) (k : ℕ) : ℝ :=
  sInf {E | ∃ ψ : Fin (k + 1) → (Fin N → Space) → ℝ, ∀ c : Fin (k + 1) → ℝ, ∑ a, c a ^ 2 = 1 →
    S.IsState (∑ a, c a • ψ a) ∧ S.energy (∑ a, c a • ψ a) ≤ E}

noncomputable def mean {N : ℕ} (f ψ : (Fin N → Space) → ℝ) : ℝ :=
  ∫ x, f x * ψ x ^ 2

/-- The value of `A` in the ground state, or its least value if there are several: the lower limit of
`A ψ` as the energy of `ψ` tends to the lowest. -/
noncomputable def Particles.groundValue {N : ℕ} (S : Particles N) (A : ((Fin N → Space) → ℝ) → ℝ) : ℝ :=
  sSup {a | ∃ ε > 0, ∀ ψ, S.IsState ψ → S.energy ψ ≤ S.groundEnergy + ε → a ≤ A ψ}

/-- Moving point charges, among any fixed nuclei. Particles with the same label are identical and have
the same spin projection. They are bosons if that label is in `bosons`, and otherwise fermions. -/
noncomputable def moving (N : ℕ) (mass charge : Fin N → ℝ) (label : Fin N → ℕ) (bosons : List ℕ)
    (fixed : List (ℝ × Space)) : Particles N where
  mass := mass
  potential x := (∑ i, ((∑ j ∈ Finset.Iio i, charge i * charge j / ‖x i - x j‖) +
    (fixed.map fun n => charge i * n.1 / ‖x i - n.2‖).sum)) + nuclearRepulsion fixed
  Allowed ψ := ∀ i j, i ≠ j → label i = label j →
    ∀ x, ψ (x ∘ Equiv.swap i j) = if label i ∈ bosons then ψ x else -ψ x

noncomputable def nuclei : List (ℝ × Space) :=
  [(5, !₂[0, 0, -3.365]), (4, !₂[0, 0, 0.131]), (7, !₂[0, 0, 2.955]),
   (1, !₂[0, -1.903, -4.623]), (1, !₂[0, 1.903, -4.623]), (1, !₂[0, 0, 4.863])]

noncomputable def particles : Particles 19 :=
  moving 19
    (mass := ![1, 1, 1, 1, 1, 1, 1, 1, 1, 1, 1, 1, 1, 1, 1, 1, 1, 1, 1])
    (charge := ![-1, -1, -1, -1, -1, -1, -1, -1, -1, -1, -1, -1, -1, -1, -1, -1, -1, -1, -1])
    (label := ![0, 0, 0, 0, 0, 0, 0, 0, 0, 0, 0, 0, 0, 0, 0, 0, 0, 0, 0])
    (bosons := [0]) (fixed := nuclei)

noncomputable def quantity : ℝ :=
  particles.groundEnergy

def Claim (bound : ℝ) : Prop :=
  bound ≤ quantity
```

## Numerical facts

These assertions were checked in ball arithmetic. The proof assumes them, as the proposition `Facts` about exact real numbers, with their definitions in the namespace `Numerics`. A body of `...` stands for an array in the certificate.

```python
# Left out here: 67 repetitive lines, which define qm_gauss_derivative, qm_gauss_coefficient, qm_boys_down, qm_hermite_coulomb, qm_expansion, qm_product, qm_overlap, qm_slopes, qm_triple, qm_oscillator.

def nZ(a: Nat) -> Real:
    return 5 if a == 0 else 4 if a == 1 else 7 if a == 2 else 1


def nX(a: Nat, k: Nat) -> Real:
    return 0 if k == 0 else (-1.903 if a == 3 else 1.903 if a == 4 else 0) if k == 1 else (-3.365 if a == 0 else 0.131 if a == 1 else 2.955 if a == 2 else 4.863 if a == 5 else -4.623)


def nD(a: Nat, b: Nat) -> Real:
    return sum((nX(a, k) - nX(b, k)) ** 2 for k in range(3))


enuc = sum(sum(nZ(a) * nZ(b) / sqrt(nD(a, b)) for b in range(a)) for a in range(6))


def xr(a: Nat, b: Nat) -> Nat:
    return (a + b) % 2 + 2 * ((a // 2 + b // 2) % 2)

def nSh() -> Nat: ...
def shx(i0: Nat) -> Real: ...
def sat(i0: Nat) -> Nat: ...
def sdg(i0: Nat) -> Nat: ...
def sgr(i0: Nat) -> Nat: ...
def tn(i0: Nat) -> Nat: ...
def tsh(i0: Nat, i1: Nat) -> Nat: ...
def tpw(i0: Nat, i1: Nat, i2: Nat) -> Nat: ...
def tco(i0: Nat, i1: Nat) -> Real: ...
def kz(i0: Nat) -> Nat: ...
def kn(i0: Nat) -> Nat: ...
def kc(i0: Nat, i1: Nat) -> Real: ...
def ke(i0: Nat, i1: Nat) -> Real: ...
def keyN(i0: Nat, i1: Nat) -> Nat: ...
def keyT(i0: Nat, i1: Nat, i2: Nat) -> Nat: ...
def keyI(i0: Nat, i1: Nat, i2: Nat, i3: Nat) -> Nat: ...
def pos(x: Real) -> Real:
    return x if 0 < x else 1
@table(nSh())
def sex(s: Nat) -> Real:
    return pos(shx(s))
def tri(h: Nat) -> Nat:
    return h * (h + 1) // 2
def trw(s: Nat, x: Nat, r: Nat) -> Nat:
    return r if s == 0 else trw(s // 2, x, r + s if tri(r + s) <= x else r)
def trr(x: Nat) -> Nat:
    return trw(4096, x, 0)
def sgn(n: Nat, x: Real) -> Real:
    return x if n % 2 == 0 else -x
@table(6, 3)
def nXt(a: Nat, k: Nat) -> Real:
    return nX(a, k)
@table(6, 6, 3)
def same(a: Nat, b: Nat, k: Nat) -> Nat:
    return 1 if a == b or (nX(a, k) == 0 and nX(b, k) == 0) else 0
@table(7, 7, 13)
def ex1(i: Nat, j: Nat, t: Nat) -> Real:
    return qm_expansion(i, j, t, 1, 0, 0)
@table(22, 22)
def cc1(t: Nat, n: Nat) -> Real:
    return qm_gauss_coefficient(t, n, 1)
def gz(z: Nat, t: Nat, i: Nat, x: Real) -> Nat:
    return 1 if 2 * i < t or (z == 0 and t < 2 * i and x == 0) else 0
def gm(t: Nat, i: Nat, x: Real, y: Real) -> Real:
    return y if t == 0 and i == 0 else cc1(t, i) * y if 2 * i == t else cc1(t, i) * x ** (2 * i - t) * y
def kg(e: Real, p: Real, r: Real, n: Nat) -> Real:
    b = p * e / (p + e)
    return sqrt(pi / (p + e)) ** 3 * ((-2 * b) ** n * exp(-b * r))
def kT(K: Nat, L: Nat, x: Real) -> Real:
    return 0 if kz(K) == 0 else boys(L, x)
def kF(K: Nat, p: Real, r: Real, n: Nat, L: Nat, y: Real) -> Real:
    x = p * r
    return (0 if kz(K) == 0 else kz(K) * (2 * pi / p * ((-2 * p) ** n * (y if n == L else qm_boys_down(n, L - n, x, exp(-x), y) if n <= L else boys(n, x))))) + sum(kc(K, g) * kg(abs(ke(K, g)), p, r, n) for g in range(kn(K)))
@table(nSh(), nSh())
def pp(s: Nat, r: Nat) -> Real:
    return sex(s) + sex(r)
@table(nSh(), nSh(), 3)
def pP(s: Nat, r: Nat, k: Nat) -> Real:
    return (sex(s) * nX(sat(s), k) + sex(r) * nX(sat(r), k)) / (sex(s) + sex(r))
def pE(s: Nat, r: Nat, k: Nat, i: Nat, j: Nat, t: Nat) -> Real:
    return sqrt(1 / (2 * pp(s, r))) ** (i + j + t) * ex1(i, j, t) if same(sat(s), sat(r), k) == 1 else qm_product(sex(s), nXt(sat(s), k), i, sex(r), nXt(sat(r), k), j, t)
def pE_n(r_: Nat) -> Nat:
    s = r_ // nSh()
    r = r_ % nSh()
    a = sdg(s) + 1
    b = sdg(r) + 1
    return 3 * a * b * (a + b - 1) if sgr(s) == sgr(r) else 0
@table(nSh() * nSh() + 1)
def pE_o(r_: Nat) -> Nat:
    return 0 if r_ == 0 else pE_o(r_ - 1) + pE_n(r_ - 1)
pE_r = nSh() * nSh()
pE_z = pE_o(pE_r)
def pE_w(s_: Nat, x_: Nat, r_: Nat) -> Nat:
    return r_ if s_ == 0 else pE_w(s_ // 2, x_, r_ + s_ if pE_o(min(r_ + s_, pE_r)) <= x_ else r_)
@table(pE_z)
def pE_k(x_: Nat) -> Nat:
    r_ = pE_w(4194304, x_, 0)
    j_ = x_ - pE_o(r_)
    s = r_ // nSh()
    r = r_ % nSh()
    a = sdg(s) + 1
    b = sdg(r) + 1
    return 1 * (s) + 256 * (r) + 65536 * (j_ % 3) + 262144 * (j_ // 3 % a) + 4194304 * (j_ // 3 // a % b) + 67108864 * (j_ // 3 // a // b)
@table(pE_z)
def pE_t(x_: Nat) -> Real:
    k_ = pE_k(x_)
    return pE(k_ // 1 % 256, k_ // 256 % 256, k_ // 65536 % 4, k_ // 262144 % 16, k_ // 4194304 % 16, k_ // 67108864 % 32)
def pE_x(s: Nat, r: Nat, k: Nat, i: Nat, j: Nat, t: Nat) -> Nat:
    a = sdg(s) + 1
    b = sdg(r) + 1
    return min(pE_o(min(s * nSh() + r, pE_r)) + (k + 3 * (i + a * (j + b * t))), pE_z - 1)
def pE_c(s: Nat, r: Nat, k: Nat, i: Nat, j: Nat, t: Nat) -> Real:
    x_ = pE_x(s, r, k, i, j, t)
    k_ = pE_k(x_)
    return pE_t(x_) if k_ // 1 % 256 == s and k_ // 256 % 256 == r and k_ // 65536 % 4 == k and k_ // 262144 % 16 == i and k_ // 4194304 % 16 == j and k_ // 67108864 % 32 == t else pE(s, r, k, i, j, t)
def pz(s: Nat, r: Nat, k: Nat, n: Nat) -> Nat:
    return 1 if n % 2 == 1 and same(sat(s), sat(r), k) == 1 else 0
def pO(s: Nat, r: Nat, k: Nat, i: Nat, j: Nat) -> Real:
    return (pE_c(s, r, k, i, j, 0)) * sqrt(pi / pp(s, r))
def pO_n(r_: Nat) -> Nat:
    s = r_ // nSh()
    r = r_ % nSh()
    a = sdg(s) + 2
    b = sdg(r) + 2
    return 3 * a * b if sgr(s) == sgr(r) else 0
@table(nSh() * nSh() + 1)
def pO_o(r_: Nat) -> Nat:
    return 0 if r_ == 0 else pO_o(r_ - 1) + pO_n(r_ - 1)
pO_r = nSh() * nSh()
pO_z = pO_o(pO_r)
def pO_w(s_: Nat, x_: Nat, r_: Nat) -> Nat:
    return r_ if s_ == 0 else pO_w(s_ // 2, x_, r_ + s_ if pO_o(min(r_ + s_, pO_r)) <= x_ else r_)
@table(pO_z)
def pO_k(x_: Nat) -> Nat:
    r_ = pO_w(4194304, x_, 0)
    j_ = x_ - pO_o(r_)
    s = r_ // nSh()
    r = r_ % nSh()
    a = sdg(s) + 2
    b = sdg(r) + 2
    return 1 * (s) + 256 * (r) + 65536 * (j_ % 3) + 262144 * (j_ // 3 % a) + 4194304 * (j_ // 3 // a)
@table(pO_z)
def pO_t(x_: Nat) -> Real:
    k_ = pO_k(x_)
    return pO(k_ // 1 % 256, k_ // 256 % 256, k_ // 65536 % 4, k_ // 262144 % 16, k_ // 4194304 % 16)
def pO_x(s: Nat, r: Nat, k: Nat, i: Nat, j: Nat) -> Nat:
    a = sdg(s) + 2
    b = sdg(r) + 2
    return min(pO_o(min(s * nSh() + r, pO_r)) + (k + 3 * (i + a * j)), pO_z - 1)
def pO_c(s: Nat, r: Nat, k: Nat, i: Nat, j: Nat) -> Real:
    x_ = pO_x(s, r, k, i, j)
    k_ = pO_k(x_)
    return pO_t(x_) if k_ // 1 % 256 == s and k_ // 256 % 256 == r and k_ // 65536 % 4 == k and k_ // 262144 % 16 == i and k_ // 4194304 % 16 == j else pO(s, r, k, i, j)
def pS1(s: Nat, r: Nat, k: Nat, i: Nat, j: Nat) -> Real:
    return j * pO_c(s, r, k, i, j - 1) - 2 * sex(r) * pO_c(s, r, k, i, j + 1)
def pS2(s: Nat, r: Nat, k: Nat, i: Nat, j: Nat) -> Real:
    return i * pS1(s, r, k, i - 1, j) - 2 * sex(s) * pS1(s, r, k, i + 1, j)
def aoT(m: Nat, n: Nat) -> Real:
    return sum(tco(m, x) * sum(tco(n, y) * (sum(prod(pS2(tsh(m, x), tsh(n, y), j, tpw(m, x, j), tpw(n, y, j)) if j == k else pO_c(tsh(m, x), tsh(n, y), j, tpw(m, x, j), tpw(n, y, j)) for j in range(3)) for k in range(3)) / 2) for y in range(tn(n))) for x in range(tn(m)))

def aL(i0: Nat, i1: Nat) -> Nat: ...
def nA(i0: Nat) -> Nat: ...
def nP(i0: Nat) -> Nat: ...
def nPm() -> Nat: ...
def nO() -> Nat: ...
def nLo() -> Nat: ...
def oc(i0: Nat, i1: Nat, i2: Nat) -> Real: ...
def oI(i0: Nat) -> Nat: ...
def oP(i0: Nat) -> Nat: ...
def oK(i0: Nat) -> Nat: ...
def mi(i0: Nat, i1: Nat, i2: Nat) -> Nat: ...
def aoS(m: Nat, n: Nat) -> Real:
    return sum(tco(m, x) * sum(tco(n, y) * prod(pO_c(tsh(m, x), tsh(n, y), j, tpw(m, x, j), tpw(n, y, j)) for j in range(3)) for y in range(tn(n))) for x in range(tn(m)))
def gN(r: Nat, x: Nat) -> Nat:
    return max(x + 1, nA(r))
@table(8, nPm(), nPm())
def gS(r: Nat, a: Nat, b: Nat) -> Real:
    return aoS(aL(r, a), aL(r, b))
@table(8, nPm(), nPm())
def gU(r: Nat, x: Nat, b: Nat) -> Real:
    return sum(oc(r, x, a) * gS(r, b, a) for a in range(gN(r, x)))
@table(8, nPm(), nPm())
def gG(r: Nat, x: Nat, y: Nat) -> Real:
    return sum(oc(r, x, b) * gU(r, y, b) for b in range(gN(r, x)))
@table(nPm(), 8, nPm())
def gL(y: Nat, r: Nat, x: Nat) -> Real:
    return (gG(r, y, x) - sum(gL(z, r, y) * gL(z, r, x) for z in range(y))) / sqrt(pos(gG(r, y, y) - sum(gL(z, r, y) * gL(z, r, y) for z in range(y)))) if y < nP(r) else 0
@table(8, nPm())
def gD(r: Nat, y: Nat) -> Real:
    return gG(r, y, y) - sum(gL(z, r, y) * gL(z, r, y) for z in range(y))
@table(nPm(), 8, nPm())
def gC(x: Nat, r: Nat, a: Nat) -> Real:
    return (oc(r, x, a) - sum(gL(y, r, x) * gC(y, r, a) for y in range(x))) / sqrt(pos(gD(r, x))) if a < gN(r, x) and x < nP(r) else 0
@table(nO(), nPm())
def oC(i: Nat, a: Nat) -> Real:
    return gC(oP(i), oI(i), a)
def oN(i: Nat) -> Nat:
    return gN(oI(i), oP(i))
def oA(i: Nat, a: Nat) -> Nat:
    return aL(oI(i), a)
def rfa(k: Nat, a: Nat) -> Nat:
    return a if k == 0 else 4 if a == 3 else 3 if a == 4 else a
assert all(mi(k, aL(r, a), x) < tn(aL(r, a)) and mi(k, aL(r, a), mi(k, aL(r, a), x)) == x and shx(tsh(aL(r, a), mi(k, aL(r, a), x))) == shx(tsh(aL(r, a), x)) and sat(tsh(aL(r, a), mi(k, aL(r, a), x))) < 6 and sat(tsh(aL(r, a), x)) == rfa(k, sat(tsh(aL(r, a), mi(k, aL(r, a), x)))) and sgn(tpw(aL(r, a), x, k), tco(aL(r, a), x)) == sgn(r % 4 // (k + 1), tco(aL(r, a), mi(k, aL(r, a), x))) and all(tpw(aL(r, a), mi(k, aL(r, a), x), j) == tpw(aL(r, a), x, j) for j in range(3)) for r in range(8) for a in range(nP(r)) for k in range(2) for x in range(tn(aL(r, a))))
assert all(nA(r) <= nP(r) and 0 < gD(r, y) for r in range(8) for y in range(nP(r)))
assert all(oI(i) < 8 and oP(i) < nP(oI(i)) for i in range(nO()))
assert all(oI(i) != oI(j) or oP(i) != oP(j) or i == j for i in range(nO()) for j in range(nO()))
assert kz(12) == 1 and kn(12) == 0
def offa(a: Nat) -> Nat:
    return 1 if a == 3 or a == 4 else 0
tLo = tri(nLo())
tHi = tri(nSh() - nLo())
def wX(a: Nat, b: Nat, c: Nat, d: Nat, k: Nat) -> Real:
    return pP(c, d, k) - nXt(b, k)
def wQ(a: Nat, b: Nat, c: Nat, d: Nat) -> Real:
    return wX(a, b, c, d, 0) ** 2 + wX(a, b, c, d, 1) ** 2 + wX(a, b, c, d, 2) ** 2
def wA(a: Nat, b: Nat, c: Nat, d: Nat) -> Real:
    return pp(c, d)
def wL(a: Nat, b: Nat, c: Nat, d: Nat) -> Nat:
    return sdg(c) + sdg(d)
def wO(a: Nat, b: Nat, c: Nat, d: Nat) -> Nat:
    return max(offa(b), max(offa(sat(c)), offa(sat(d))))
def wRow(a: Nat, b: Nat, c: Nat, d: Nat) -> Nat:
    return a * tLo + tri(c) + d if a < 12 else 12 * tLo + b * tHi + tri(c - nLo()) + (d - nLo())
def wT(a: Nat, b: Nat, c: Nat, d: Nat) -> Real:
    return kT(a, wL(a, b, c, d), wA(a, b, c, d) * wQ(a, b, c, d))
def wT_n(r_: Nat) -> Nat:
    return 1
@table(12 * tLo + 6 * tHi + 1)
def wT_o(r_: Nat) -> Nat:
    return 0 if r_ == 0 else wT_o(r_ - 1) + wT_n(r_ - 1)
wT_r = 12 * tLo + 6 * tHi
wT_z = wT_o(wT_r)
def wT_w(s_: Nat, x_: Nat, r_: Nat) -> Nat:
    return r_ if s_ == 0 else wT_w(s_ // 2, x_, r_ + s_ if wT_o(min(r_ + s_, wT_r)) <= x_ else r_)
@table(wT_z)
def wT_k(x_: Nat) -> Nat:
    r_ = wT_w(4194304, x_, 0)
    j_ = x_ - wT_o(r_)
    y = r_ - 12 * tLo
    a = min(r_ // tLo, 12)
    b = a % 6 if a < 12 else y // tHi
    h = r_ % tLo if a < 12 else y % tHi
    e = 0 if a < 12 else nLo()
    g = trr(h)
    c = e + g
    d = e + (h - tri(g))
    return 1 * (a) + 256 * (b) + 65536 * (c) + 16777216 * (d)
@table(wT_z)
def wT_t(x_: Nat) -> Real:
    k_ = wT_k(x_)
    return wT(k_ // 1 % 256, k_ // 256 % 256, k_ // 65536 % 256, k_ // 16777216 % 256)
def wT_x(a: Nat, b: Nat, c: Nat, d: Nat) -> Nat:
    return min(wT_o(min(wRow(a, b, c, d), wT_r)) + (0), wT_z - 1)
def wT_c(a: Nat, b: Nat, c: Nat, d: Nat) -> Real:
    x_ = wT_x(a, b, c, d)
    k_ = wT_k(x_)
    return wT_t(x_) if k_ // 1 % 256 == a and k_ // 256 % 256 == b and k_ // 65536 % 256 == c and k_ // 16777216 % 256 == d else wT(a, b, c, d)
def wF(a: Nat, b: Nat, c: Nat, d: Nat, n: Nat) -> Real:
    return 1 * kF(a, wA(a, b, c, d), wQ(a, b, c, d), n, wL(a, b, c, d), wT_c(a, b, c, d))
def wF_n(r_: Nat) -> Nat:
    y = r_ - 12 * tLo
    a = min(r_ // tLo, 12)
    b = a % 6 if a < 12 else y // tHi
    h = r_ % tLo if a < 12 else y % tHi
    e = 0 if a < 12 else nLo()
    g = trr(h)
    c = e + g
    d = e + (h - tri(g))
    return wL(a, b, c, d) + 1
@table(12 * tLo + 6 * tHi + 1)
def wF_o(r_: Nat) -> Nat:
    return 0 if r_ == 0 else wF_o(r_ - 1) + wF_n(r_ - 1)
wF_r = 12 * tLo + 6 * tHi
wF_z = wF_o(wF_r)
def wF_w(s_: Nat, x_: Nat, r_: Nat) -> Nat:
    return r_ if s_ == 0 else wF_w(s_ // 2, x_, r_ + s_ if wF_o(min(r_ + s_, wF_r)) <= x_ else r_)
@table(wF_z)
def wF_k(x_: Nat) -> Nat:
    r_ = wF_w(4194304, x_, 0)
    j_ = x_ - wF_o(r_)
    y = r_ - 12 * tLo
    a = min(r_ // tLo, 12)
    b = a % 6 if a < 12 else y // tHi
    h = r_ % tLo if a < 12 else y % tHi
    e = 0 if a < 12 else nLo()
    g = trr(h)
    c = e + g
    d = e + (h - tri(g))
    return 1 * (a) + 256 * (b) + 65536 * (c) + 16777216 * (d) + 4294967296 * (j_)
@table(wF_z)
def wF_t(x_: Nat) -> Real:
    k_ = wF_k(x_)
    return wF(k_ // 1 % 256, k_ // 256 % 256, k_ // 65536 % 256, k_ // 16777216 % 256, k_ // 4294967296 % 64)
def wF_x(a: Nat, b: Nat, c: Nat, d: Nat, n: Nat) -> Nat:
    return min(wF_o(min(wRow(a, b, c, d), wF_r)) + (n), wF_z - 1)
def wF_c(a: Nat, b: Nat, c: Nat, d: Nat, n: Nat) -> Real:
    x_ = wF_x(a, b, c, d, n)
    k_ = wF_k(x_)
    return wF_t(x_) if k_ // 1 % 256 == a and k_ // 256 % 256 == b and k_ // 65536 % 256 == c and k_ // 16777216 % 256 == d and k_ // 4294967296 % 64 == n else wF(a, b, c, d, n)
def wR(a: Nat, b: Nat, c: Nat, d: Nat, t0: Nat, t1: Nat, t2: Nat) -> Real:
    o = wO(a, b, c, d)
    x0 = wX(a, b, c, d, 0)
    x1 = wX(a, b, c, d, 1)
    x2 = wX(a, b, c, d, 2)
    return sum(0 if gz(0, t0, i0, x0) == 1 else gm(t0, i0, x0, sum(0 if gz(o, t1, i1, x1) == 1 else gm(t1, i1, x1, sum(0 if gz(1, t2, i2, x2) == 1 else gm(t2, i2, x2, wF_c(a, b, c, d, i0 + i1 + i2)) for i2 in range(t2 + 1))) for i1 in range(t1 + 1))) for i0 in range(t0 + 1))
def wR_n(r_: Nat) -> Nat:
    y = r_ - 12 * tLo
    a = min(r_ // tLo, 12)
    b = a % 6 if a < 12 else y // tHi
    h = r_ % tLo if a < 12 else y % tHi
    e = 0 if a < 12 else nLo()
    g = trr(h)
    c = e + g
    d = e + (h - tri(g))
    return keyN(wO(a, b, c, d), wL(a, b, c, d))
@table(12 * tLo + 6 * tHi + 1)
def wR_o(r_: Nat) -> Nat:
    return 0 if r_ == 0 else wR_o(r_ - 1) + wR_n(r_ - 1)
wR_r = 12 * tLo + 6 * tHi
wR_z = wR_o(wR_r)
def wR_w(s_: Nat, x_: Nat, r_: Nat) -> Nat:
    return r_ if s_ == 0 else wR_w(s_ // 2, x_, r_ + s_ if wR_o(min(r_ + s_, wR_r)) <= x_ else r_)
@table(wR_z)
def wR_k(x_: Nat) -> Nat:
    r_ = wR_w(4194304, x_, 0)
    j_ = x_ - wR_o(r_)
    y = r_ - 12 * tLo
    a = min(r_ // tLo, 12)
    b = a % 6 if a < 12 else y // tHi
    h = r_ % tLo if a < 12 else y % tHi
    e = 0 if a < 12 else nLo()
    g = trr(h)
    c = e + g
    d = e + (h - tri(g))
    o = wO(a, b, c, d)
    return 1 * (a) + 256 * (b) + 65536 * (c) + 16777216 * (d) + 4294967296 * (keyT(o, j_, 0)) + 137438953472 * (keyT(o, j_, 1)) + 4398046511104 * (keyT(o, j_, 2))
@table(wR_z)
def wR_t(x_: Nat) -> Real:
    k_ = wR_k(x_)
    return wR(k_ // 1 % 256, k_ // 256 % 256, k_ // 65536 % 256, k_ // 16777216 % 256, k_ // 4294967296 % 32, k_ // 137438953472 % 32, k_ // 4398046511104 % 32)
def wR_x(a: Nat, b: Nat, c: Nat, d: Nat, t: Nat, u: Nat, v: Nat) -> Nat:
    return min(wR_o(min(wRow(a, b, c, d), wR_r)) + (keyI(wO(a, b, c, d), t, u, v)), wR_z - 1)
def wR_c(a: Nat, b: Nat, c: Nat, d: Nat, t: Nat, u: Nat, v: Nat) -> Real:
    x_ = wR_x(a, b, c, d, t, u, v)
    k_ = wR_k(x_)
    return wR_t(x_) if k_ // 1 % 256 == a and k_ // 256 % 256 == b and k_ // 65536 % 256 == c and k_ // 16777216 % 256 == d and k_ // 4294967296 % 32 == t and k_ // 137438953472 % 32 == u and k_ // 4398046511104 % 32 == v else wR(a, b, c, d, t, u, v)
def aoV_i(K: Nat, A: Nat, m: Nat, x: Nat, n: Nat, y: Nat) -> Real:
    s = tsh(m, x)
    r = tsh(n, y)
    i0 = tpw(m, x, 0)
    j0 = tpw(n, y, 0)
    i1 = tpw(m, x, 1)
    j1 = tpw(n, y, 1)
    i2 = tpw(m, x, 2)
    j2 = tpw(n, y, 2)
    return sum(0 if pz(s, r, 0, i0 + j0 + t0) == 1 else pE_c(s, r, 0, i0, j0, t0) * sum(0 if pz(s, r, 1, i1 + j1 + t1) == 1 else pE_c(s, r, 1, i1, j1, t1) * sum(0 if pz(s, r, 2, i2 + j2 + t2) == 1 else pE_c(s, r, 2, i2, j2, t2) * wR_c(K, A, max(s, r), min(s, r), t0, t1, t2) for t2 in range(i2 + j2 + 1)) for t1 in range(i1 + j1 + 1)) for t0 in range(i0 + j0 + 1))
def aoV(K: Nat, A: Nat, m: Nat, n: Nat) -> Real:
    return sum(tco(m, x) * sum(tco(n, y) * aoV_i(K, A, m, x, n, y) for y in range(tn(n))) for x in range(tn(m)))

def nOb() -> Nat: ...
def oE(i: Nat, a: Nat) -> Real:
    return oC(i, a) if a < oN(i) else 0
assert 3 <= nOb() and nOb() <= nO() and all(oI(i) < 4 and oN(i) <= nP(oI(i)) for i in range(nOb()))

def ecN(i0: Nat) -> Nat: ...
def ecC(i0: Nat, i1: Nat) -> Real: ...
def es(i0: Nat) -> Nat: ...
def eB(i0: Nat) -> Real: ...
def zdg(i0: Nat, i1: Nat) -> Nat: ...
def ydg(i0: Nat, i1: Nat) -> Nat: ...
def eOn(i0: Nat) -> Nat: ...
def nS1() -> Nat: ...
def nSa() -> Nat: ...
def ecn(m: Nat) -> Nat:
    return min(ecN(m), 16) if m < 3 else 1
def eco(m: Nat, x: Nat) -> Real:
    return ecC(m, x) if m < 3 else 1
@table(49)
def eb(e: Nat) -> Real:
    return pos(eB(e))
def zq(e: Nat, s: Nat) -> Real:
    return pp(s, es(e)) * eb(e) / (pp(s, es(e)) + eb(e))
@table(49, nSh())
def zp(e: Nat, s: Nat) -> Real:
    return zq(e, s) + sex(es(e)) if e < 48 else sex(s)
@table(49, nSh(), 3)
def zP(e: Nat, s: Nat, k: Nat) -> Real:
    return (zq(e, s) * pP(s, es(e), k) + sex(es(e)) * nXt(sat(es(e)), k)) / (zq(e, s) + sex(es(e))) if e < 48 else nXt(sat(s), k)
def zE1(t: Nat, w: Nat, q: Real, p: Real, a: Real, c: Real) -> Real:
    return sum(cc1(t, n) * sgn(2 * n - t, (-2 * q) ** n) * (qm_product(q, p, 2 * n - t, a, c, 0, w) if w <= 2 * n - t else 0) for n in range(t + 1))
def zE(e: Nat, s: Nat, k: Nat, i: Nat, w: Nat) -> Real:
    return sum(pE_c(s, es(e), k, i, 0, t) * sqrt(pi / (pp(s, es(e)) + eb(e))) * zE1(t, w, zq(e, s), pP(s, es(e), k), sex(es(e)), nXt(sat(es(e)), k)) for t in range(i + 1)) if e < 48 else qm_product(sex(s), nXt(sat(s), k), i, 0, nXt(sat(s), k), 0, w)
def zE_n(r_: Nat) -> Nat:
    e = r_ // nSh()
    s = r_ % nSh()
    a = zdg(e, s)
    return 3 * a * a
@table(49 * nSh() + 1)
def zE_o(r_: Nat) -> Nat:
    return 0 if r_ == 0 else zE_o(r_ - 1) + zE_n(r_ - 1)
zE_r = 49 * nSh()
zE_z = zE_o(zE_r)
def zE_w(s_: Nat, x_: Nat, r_: Nat) -> Nat:
    return r_ if s_ == 0 else zE_w(s_ // 2, x_, r_ + s_ if zE_o(min(r_ + s_, zE_r)) <= x_ else r_)
@table(zE_z)
def zE_k(x_: Nat) -> Nat:
    r_ = zE_w(4194304, x_, 0)
    j_ = x_ - zE_o(r_)
    e = r_ // nSh()
    s = r_ % nSh()
    a = zdg(e, s)
    return 1 * (e) + 256 * (s) + 65536 * (j_ % 3) + 262144 * (j_ // 3 % a) + 4194304 * (j_ // 3 // a)
@table(zE_z)
def zE_t(x_: Nat) -> Real:
    k_ = zE_k(x_)
    return zE(k_ // 1 % 256, k_ // 256 % 256, k_ // 65536 % 4, k_ // 262144 % 16, k_ // 4194304 % 16)
def zE_x(e: Nat, s: Nat, k: Nat, i: Nat, w: Nat) -> Nat:
    return min(zE_o(min(e * nSh() + s, zE_r)) + (k + 3 * (i + zdg(e, s) * w)), zE_z - 1)
def zE_c(e: Nat, s: Nat, k: Nat, i: Nat, w: Nat) -> Real:
    x_ = zE_x(e, s, k, i, w)
    k_ = zE_k(x_)
    return zE_t(x_) if k_ // 1 % 256 == e and k_ // 256 % 256 == s and k_ // 65536 % 4 == k and k_ // 262144 % 16 == i and k_ // 4194304 % 16 == w else zE(e, s, k, i, w)
def zz(e: Nat, s: Nat, k: Nat, i: Nat, t: Nat) -> Nat:
    return 1 if (i + t) % 2 == 1 and (k == 0 or 48 <= e or (k == 1 and offa(sat(s)) == 0)) and zE_c(e, s, k, i, t) == 0 else 0
def dD(t: Nat, p: Real, x: Real) -> Real:
    return sum(cc1(t, n) * x ** (2 * n - t) * (-2 * p) ** n for n in range(t + 1)) * exp(-p * x ** 2)
def yy0(z: Nat, s: Nat, r: Nat, k: Nat, n: Nat, b: Real) -> Real:
    p = pp(s, z)
    q = p * b / (p + b)
    o = pp(r, z)
    return sqrt(pi / (p + b)) * (sqrt(pi / (q + o)) * dD(n, q * o / (q + o), pP(s, z, k) - pP(r, z, k)))
def yy1(z: Nat, s: Nat, r: Nat, k: Nat, i: Nat, j: Nat, b: Real) -> Real:
    return sum(pE_c(s, z, k, i, 0, t) * sum(sgn(u, pE_c(r, z, k, j, 0, u) * yy0(z, s, r, k, t + u, b)) for u in range(j + 1)) for t in range(i + 1))
def yD(e: Nat, s: Nat, r: Nat, k: Nat, n: Nat) -> Real:
    return yy0(es(e), s, r, k, n, eb(e))
def yD_n(r_: Nat) -> Nat:
    r = r_ % nS1()
    s = r_ // nS1() % nS1()
    e = r_ // nS1() // nS1()
    a = ydg(0, s)
    b = ydg(0, r)
    return 3 * (a + b - 1) * eOn(e)
@table(48 * nS1() * nS1() + 1)
def yD_o(r_: Nat) -> Nat:
    return 0 if r_ == 0 else yD_o(r_ - 1) + yD_n(r_ - 1)
yD_r = 48 * nS1() * nS1()
yD_z = yD_o(yD_r)
def yD_w(s_: Nat, x_: Nat, r_: Nat) -> Nat:
    return r_ if s_ == 0 else yD_w(s_ // 2, x_, r_ + s_ if yD_o(min(r_ + s_, yD_r)) <= x_ else r_)
@table(yD_z)
def yD_k(x_: Nat) -> Nat:
    r_ = yD_w(4194304, x_, 0)
    j_ = x_ - yD_o(r_)
    r = r_ % nS1()
    s = r_ // nS1() % nS1()
    e = r_ // nS1() // nS1()
    a = ydg(0, s)
    b = ydg(0, r)
    return 1 * (e) + 256 * (s) + 65536 * (r) + 16777216 * (j_ % 3) + 67108864 * (j_ // 3)
@table(yD_z)
def yD_t(x_: Nat) -> Real:
    k_ = yD_k(x_)
    return yD(k_ // 1 % 256, k_ // 256 % 256, k_ // 65536 % 256, k_ // 16777216 % 4, k_ // 67108864 % 32)
def yD_x(e: Nat, s: Nat, r: Nat, k: Nat, n: Nat) -> Nat:
    return min(yD_o(min((e * nS1() + s) * nS1() + r, yD_r)) + (k + 3 * n), yD_z - 1)
def yD_c(e: Nat, s: Nat, r: Nat, k: Nat, n: Nat) -> Real:
    x_ = yD_x(e, s, r, k, n)
    k_ = yD_k(x_)
    return yD_t(x_) if k_ // 1 % 256 == e and k_ // 256 % 256 == s and k_ // 65536 % 256 == r and k_ // 16777216 % 4 == k and k_ // 67108864 % 32 == n else yD(e, s, r, k, n)
def yO(e: Nat, s: Nat, r: Nat, k: Nat, i: Nat, j: Nat) -> Real:
    return sum(pE_c(s, es(e), k, i, 0, t) * sum(sgn(u, pE_c(r, es(e), k, j, 0, u) * yD_c(e, s, r, k, t + u)) for u in range(j + 1)) for t in range(i + 1))
def yO_n(r_: Nat) -> Nat:
    r = r_ % nS1()
    s = r_ // nS1() % nS1()
    e = r_ // nS1() // nS1()
    a = ydg(0, s)
    b = ydg(0, r)
    return 3 * a * b * eOn(e)
@table(48 * nS1() * nS1() + 1)
def yO_o(r_: Nat) -> Nat:
    return 0 if r_ == 0 else yO_o(r_ - 1) + yO_n(r_ - 1)
yO_r = 48 * nS1() * nS1()
yO_z = yO_o(yO_r)
def yO_w(s_: Nat, x_: Nat, r_: Nat) -> Nat:
    return r_ if s_ == 0 else yO_w(s_ // 2, x_, r_ + s_ if yO_o(min(r_ + s_, yO_r)) <= x_ else r_)
@table(yO_z)
def yO_k(x_: Nat) -> Nat:
    r_ = yO_w(4194304, x_, 0)
    j_ = x_ - yO_o(r_)
    r = r_ % nS1()
    s = r_ // nS1() % nS1()
    e = r_ // nS1() // nS1()
    a = ydg(0, s)
    b = ydg(0, r)
    return 1 * (e) + 256 * (s) + 65536 * (r) + 16777216 * (j_ % 3) + 67108864 * (j_ // 3 % a) + 1073741824 * (j_ // 3 // a)
@table(yO_z)
def yO_t(x_: Nat) -> Real:
    k_ = yO_k(x_)
    return yO(k_ // 1 % 256, k_ // 256 % 256, k_ // 65536 % 256, k_ // 16777216 % 4, k_ // 67108864 % 16, k_ // 1073741824 % 16)
def yO_x(e: Nat, s: Nat, r: Nat, k: Nat, i: Nat, j: Nat) -> Nat:
    return min(yO_o(min((e * nS1() + s) * nS1() + r, yO_r)) + (k + 3 * (i + ydg(0, s) * j)), yO_z - 1)
def yO_c(e: Nat, s: Nat, r: Nat, k: Nat, i: Nat, j: Nat) -> Real:
    x_ = yO_x(e, s, r, k, i, j)
    k_ = yO_k(x_)
    return yO_t(x_) if k_ // 1 % 256 == e and k_ // 256 % 256 == s and k_ // 65536 % 256 == r and k_ // 16777216 % 4 == k and k_ // 67108864 % 16 == i and k_ // 1073741824 % 16 == j else yO(e, s, r, k, i, j)
def yC(A: Nat, m: Nat, n: Nat) -> Real:
    return sum(eco(A, e) * sum(tco(m, x) * sum(tco(n, y) * prod(yO_c(16 * A + e, tsh(m, x), tsh(n, y), k, tpw(m, x, k), tpw(n, y, k)) for k in range(3)) for y in range(tn(n))) for x in range(tn(m))) for e in range(ecn(A)))
def xD(e: Nat, g: Nat, s: Nat, r: Nat, k: Nat, n: Nat) -> Real:
    return yy0(es(e), s, r, k, n, abs(ke(13, g)) + eb(e))
def xD_n(r_: Nat) -> Nat:
    r = r_ % nSa()
    s = r_ // nSa() % nSa()
    e = r_ // nSa() // nSa() % 48
    return 3 * (ydg(1, s) + ydg(1, r) - 1) * eOn(e)
@table(kn(13) * 48 * nSa() * nSa() + 1)
def xD_o(r_: Nat) -> Nat:
    return 0 if r_ == 0 else xD_o(r_ - 1) + xD_n(r_ - 1)
xD_r = kn(13) * 48 * nSa() * nSa()
xD_z = xD_o(xD_r)
def xD_w(s_: Nat, x_: Nat, r_: Nat) -> Nat:
    return r_ if s_ == 0 else xD_w(s_ // 2, x_, r_ + s_ if xD_o(min(r_ + s_, xD_r)) <= x_ else r_)
@table(xD_z)
def xD_k(x_: Nat) -> Nat:
    r_ = xD_w(4194304, x_, 0)
    j_ = x_ - xD_o(r_)
    r = r_ % nSa()
    s = r_ // nSa() % nSa()
    e = r_ // nSa() // nSa() % 48
    return 1 * (e) + 256 * (r_ // nSa() // nSa() // 48) + 65536 * (s) + 16777216 * (r) + 4294967296 * (j_ % 3) + 17179869184 * (j_ // 3)
@table(xD_z)
def xD_t(x_: Nat) -> Real:
    k_ = xD_k(x_)
    return xD(k_ // 1 % 256, k_ // 256 % 256, k_ // 65536 % 256, k_ // 16777216 % 256, k_ // 4294967296 % 4, k_ // 17179869184 % 32)
def xD_x(e: Nat, g: Nat, s: Nat, r: Nat, k: Nat, n: Nat) -> Nat:
    return min(xD_o(min(((g * 48 + e) * nSa() + s) * nSa() + r, xD_r)) + (k + 3 * n), xD_z - 1)
def xD_c(e: Nat, g: Nat, s: Nat, r: Nat, k: Nat, n: Nat) -> Real:
    x_ = xD_x(e, g, s, r, k, n)
    k_ = xD_k(x_)
    return xD_t(x_) if k_ // 1 % 256 == e and k_ // 256 % 256 == g and k_ // 65536 % 256 == s and k_ // 16777216 % 256 == r and k_ // 4294967296 % 4 == k and k_ // 17179869184 % 32 == n else xD(e, g, s, r, k, n)
def xO(e: Nat, g: Nat, s: Nat, r: Nat, k: Nat, i: Nat, j: Nat) -> Real:
    return sum(pE_c(s, es(e), k, i, 0, t) * sum(sgn(u, pE_c(r, es(e), k, j, 0, u) * xD_c(e, g, s, r, k, t + u)) for u in range(j + 1)) for t in range(i + 1))
def xC(A: Nat, m: Nat, n: Nat) -> Real:
    return sum(eco(A, e) * sum(kc(13, g) * sum(tco(m, x) * sum(tco(n, y) * prod(xO(16 * A + e, g, tsh(m, x), tsh(n, y), k, tpw(m, x, k), tpw(n, y, k)) for k in range(3)) for y in range(tn(n))) for x in range(tn(m))) for g in range(kn(13))) for e in range(ecn(A)))
def rcc0(e: Nat, f: Nat) -> Real:
    return sum(kc(13, g) * prod(yy1(es(f), es(e), es(e), k, 0, 0, abs(ke(13, g)) + eb(e) + eb(f)) for k in range(3)) for g in range(kn(13)))
@table(3, 3)
def rcc(A: Nat, B: Nat) -> Real:
    return sum(eco(A, x) * sum(eco(B, y) * rcc0(16 * A + x, 16 * B + y) for y in range(ecn(B))) for x in range(ecn(A)))
def dfK(a: Real, b: Real) -> Real:
    return a + a * b / (a + b)
def dfX(a: Real, b: Real, c: Real, d: Real, u: Real, v: Real, y: Real) -> Real:
    return (a * u + b * y) / (a + b) - (c * v + d * y) / (c + d)
def dfM(a: Real, b: Real, c: Real, d: Real) -> Real:
    return (a + b) * (c + d) / (a + b + (c + d))
def dfL(a: Real, b: Real, c: Real, d: Real) -> Real:
    return dfK(a, b) + dfK(c, d) + dfM(a, b, c, d) * (b / (a + b) - d / (c + d)) ** 2
def dfA(a: Real, b: Real, c: Real, d: Real) -> Real:
    return (dfK(a, b) + dfK(c, d)) * dfM(a, b, c, d) / dfL(a, b, c, d)
def dfY(a: Real, b: Real, c: Real, d: Real, u: Real, v: Real) -> Real:
    return dfX(a, b, c, d, u, v, (dfK(a, b) * u + dfK(c, d) * v) / (dfK(a, b) + dfK(c, d)))
def dfE(a: Real, b: Real, c: Real, d: Real, u: Real, v: Real) -> Real:
    return sqrt(pi / dfL(a, b, c, d)) * exp(-(dfK(a, b) * dfK(c, d) / (dfK(a, b) + dfK(c, d))) * (u - v) ** 2)
def dfT(a: Real, b: Real, c: Real, d: Real, A: Nat, B: Nat) -> Real:
    return sqrt(pi / (a + b + (c + d))) ** 3 * (prod(dfE(a, b, c, d, nX(A, k), nX(B, k)) for k in range(3)) * (2 * pi / dfA(a, b, c, d) * boys(0, dfA(a, b, c, d) * sum(dfY(a, b, c, d, nX(A, k), nX(B, k)) ** 2 for k in range(3)))))
def dfu0(e: Nat, f: Nat) -> Real:
    return dfT(sex(es(e)), eb(e), sex(es(f)), eb(f), sat(es(e)), sat(es(f)))
@table(3, 3)
def dfu(A: Nat, B: Nat) -> Real:
    return sum(eco(A, x) * sum(eco(B, y) * dfu0(16 * A + x, 16 * B + y) for y in range(ecn(B))) for x in range(ecn(A)))

def rN(i0: Nat) -> Nat: ...
def rX(i0: Nat, i1: Nat) -> Real: ...
def rdl() -> Real: ...
def rq(i0: Nat) -> Real: ...
def sK(i0: Nat) -> Real: ...
def sH(i0: Nat) -> Real: ...
def rG(j: Nat, i: Nat) -> Real:
    return 0 if i == 0 else (rX(j, i // 256) * real(256 - i % 256) + rX(j, i // 256 + 1) * real(i % 256)) / 256
def rF(K: Nat, a: Real) -> Real:
    return sum(kc(K, i) * exp(-abs(ke(K, i)) * a) for i in range(kn(K)))
def rT(c: Real, u: Real, q: Real) -> Real:
    return c * (1 - u) + q * u ** 2 * (c - abs(c) * u) / 2
def rS(K: Nat, g: Real, a: Real, h: Real, q: Real) -> Real:
    return sum(exp(-abs(ke(K, i)) * a) * rT(g * kc(K, i), abs(ke(K, i)) * h, q) for i in range(kn(K)))
def rB(K: Nat, g: Real, a: Real, h: Real) -> Real:
    return min(rS(K, g, a, h, 0), rS(K, g, a, h, 1))
def rI(K: Nat, g: Real, a: Real) -> Real:
    return sum(g * kc(K, i) if ke(K, i) == 0 else min(g * kc(K, i), 0) * exp(-abs(ke(K, i)) * a) for i in range(kn(K)))
def rP(z: Real, y: Real, a: Real, h: Real, t: Real) -> Real:
    return y / (a + h) + (z / sqrt(a) - t * max(z, 0) * h / (2 * a * sqrt(a)) if 0 < a else z / sqrt(a + h))
def rH(f: Real, g: Real) -> Real:
    return min(f, f * g - 1)
def rW(a: Real, h: Real, z: Real, y: Real, c: Real, K: Nat, L: Nat, d: Real, M: Nat) -> Real:
    return min(1 if 0 < a else z * sqrt(a + h) + y, min(rH(rP(z, y, a, h, 0) + c + rF(K, a) - rF(L, a), d + rF(M, a)), rH(rP(z, y, a, h, 1) + c + rB(K, 1, a, h) + rB(L, -1, a, h), d + rB(M, 1, a, h))))
def rV(j: Nat, i: Nat, z: Real, y: Real, c: Real, K: Nat, L: Nat, d: Real, M: Nat) -> Real:
    a = rG(j, i)
    return rW(a, rG(j, i + 1) - a, z, y, c, K, L, d, M) if i < rN(j) else min(a, rH(min(z, 0) / sqrt(a) + c + rI(K, 1, a) + rI(L, -1, a), d + rI(M, 1, a)))
assert all(all(0 < rV(A, i, real(kz(A)), 0, 0, A, 12, 0, 6 + A) for i in range(rN(A) + 1)) for A in range(6))
assert all(0 < rV(6, i, 1, 0, rdl(), 12, 14, 0, 13) for i in range(rN(6) + 1))
assert all(0 <= sH(A) and all(0 < rV(7 + A, i, -real(kz(A)), sH(A), 1 + sK(A), 15 + A, A, 1, 12) for i in range(rN(7 + A) + 1)) for A in range(6))
assert kn(12) == 0 and kz(13) == 0 and kz(14) == 0 and all(0 <= kc(14, g) for g in range(kn(14)))
assert all(kz(6 + A) == 0 and real(kz(A)) == nZ(A) and kn(A) == kn(14) + 1 and ke(A, kn(14)) == 0 and all(kc(A, g) == -rq(A) * kc(14, g) and ke(A, g) == ke(14, g) for g in range(kn(14))) for A in range(6))
rE0 = show(enuc + 19 * sum(kc(A, kn(14)) for A in range(6)) - 171 * rdl() - 19 * rF(14, 0) / 2 - sum(sum(rq(a) * rF(14, nD(a, b)) * rq(b) for b in range(6)) for a in range(6)) / 2)

def lnH() -> Nat: ...
def lnD() -> Nat: ...
def lhid(i0: Nat, i1: Nat) -> Nat: ...
def lhs(i0: Nat, i1: Nat) -> Nat: ...
def ldid(i0: Nat, i1: Nat) -> Nat: ...
def lds(i0: Nat, i1: Nat) -> Nat: ...
def lwh(i0: Nat, i1: Nat, i2: Nat) -> Nat: ...
def lX(a: Nat, b: Nat, c: Nat, d: Nat, k: Nat) -> Real:
    return pP(a, b, k) - pP(c, d, k)
def lQ(a: Nat, b: Nat, c: Nat, d: Nat) -> Real:
    return lX(a, b, c, d, 0) ** 2 + lX(a, b, c, d, 1) ** 2 + lX(a, b, c, d, 2) ** 2
def lA(a: Nat, b: Nat, c: Nat, d: Nat) -> Real:
    return pp(a, b) * pp(c, d) / (pp(a, b) + pp(c, d))
def lL(a: Nat, b: Nat, c: Nat, d: Nat) -> Nat:
    return lhs(lhid(a, b), 2) + lhs(lhid(c, d), 2)
def lO(a: Nat, b: Nat, c: Nat, d: Nat) -> Nat:
    return max(lhs(lhid(a, b), 3), lhs(lhid(c, d), 3))
def lRow(a: Nat, b: Nat, c: Nat, d: Nat) -> Nat:
    return tri(lhid(a, b)) + lhid(c, d)
def lT(a: Nat, b: Nat, c: Nat, d: Nat) -> Real:
    return kT(13, lL(a, b, c, d), lA(a, b, c, d) * lQ(a, b, c, d))
def lT_n(r_: Nat) -> Nat:
    return 1
@table(tri(lnH()) + 1)
def lT_o(r_: Nat) -> Nat:
    return 0 if r_ == 0 else lT_o(r_ - 1) + lT_n(r_ - 1)
lT_r = tri(lnH())
lT_z = lT_o(lT_r)
def lT_w(s_: Nat, x_: Nat, r_: Nat) -> Nat:
    return r_ if s_ == 0 else lT_w(s_ // 2, x_, r_ + s_ if lT_o(min(r_ + s_, lT_r)) <= x_ else r_)
@table(lT_z)
def lT_k(x_: Nat) -> Nat:
    r_ = lT_w(4194304, x_, 0)
    j_ = x_ - lT_o(r_)
    h = trr(r_)
    g = r_ - tri(h)
    a = lhs(h, 0)
    b = lhs(h, 1)
    c = lhs(g, 0)
    d = lhs(g, 1)
    return 1 * (a) + 256 * (b) + 65536 * (c) + 16777216 * (d)
@table(lT_z)
def lT_t(x_: Nat) -> Real:
    k_ = lT_k(x_)
    return lT(k_ // 1 % 256, k_ // 256 % 256, k_ // 65536 % 256, k_ // 16777216 % 256)
def lT_x(a: Nat, b: Nat, c: Nat, d: Nat) -> Nat:
    return min(lT_o(min(lRow(a, b, c, d), lT_r)) + (0), lT_z - 1)
def lT_c(a: Nat, b: Nat, c: Nat, d: Nat) -> Real:
    x_ = lT_x(a, b, c, d)
    k_ = lT_k(x_)
    return lT_t(x_) if k_ // 1 % 256 == a and k_ // 256 % 256 == b and k_ // 65536 % 256 == c and k_ // 16777216 % 256 == d else lT(a, b, c, d)
def lF(a: Nat, b: Nat, c: Nat, d: Nat, n: Nat) -> Real:
    return sqrt(pi / (pp(a, b) + pp(c, d))) ** 3 * kF(13, lA(a, b, c, d), lQ(a, b, c, d), n, lL(a, b, c, d), lT_c(a, b, c, d))
def lF_n(r_: Nat) -> Nat:
    h = trr(r_)
    g = r_ - tri(h)
    a = lhs(h, 0)
    b = lhs(h, 1)
    c = lhs(g, 0)
    d = lhs(g, 1)
    return lL(a, b, c, d) + 1
@table(tri(lnH()) + 1)
def lF_o(r_: Nat) -> Nat:
    return 0 if r_ == 0 else lF_o(r_ - 1) + lF_n(r_ - 1)
lF_r = tri(lnH())
lF_z = lF_o(lF_r)
def lF_w(s_: Nat, x_: Nat, r_: Nat) -> Nat:
    return r_ if s_ == 0 else lF_w(s_ // 2, x_, r_ + s_ if lF_o(min(r_ + s_, lF_r)) <= x_ else r_)
@table(lF_z)
def lF_k(x_: Nat) -> Nat:
    r_ = lF_w(4194304, x_, 0)
    j_ = x_ - lF_o(r_)
    h = trr(r_)
    g = r_ - tri(h)
    a = lhs(h, 0)
    b = lhs(h, 1)
    c = lhs(g, 0)
    d = lhs(g, 1)
    return 1 * (a) + 256 * (b) + 65536 * (c) + 16777216 * (d) + 4294967296 * (j_)
@table(lF_z)
def lF_t(x_: Nat) -> Real:
    k_ = lF_k(x_)
    return lF(k_ // 1 % 256, k_ // 256 % 256, k_ // 65536 % 256, k_ // 16777216 % 256, k_ // 4294967296 % 64)
def lF_x(a: Nat, b: Nat, c: Nat, d: Nat, n: Nat) -> Nat:
    return min(lF_o(min(lRow(a, b, c, d), lF_r)) + (n), lF_z - 1)
def lF_c(a: Nat, b: Nat, c: Nat, d: Nat, n: Nat) -> Real:
    x_ = lF_x(a, b, c, d, n)
    k_ = lF_k(x_)
    return lF_t(x_) if k_ // 1 % 256 == a and k_ // 256 % 256 == b and k_ // 65536 % 256 == c and k_ // 16777216 % 256 == d and k_ // 4294967296 % 64 == n else lF(a, b, c, d, n)
def lR(a: Nat, b: Nat, c: Nat, d: Nat, t0: Nat, t1: Nat, t2: Nat) -> Real:
    o = lO(a, b, c, d)
    x0 = lX(a, b, c, d, 0)
    x1 = lX(a, b, c, d, 1)
    x2 = lX(a, b, c, d, 2)
    return sum(0 if gz(0, t0, i0, x0) == 1 else gm(t0, i0, x0, sum(0 if gz(o, t1, i1, x1) == 1 else gm(t1, i1, x1, sum(0 if gz(1, t2, i2, x2) == 1 else gm(t2, i2, x2, lF_c(a, b, c, d, i0 + i1 + i2)) for i2 in range(t2 + 1))) for i1 in range(t1 + 1))) for i0 in range(t0 + 1))
def lR_n(r_: Nat) -> Nat:
    h = trr(r_)
    g = r_ - tri(h)
    a = lhs(h, 0)
    b = lhs(h, 1)
    c = lhs(g, 0)
    d = lhs(g, 1)
    return keyN(lO(a, b, c, d), lL(a, b, c, d))
@table(tri(lnH()) + 1)
def lR_o(r_: Nat) -> Nat:
    return 0 if r_ == 0 else lR_o(r_ - 1) + lR_n(r_ - 1)
lR_r = tri(lnH())
lR_z = lR_o(lR_r)
def lR_w(s_: Nat, x_: Nat, r_: Nat) -> Nat:
    return r_ if s_ == 0 else lR_w(s_ // 2, x_, r_ + s_ if lR_o(min(r_ + s_, lR_r)) <= x_ else r_)
@table(lR_z)
def lR_k(x_: Nat) -> Nat:
    r_ = lR_w(4194304, x_, 0)
    j_ = x_ - lR_o(r_)
    h = trr(r_)
    g = r_ - tri(h)
    a = lhs(h, 0)
    b = lhs(h, 1)
    c = lhs(g, 0)
    d = lhs(g, 1)
    o = lO(a, b, c, d)
    return 1 * (a) + 256 * (b) + 65536 * (c) + 16777216 * (d) + 4294967296 * (keyT(o, j_, 0)) + 137438953472 * (keyT(o, j_, 1)) + 4398046511104 * (keyT(o, j_, 2))
@table(lR_z)
def lR_t(x_: Nat) -> Real:
    k_ = lR_k(x_)
    return lR(k_ // 1 % 256, k_ // 256 % 256, k_ // 65536 % 256, k_ // 16777216 % 256, k_ // 4294967296 % 32, k_ // 137438953472 % 32, k_ // 4398046511104 % 32)
def lR_x(a: Nat, b: Nat, c: Nat, d: Nat, t: Nat, u: Nat, v: Nat) -> Nat:
    return min(lR_o(min(lRow(a, b, c, d), lR_r)) + (keyI(lO(a, b, c, d), t, u, v)), lR_z - 1)
def lR_c(a: Nat, b: Nat, c: Nat, d: Nat, t: Nat, u: Nat, v: Nat) -> Real:
    x_ = lR_x(a, b, c, d, t, u, v)
    k_ = lR_k(x_)
    return lR_t(x_) if k_ // 1 % 256 == a and k_ // 256 % 256 == b and k_ // 65536 % 256 == c and k_ // 16777216 % 256 == d and k_ // 4294967296 % 32 == t and k_ // 137438953472 % 32 == u and k_ // 4398046511104 % 32 == v else lR(a, b, c, d, t, u, v)
def lJ(a: Nat, b: Nat, t: Nat, u: Nat, v: Nat, c: Nat, d: Nat, x: Nat, y: Nat, z: Nat) -> Real:
    return sgn(x + y + z, lR_c(a, b, c, d, t + x, u + y, v + z)) if lhid(c, d) <= lhid(a, b) else sgn(t + u + v, lR_c(c, d, a, b, x + t, y + u, z + v))
def lW_i(a: Nat, b: Nat, t: Nat, u: Nat, v: Nat, m: Nat, x: Nat, n: Nat, y: Nat) -> Real:
    s = tsh(m, x)
    r = tsh(n, y)
    i0 = tpw(m, x, 0)
    j0 = tpw(n, y, 0)
    i1 = tpw(m, x, 1)
    j1 = tpw(n, y, 1)
    i2 = tpw(m, x, 2)
    j2 = tpw(n, y, 2)
    return sum(0 if pz(s, r, 0, i0 + j0 + t0) == 1 else pE_c(s, r, 0, i0, j0, t0) * sum(0 if pz(s, r, 1, i1 + j1 + t1) == 1 else pE_c(s, r, 1, i1, j1, t1) * sum(0 if pz(s, r, 2, i2 + j2 + t2) == 1 else pE_c(s, r, 2, i2, j2, t2) * lJ(a, b, t, u, v, max(s, r), min(s, r), t0, t1, t2) for t2 in range(i2 + j2 + 1)) for t1 in range(i1 + j1 + 1)) for t0 in range(i0 + j0 + 1))
def lW(a: Nat, b: Nat, t: Nat, u: Nat, v: Nat, m: Nat, n: Nat) -> Real:
    return sum(tco(m, x) * sum(tco(n, y) * lW_i(a, b, t, u, v, m, x, n, y) for y in range(tn(n))) for x in range(tn(m)))
def lW_n(r_: Nat) -> Nat:
    return lds(r_, 3)
@table(lnD() + 1)
def lW_o(r_: Nat) -> Nat:
    return 0 if r_ == 0 else lW_o(r_ - 1) + lW_n(r_ - 1)
lW_r = lnD()
lW_z = lW_o(lW_r)
def lW_w(s_: Nat, x_: Nat, r_: Nat) -> Nat:
    return r_ if s_ == 0 else lW_w(s_ // 2, x_, r_ + s_ if lW_o(min(r_ + s_, lW_r)) <= x_ else r_)
@table(lW_z)
def lW_k(x_: Nat) -> Nat:
    r_ = lW_w(4194304, x_, 0)
    j_ = x_ - lW_o(r_)
    r = lds(r_, 2)
    return 1 * (lwh(r, j_, 0)) + 256 * (lwh(r, j_, 1)) + 65536 * (lwh(r, j_, 2)) + 2097152 * (lwh(r, j_, 3)) + 67108864 * (lwh(r, j_, 4)) + 2147483648 * (lds(r_, 0)) + 8796093022208 * (lds(r_, 1))
@table(lW_z)
def lW_t(x_: Nat) -> Real:
    k_ = lW_k(x_)
    return lW(k_ // 1 % 256, k_ // 256 % 256, k_ // 65536 % 32, k_ // 2097152 % 32, k_ // 67108864 % 32, k_ // 2147483648 % 4096, k_ // 8796093022208 % 4096)
def lW_x(a: Nat, b: Nat, t: Nat, u: Nat, v: Nat, m: Nat, n: Nat) -> Nat:
    d = ldid(m, n)
    r = lds(d, 2)
    h = lhid(a, b)
    return min(lW_o(min( d, lW_r)) + (lhs(h, 4 + r) + keyI(lhs(h, 3), t, u, v)), lW_z - 1)
def lW_c(a: Nat, b: Nat, t: Nat, u: Nat, v: Nat, m: Nat, n: Nat) -> Real:
    x_ = lW_x(a, b, t, u, v, m, n)
    k_ = lW_k(x_)
    return lW_t(x_) if k_ // 1 % 256 == a and k_ // 256 % 256 == b and k_ // 65536 % 32 == t and k_ // 2097152 % 32 == u and k_ // 67108864 % 32 == v and k_ // 2147483648 % 4096 == m and k_ // 8796093022208 % 4096 == n else lW(a, b, t, u, v, m, n)
def lI_i(c: Nat, d: Nat, m: Nat, x: Nat, n: Nat, y: Nat) -> Real:
    s = tsh(m, x)
    r = tsh(n, y)
    i0 = tpw(m, x, 0)
    j0 = tpw(n, y, 0)
    i1 = tpw(m, x, 1)
    j1 = tpw(n, y, 1)
    i2 = tpw(m, x, 2)
    j2 = tpw(n, y, 2)
    return sum(0 if pz(s, r, 0, i0 + j0 + t0) == 1 else pE_c(s, r, 0, i0, j0, t0) * sum(0 if pz(s, r, 1, i1 + j1 + t1) == 1 else pE_c(s, r, 1, i1, j1, t1) * sum(0 if pz(s, r, 2, i2 + j2 + t2) == 1 else pE_c(s, r, 2, i2, j2, t2) * lW_c(max(s, r), min(s, r), t0, t1, t2, c, d) for t2 in range(i2 + j2 + 1)) for t1 in range(i1 + j1 + 1)) for t0 in range(i0 + j0 + 1))
def lI(c: Nat, d: Nat, m: Nat, n: Nat) -> Real:
    return sum(tco(m, x) * sum(tco(n, y) * lI_i(c, d, m, x, n, y) for y in range(tn(n))) for x in range(tn(m)))
def lI_n(r_: Nat) -> Nat:
    return lds(r_, 4) + 1
@table(lnD() + 1)
def lI_o(r_: Nat) -> Nat:
    return 0 if r_ == 0 else lI_o(r_ - 1) + lI_n(r_ - 1)
lI_r = lnD()
lI_z = lI_o(lI_r)
def lI_w(s_: Nat, x_: Nat, r_: Nat) -> Nat:
    return r_ if s_ == 0 else lI_w(s_ // 2, x_, r_ + s_ if lI_o(min(r_ + s_, lI_r)) <= x_ else r_)
@table(lI_z)
def lI_k(x_: Nat) -> Nat:
    r_ = lI_w(4194304, x_, 0)
    j_ = x_ - lI_o(r_)
    r = r_ - lds(r_, 4) + j_
    return 1 * (lds(r_, 0)) + 4096 * (lds(r_, 1)) + 16777216 * (lds(r, 0)) + 68719476736 * (lds(r, 1))
@table(lI_z)
def lI_t(x_: Nat) -> Real:
    k_ = lI_k(x_)
    return lI(k_ // 1 % 4096, k_ // 4096 % 4096, k_ // 16777216 % 4096, k_ // 68719476736 % 4096)
def lI_x(c: Nat, d: Nat, m: Nat, n: Nat) -> Nat:
    return min(lI_o(min(ldid(c, d), lI_r)) + (lds(ldid(m, n), 4)), lI_z - 1)
def lI_c(c: Nat, d: Nat, m: Nat, n: Nat) -> Real:
    x_ = lI_x(c, d, m, n)
    k_ = lI_k(x_)
    return lI_t(x_) if k_ // 1 % 4096 == c and k_ // 4096 % 4096 == d and k_ // 16777216 % 4096 == m and k_ // 68719476736 % 4096 == n else lI(c, d, m, n)
def lI_h(x_: Nat, c: Nat, d: Nat, m: Nat, n: Nat) -> Real:
    k_ = lI_k(x_)
    return lI_t(x_) if k_ // 1 % 4096 == c and k_ // 4096 % 4096 == d and k_ // 16777216 % 4096 == m and k_ // 68719476736 % 4096 == n else lI(c, d, m, n)
def lS(c: Nat, d: Nat, m: Nat, n: Nat) -> Real:
    return lI_c(c, d, m, n) if ldid(m, n) <= ldid(c, d) else lI_c(m, n, c, d)
def lnQ() -> Nat: ...
def lpid(i0: Nat, i1: Nat) -> Nat: ...
def lps(i0: Nat, i1: Nat) -> Nat: ...
def lqi(i0: Nat, i1: Nat) -> Nat: ...
def lqk(i0: Nat, i1: Nat, i2: Nat) -> Nat: ...
def lqr(i0: Nat, i1: Nat) -> Nat: ...
def ldp(i0: Nat, i1: Nat) -> Nat: ...
def lQ0(p: Nat, b: Nat, c: Nat, d: Nat, n: Nat, m: Nat) -> Real:
    e = ldp(n, m)
    return lI_h(b + tri(p) + e, c, d, max(m, n), min(m, n)) if e <= p else lI_h(b + tri(e) + p, max(m, n), min(m, n), c, d)
def lQ1(c: Nat, d: Nat, i: Nat, n: Nat) -> Real:
    e = ldid(c, d)
    p = lds(e, 4)
    b = lI_o(e - p)
    r = oI(i)
    return sum(oC(i, a) * lQ0(p, b, c, d, n, aL(r, a)) for a in range(oN(i)))
def lQ1_n(r_: Nat) -> Nat:
    return lqr(lds(r_, 2), 0)
@table(lnD() + 1)
def lQ1_o(r_: Nat) -> Nat:
    return 0 if r_ == 0 else lQ1_o(r_ - 1) + lQ1_n(r_ - 1)
lQ1_r = lnD()
lQ1_z = lQ1_o(lQ1_r)
def lQ1_w(s_: Nat, x_: Nat, r_: Nat) -> Nat:
    return r_ if s_ == 0 else lQ1_w(s_ // 2, x_, r_ + s_ if lQ1_o(min(r_ + s_, lQ1_r)) <= x_ else r_)
@table(lQ1_z)
def lQ1_k(x_: Nat) -> Nat:
    r_ = lQ1_w(4194304, x_, 0)
    j_ = x_ - lQ1_o(r_)
    r = lds(r_, 2)
    return 1 * (lds(r_, 0)) + 4096 * (lds(r_, 1)) + 16777216 * (lqk(r, j_, 0)) + 68719476736 * (lqk(r, j_, 1))
@table(lQ1_z)
def lQ1_t(x_: Nat) -> Real:
    k_ = lQ1_k(x_)
    return lQ1(k_ // 1 % 4096, k_ // 4096 % 4096, k_ // 16777216 % 4096, k_ // 68719476736 % 4096)
def lQ1_x(c: Nat, d: Nat, i: Nat, n: Nat) -> Nat:
    return min(lQ1_o(min(ldid(c, d), lQ1_r)) + (lqi(i, n)), lQ1_z - 1)
def lQ1_c(c: Nat, d: Nat, i: Nat, n: Nat) -> Real:
    x_ = lQ1_x(c, d, i, n)
    k_ = lQ1_k(x_)
    return lQ1_t(x_) if k_ // 1 % 4096 == c and k_ // 4096 % 4096 == d and k_ // 16777216 % 4096 == i and k_ // 68719476736 % 4096 == n else lQ1(c, d, i, n)
def lQ1_h(x_: Nat, c: Nat, d: Nat, i: Nat, n: Nat) -> Real:
    k_ = lQ1_k(x_)
    return lQ1_t(x_) if k_ // 1 % 4096 == c and k_ // 4096 % 4096 == d and k_ // 16777216 % 4096 == i and k_ // 68719476736 % 4096 == n else lQ1(c, d, i, n)
def lQ2(i: Nat, j: Nat, c: Nat, d: Nat) -> Real:
    b = lQ1_o(ldid(c, d))
    r = oI(j)
    return sum(oC(j, a) * lQ1_h(b + lqi(i, aL(r, a)), c, d, i, aL(r, a)) for a in range(oN(j)))
def lQ2_n(r_: Nat) -> Nat:
    return lqr(lds(r_, 2), 2)
@table(lnD() + 1)
def lQ2_o(r_: Nat) -> Nat:
    return 0 if r_ == 0 else lQ2_o(r_ - 1) + lQ2_n(r_ - 1)
lQ2_r = lnD()
lQ2_z = lQ2_o(lQ2_r)
def lQ2_w(s_: Nat, x_: Nat, r_: Nat) -> Nat:
    return r_ if s_ == 0 else lQ2_w(s_ // 2, x_, r_ + s_ if lQ2_o(min(r_ + s_, lQ2_r)) <= x_ else r_)
@table(lQ2_z)
def lQ2_k(x_: Nat) -> Nat:
    r_ = lQ2_w(4194304, x_, 0)
    j_ = x_ - lQ2_o(r_)
    r = lqr(lds(r_, 2), 1) + j_
    return 1 * (lps(r, 0)) + 4096 * (lps(r, 1)) + 16777216 * (lds(r_, 0)) + 68719476736 * (lds(r_, 1))
@table(lQ2_z)
def lQ2_t(x_: Nat) -> Real:
    k_ = lQ2_k(x_)
    return lQ2(k_ // 1 % 4096, k_ // 4096 % 4096, k_ // 16777216 % 4096, k_ // 68719476736 % 4096)
def lQ2_x(i: Nat, j: Nat, c: Nat, d: Nat) -> Nat:
    return min(lQ2_o(min(ldid(c, d), lQ2_r)) + (lps(lpid(i, j), 3)), lQ2_z - 1)
def lQ2_c(i: Nat, j: Nat, c: Nat, d: Nat) -> Real:
    x_ = lQ2_x(i, j, c, d)
    k_ = lQ2_k(x_)
    return lQ2_t(x_) if k_ // 1 % 4096 == i and k_ // 4096 % 4096 == j and k_ // 16777216 % 4096 == c and k_ // 68719476736 % 4096 == d else lQ2(i, j, c, d)
def lQ2_h(x_: Nat, i: Nat, j: Nat, c: Nat, d: Nat) -> Real:
    k_ = lQ2_k(x_)
    return lQ2_t(x_) if k_ // 1 % 4096 == i and k_ // 4096 % 4096 == j and k_ // 16777216 % 4096 == c and k_ // 68719476736 % 4096 == d else lQ2(i, j, c, d)
def lQ5(b: Nat, w: Nat, i: Nat, j: Nat, n: Nat, m: Nat) -> Real:
    return lQ2_h(b + w * ldp(n, m), i, j, max(m, n), min(m, n))
def lQ3(i: Nat, j: Nat, k: Nat, n: Nat) -> Real:
    e = lpid(i, j)
    s = lps(e, 2)
    b = lQ2_o(lqr(s, 1)) + lps(e, 3)
    w = lqr(s, 2)
    r = oI(k)
    return sum(oC(k, a) * lQ5(b, w, i, j, n, aL(r, a)) for a in range(oN(k)))
def lQ3_n(r_: Nat) -> Nat:
    return lps(r_, 4)
@table(lnQ() + 1)
def lQ3_o(r_: Nat) -> Nat:
    return 0 if r_ == 0 else lQ3_o(r_ - 1) + lQ3_n(r_ - 1)
lQ3_r = lnQ()
lQ3_z = lQ3_o(lQ3_r)
def lQ3_w(s_: Nat, x_: Nat, r_: Nat) -> Nat:
    return r_ if s_ == 0 else lQ3_w(s_ // 2, x_, r_ + s_ if lQ3_o(min(r_ + s_, lQ3_r)) <= x_ else r_)
@table(lQ3_z)
def lQ3_k(x_: Nat) -> Nat:
    r_ = lQ3_w(4194304, x_, 0)
    j_ = x_ - lQ3_o(r_)
    r = lps(r_, 2)
    return 1 * (lps(r_, 0)) + 4096 * (lps(r_, 1)) + 16777216 * (lqk(r, j_, 0)) + 68719476736 * (lqk(r, j_, 1))
@table(lQ3_z)
def lQ3_t(x_: Nat) -> Real:
    k_ = lQ3_k(x_)
    return lQ3(k_ // 1 % 4096, k_ // 4096 % 4096, k_ // 16777216 % 4096, k_ // 68719476736 % 4096)
def lQ3_x(i: Nat, j: Nat, k: Nat, n: Nat) -> Nat:
    return min(lQ3_o(min(lpid(i, j), lQ3_r)) + (lqi(k, n)), lQ3_z - 1)
def lQ3_c(i: Nat, j: Nat, k: Nat, n: Nat) -> Real:
    x_ = lQ3_x(i, j, k, n)
    k_ = lQ3_k(x_)
    return lQ3_t(x_) if k_ // 1 % 4096 == i and k_ // 4096 % 4096 == j and k_ // 16777216 % 4096 == k and k_ // 68719476736 % 4096 == n else lQ3(i, j, k, n)
def lQ3_h(x_: Nat, i: Nat, j: Nat, k: Nat, n: Nat) -> Real:
    k_ = lQ3_k(x_)
    return lQ3_t(x_) if k_ // 1 % 4096 == i and k_ // 4096 % 4096 == j and k_ // 16777216 % 4096 == k and k_ // 68719476736 % 4096 == n else lQ3(i, j, k, n)
def lQ4(i: Nat, j: Nat, k: Nat, l: Nat) -> Real:
    b = lQ3_o(lpid(i, j))
    r = oI(l)
    return sum(oC(l, a) * lQ3_h(b + lqi(k, aL(r, a)), i, j, k, aL(r, a)) for a in range(oN(l)))
def lQ4_n(r_: Nat) -> Nat:
    return lps(r_, 3) + 1
@table(lnQ() + 1)
def lQ4_o(r_: Nat) -> Nat:
    return 0 if r_ == 0 else lQ4_o(r_ - 1) + lQ4_n(r_ - 1)
lQ4_r = lnQ()
lQ4_z = lQ4_o(lQ4_r)
def lQ4_w(s_: Nat, x_: Nat, r_: Nat) -> Nat:
    return r_ if s_ == 0 else lQ4_w(s_ // 2, x_, r_ + s_ if lQ4_o(min(r_ + s_, lQ4_r)) <= x_ else r_)
@table(lQ4_z)
def lQ4_k(x_: Nat) -> Nat:
    r_ = lQ4_w(4194304, x_, 0)
    j_ = x_ - lQ4_o(r_)
    r = r_ - lps(r_, 3) + j_
    return 1 * (lps(r_, 0)) + 4096 * (lps(r_, 1)) + 16777216 * (lps(r, 0)) + 68719476736 * (lps(r, 1))
@table(lQ4_z)
def lQ4_t(x_: Nat) -> Real:
    k_ = lQ4_k(x_)
    return lQ4(k_ // 1 % 4096, k_ // 4096 % 4096, k_ // 16777216 % 4096, k_ // 68719476736 % 4096)
def lQ4_x(i: Nat, j: Nat, k: Nat, l: Nat) -> Nat:
    return min(lQ4_o(min(lpid(i, j), lQ4_r)) + (lps(lpid(k, l), 3)), lQ4_z - 1)
def lQ4_c(i: Nat, j: Nat, k: Nat, l: Nat) -> Real:
    x_ = lQ4_x(i, j, k, l)
    k_ = lQ4_k(x_)
    return lQ4_t(x_) if k_ // 1 % 4096 == i and k_ // 4096 % 4096 == j and k_ // 16777216 % 4096 == k and k_ // 68719476736 % 4096 == l else lQ4(i, j, k, l)
def lV2(i: Nat, j: Nat, k: Nat, l: Nat) -> Real:
    return lQ4_c(i, j, k, l) if lpid(k, l) <= lpid(i, j) else lQ4_c(k, l, i, j)
def lV1(i: Nat, j: Nat, k: Nat, l: Nat) -> Real:
    return lV2(i, j, k, l) if oK(l) <= oK(k) else lV2(i, j, l, k)
def lV(i: Nat, j: Nat, k: Nat, l: Nat) -> Real:
    return lV1(i, j, k, l) if oK(j) <= oK(i) else lV1(j, i, k, l)

def jm() -> Nat: ...
def jI(i0: Nat, i1: Nat) -> Nat: ...
def jJ(i0: Nat, i1: Nat) -> Nat: ...
def jN(i0: Nat) -> Nat: ...
def jP(i0: Nat) -> Nat: ...
def jid(i0: Nat, i1: Nat) -> Nat: ...
def jL(i0: Nat, i1: Nat) -> Nat: ...
def jO(i0: Nat, i1: Nat) -> Nat: ...
def jg(i0: Nat) -> Real: ...
def jR(r: Nat, p: Nat, q: Nat) -> Real:
    i = jI(r, p)
    j = jJ(r, p)
    k = jI(r, q)
    l = jJ(r, q)
    return (lV(i, k, j, l) + lV(i, l, j, k)) / 2
def jR_n(r_: Nat) -> Nat:
    return r_ // 4 + 1 if r_ // 4 < jL(r_ % 4, 0) else 0
@table(4 * jL(0, 0) + 1)
def jR_o(r_: Nat) -> Nat:
    return 0 if r_ == 0 else jR_o(r_ - 1) + jR_n(r_ - 1)
jR_r = 4 * jL(0, 0)
jR_z = jR_o(jR_r)
def jR_w(s_: Nat, x_: Nat, r_: Nat) -> Nat:
    return r_ if s_ == 0 else jR_w(s_ // 2, x_, r_ + s_ if jR_o(min(r_ + s_, jR_r)) <= x_ else r_)
@table(jR_z)
def jR_k(x_: Nat) -> Nat:
    r_ = jR_w(4194304, x_, 0)
    j_ = x_ - jR_o(r_)
    return 1 * (r_ % 4) + 16 * (r_ // 4) + 1048576 * (j_)
@table(jR_z)
def jR_t(x_: Nat) -> Real:
    k_ = jR_k(x_)
    return jR(k_ // 1 % 16, k_ // 16 % 65536, k_ // 1048576 % 65536)
def jR_x(r: Nat, p: Nat, q: Nat) -> Nat:
    return min(jR_o(min(4 * p + r, jR_r)) + (q), jR_z - 1)
def jR_c(r: Nat, p: Nat, q: Nat) -> Real:
    x_ = jR_x(r, p, q)
    k_ = jR_k(x_)
    return jR_t(x_) if k_ // 1 % 16 == r and k_ // 16 % 65536 == p and k_ // 1048576 % 65536 == q else jR(r, p, q)
def jS(r: Nat, p: Nat, q: Nat) -> Real:
    return jR_c(r, p, q) if q <= p else jR_c(r, q, p)
@table(3, 4, nA(0), nA(0))
def jY(A: Nat, r: Nat, a: Nat, b: Nat) -> Real:
    return xC(A, aL(r, a), aL(r, b)) if a < nA(r) and b <= a else 0
def jZ(A: Nat, r: Nat, a: Nat, s: Nat, b: Nat) -> Real:
    return (jY(A, r, a, b) if b <= a else jY(A, r, b, a)) if s == r and a < nA(r) and b < nA(r) else xC(A, aL(r, a), aL(s, b))
@table(3, jN(0))
def jX(A: Nat, p: Nat) -> Real:
    i = jI(0, p)
    j = jJ(0, p)
    return sum(oC(i, a) * sum(oC(j, b) * jZ(A, oI(i), a, oI(j), b) for b in range(oN(j))) for a in range(oN(i)))
@table(4, jP(0), jP(0))
def jS0(r: Nat, p: Nat, q: Nat) -> Real:
    return jS(r, p, q) if p < jP(r) and q < jP(r) else 0
def jS1(r: Nat, n: Nat, p: Nat, q: Nat) -> Real:
    return jS0(r, p, q) if p < n and q < n else jS(r, p, q)
def jT(r: Nat, q: Nat, p: Nat) -> Real:
    o = jO(r, q)
    n = jP(r)
    return sum(jg(o + t) * jS1(r, n, p, t) for t in range(jL(r, q))) + (jX(q, p) if r == 0 and q < 3 else 0)
def jT_n(r_: Nat) -> Nat:
    return jL(r_ % 4, r_ // 4) if r_ // 4 < jP(r_ % 4) else 0
@table(4 * jP(0) + 1)
def jT_o(r_: Nat) -> Nat:
    return 0 if r_ == 0 else jT_o(r_ - 1) + jT_n(r_ - 1)
jT_r = 4 * jP(0)
jT_z = jT_o(jT_r)
def jT_w(s_: Nat, x_: Nat, r_: Nat) -> Nat:
    return r_ if s_ == 0 else jT_w(s_ // 2, x_, r_ + s_ if jT_o(min(r_ + s_, jT_r)) <= x_ else r_)
@table(jT_z)
def jT_k(x_: Nat) -> Nat:
    r_ = jT_w(4194304, x_, 0)
    j_ = x_ - jT_o(r_)
    return 1 * (r_ % 4) + 16 * (r_ // 4) + 1048576 * (j_)
@table(jT_z)
def jT_t(x_: Nat) -> Real:
    k_ = jT_k(x_)
    return jT(k_ // 1 % 16, k_ // 16 % 65536, k_ // 1048576 % 65536)
def jT_x(r: Nat, q: Nat, p: Nat) -> Nat:
    return min(jT_o(min(4 * q + r, jT_r)) + (p), jT_z - 1)
def jT_c(r: Nat, q: Nat, p: Nat) -> Real:
    x_ = jT_x(r, q, p)
    k_ = jT_k(x_)
    return jT_t(x_) if k_ // 1 % 16 == r and k_ // 16 % 65536 == q and k_ // 1048576 % 65536 == p else jT(r, q, p)
@table(4, jP(0), jP(0))
def jT0(r: Nat, p: Nat, q: Nat) -> Real:
    return jT_c(r, p, q) if p < jP(r) and q < jP(r) else 0
def jT1(r: Nat, n: Nat, p: Nat, q: Nat) -> Real:
    return jT0(r, p, q) if p < n and q < n else jT_c(r, p, q)
def jQ(r: Nat, q: Nat, s: Nat) -> Real:
    o = jO(r, q)
    n = jP(r)
    return sum(jg(o + p) * jT1(r, n, s, p) for p in range(jL(r, q))) + (sum(jg(jO(r, s) + t) * jX(q, t) for t in range(jL(r, s))) + (rcc(q, s) if s < 3 else 0) if r == 0 and q < 3 else 0)
def jQ_n(r_: Nat) -> Nat:
    return r_ // 4 + 1 if r_ // 4 < jP(r_ % 4) else 0
@table(4 * jP(0) + 1)
def jQ_o(r_: Nat) -> Nat:
    return 0 if r_ == 0 else jQ_o(r_ - 1) + jQ_n(r_ - 1)
jQ_r = 4 * jP(0)
jQ_z = jQ_o(jQ_r)
def jQ_w(s_: Nat, x_: Nat, r_: Nat) -> Nat:
    return r_ if s_ == 0 else jQ_w(s_ // 2, x_, r_ + s_ if jQ_o(min(r_ + s_, jQ_r)) <= x_ else r_)
@table(jQ_z)
def jQ_k(x_: Nat) -> Nat:
    r_ = jQ_w(4194304, x_, 0)
    j_ = x_ - jQ_o(r_)
    return 1 * (r_ % 4) + 16 * (r_ // 4) + 1048576 * (j_)
@table(jQ_z)
def jQ_t(x_: Nat) -> Real:
    k_ = jQ_k(x_)
    return jQ(k_ // 1 % 16, k_ // 16 % 65536, k_ // 1048576 % 65536)
def jQ_x(r: Nat, q: Nat, s: Nat) -> Nat:
    return min(jQ_o(min(4 * q + r, jQ_r)) + (s), jQ_z - 1)
def jQ_c(r: Nat, q: Nat, s: Nat) -> Real:
    x_ = jQ_x(r, q, s)
    k_ = jQ_k(x_)
    return jQ_t(x_) if k_ // 1 % 16 == r and k_ // 16 % 65536 == q and k_ // 1048576 % 65536 == s else jQ(r, q, s)
def jU(r: Nat, q: Nat, s: Nat) -> Real:
    return jQ_c(r, q, s) if s <= q else jQ_c(r, s, q)
def jW(r: Nat, q: Nat, p: Nat) -> Real:
    return ((jg(jO(r, q) + p) if p < jL(r, q) else 0) if q < jP(r) else 0) - (0.5 * jU(r, q, p) if q < jP(r) and p < jP(r) else 0)
assert jm() <= nOb() and 3 <= jP(0) and all(jI(0, A) == A and jJ(0, A) == A for A in range(3))
assert all(all(jJ(r, p) <= jI(r, p) and jI(r, p) < jm() and xr(oI(jI(r, p)), oI(jJ(r, p))) == r and jid(jI(r, p), jJ(r, p)) == p for p in range(jN(r))) for r in range(4))
assert all(all(jid(i, j) < jN(xr(oI(i), oI(j))) and jI(xr(oI(i), oI(j)), jid(i, j)) == i and jJ(xr(oI(i), oI(j)), jid(i, j)) == j for j in range(i + 1)) for i in range(jm()))
assert all(jP(r) <= jN(r) and all(jL(r, q) <= jN(r) for q in range(jP(r))) for r in range(4))

def mM() -> Nat: ...
def mY(i0: Nat) -> Real: ...
def mO(i0: Nat) -> Nat: ...
def mN(i0: Nat) -> Nat: ...
def mW(i0: Nat, i1: Nat, i2: Nat) -> Nat: ...
def mK(i0: Nat) -> Nat: ...
def mX(i0: Nat, i1: Nat) -> Nat: ...
def mV(i0: Nat, i1: Nat) -> Nat: ...
def mC(i0: Nat) -> Nat: ...
def mS(i0: Nat, i1: Nat) -> Nat: ...
def mT() -> Nat: ...
def mU(i0: Nat) -> Nat: ...
def mD(i0: Nat) -> Real: ...
def mE() -> Real: ...
def mP(w: Nat, v: Nat) -> Real:
    a = mO(w)
    b = mO(v)
    return sum(mY(a + u) * mY(b + u) for u in range(min(2000, min(mN(w), mN(v)))))
def mZ(w: Nat, v: Nat) -> Real:
    return 0 if w == 0 or v == 0 else mP(w, v)
mA = sum(mZ(mK(r), mK(r)) for r in range(4)) + abs(mE()) * 19 + sum(abs(mD(t)) * (real(mU(t)) * (real(mU(t)) + 1)) for t in range(mT()))
def mB(i: Nat, j: Nat) -> Real:
    return sum(2 * mZ(mK(r), mW(r, i, j)) + sum(mZ(mW(r, k, i), mW(r, k, j)) for k in range(mM())) for r in range(4)) + 18 * mZ(mC(i), mC(j)) + sum(mZ(mX(A, i), mX(A, j)) for A in range(3)) + abs(mE()) * (-1 if i == j else 0) + sum(abs(mD(t)) * ((-2 * real(mU(t)) if mS(t, i) == 1 else 0) if i == j else 0) for t in range(mT()))
def mF(i: Nat, j: Nat, k: Nat, l: Nat) -> Real:
    return sum((2 * mZ(mX(A, i), mV(A, j)) + (sum(mZ(mV(A, a), mV(A, a)) for a in range(mM())) if i == A and j == A else 0) if k == A and l == A else 0) + (17 * mZ(mV(A, i), mV(A, k)) if j == A and l == A else 0) for A in range(3))
def mI(i: Nat, j: Nat) -> Real:
    return sum(abs(mD(t)) * (1 if mS(t, i) == 1 and mS(t, j) == 1 else 0.0) for t in range(mT()))
def mG(i: Nat, j: Nat, k: Nat, l: Nat) -> Real:
    return sum(mZ(mW(r, l, i), mW(r, j, k)) for r in range(4)) + (-mZ(mC(i), mC(k)) if j == l else 0) + (mF(i, j, k, l) if l < 3 else 0) + (mI(i, j) if i == k and j == l else 0)

def dnH() -> Nat: ...
def dnD() -> Nat: ...
def dhid(i0: Nat, i1: Nat) -> Nat: ...
def dhs(i0: Nat, i1: Nat) -> Nat: ...
def ddid(i0: Nat, i1: Nat) -> Nat: ...
def dds(i0: Nat, i1: Nat) -> Nat: ...
def dwh(i0: Nat, i1: Nat, i2: Nat) -> Nat: ...
def dX(a: Nat, b: Nat, c: Nat, d: Nat, k: Nat) -> Real:
    return zP(a, b, k) - zP(c, d, k)
def dQ(a: Nat, b: Nat, c: Nat, d: Nat) -> Real:
    return dX(a, b, c, d, 0) ** 2 + dX(a, b, c, d, 1) ** 2 + dX(a, b, c, d, 2) ** 2
def dA(a: Nat, b: Nat, c: Nat, d: Nat) -> Real:
    return zp(a, b) * zp(c, d) / (zp(a, b) + zp(c, d))
def dL(a: Nat, b: Nat, c: Nat, d: Nat) -> Nat:
    return dhs(dhid(a, b), 2) + dhs(dhid(c, d), 2)
def dO(a: Nat, b: Nat, c: Nat, d: Nat) -> Nat:
    return max(dhs(dhid(a, b), 3), dhs(dhid(c, d), 3))
def dRow(a: Nat, b: Nat, c: Nat, d: Nat) -> Nat:
    return tri(dhid(a, b)) + dhid(c, d)
def dT(a: Nat, b: Nat, c: Nat, d: Nat) -> Real:
    return kT(12, dL(a, b, c, d), dA(a, b, c, d) * dQ(a, b, c, d))
def dT_n(r_: Nat) -> Nat:
    return 1
@table(tri(dnH()) + 1)
def dT_o(r_: Nat) -> Nat:
    return 0 if r_ == 0 else dT_o(r_ - 1) + dT_n(r_ - 1)
dT_r = tri(dnH())
dT_z = dT_o(dT_r)
def dT_w(s_: Nat, x_: Nat, r_: Nat) -> Nat:
    return r_ if s_ == 0 else dT_w(s_ // 2, x_, r_ + s_ if dT_o(min(r_ + s_, dT_r)) <= x_ else r_)
@table(dT_z)
def dT_k(x_: Nat) -> Nat:
    r_ = dT_w(4194304, x_, 0)
    j_ = x_ - dT_o(r_)
    h = trr(r_)
    g = r_ - tri(h)
    a = dhs(h, 0)
    b = dhs(h, 1)
    c = dhs(g, 0)
    d = dhs(g, 1)
    return 1 * (a) + 256 * (b) + 65536 * (c) + 16777216 * (d)
@table(dT_z)
def dT_t(x_: Nat) -> Real:
    k_ = dT_k(x_)
    return dT(k_ // 1 % 256, k_ // 256 % 256, k_ // 65536 % 256, k_ // 16777216 % 256)
def dT_x(a: Nat, b: Nat, c: Nat, d: Nat) -> Nat:
    return min(dT_o(min(dRow(a, b, c, d), dT_r)) + (0), dT_z - 1)
def dT_c(a: Nat, b: Nat, c: Nat, d: Nat) -> Real:
    x_ = dT_x(a, b, c, d)
    k_ = dT_k(x_)
    return dT_t(x_) if k_ // 1 % 256 == a and k_ // 256 % 256 == b and k_ // 65536 % 256 == c and k_ // 16777216 % 256 == d else dT(a, b, c, d)
def dF(a: Nat, b: Nat, c: Nat, d: Nat, n: Nat) -> Real:
    return sqrt(pi / (zp(a, b) + zp(c, d))) ** 3 * kF(12, dA(a, b, c, d), dQ(a, b, c, d), n, dL(a, b, c, d), dT_c(a, b, c, d))
def dF_n(r_: Nat) -> Nat:
    h = trr(r_)
    g = r_ - tri(h)
    a = dhs(h, 0)
    b = dhs(h, 1)
    c = dhs(g, 0)
    d = dhs(g, 1)
    return dL(a, b, c, d) + 1
@table(tri(dnH()) + 1)
def dF_o(r_: Nat) -> Nat:
    return 0 if r_ == 0 else dF_o(r_ - 1) + dF_n(r_ - 1)
dF_r = tri(dnH())
dF_z = dF_o(dF_r)
def dF_w(s_: Nat, x_: Nat, r_: Nat) -> Nat:
    return r_ if s_ == 0 else dF_w(s_ // 2, x_, r_ + s_ if dF_o(min(r_ + s_, dF_r)) <= x_ else r_)
@table(dF_z)
def dF_k(x_: Nat) -> Nat:
    r_ = dF_w(4194304, x_, 0)
    j_ = x_ - dF_o(r_)
    h = trr(r_)
    g = r_ - tri(h)
    a = dhs(h, 0)
    b = dhs(h, 1)
    c = dhs(g, 0)
    d = dhs(g, 1)
    return 1 * (a) + 256 * (b) + 65536 * (c) + 16777216 * (d) + 4294967296 * (j_)
@table(dF_z)
def dF_t(x_: Nat) -> Real:
    k_ = dF_k(x_)
    return dF(k_ // 1 % 256, k_ // 256 % 256, k_ // 65536 % 256, k_ // 16777216 % 256, k_ // 4294967296 % 64)
def dF_x(a: Nat, b: Nat, c: Nat, d: Nat, n: Nat) -> Nat:
    return min(dF_o(min(dRow(a, b, c, d), dF_r)) + (n), dF_z - 1)
def dF_c(a: Nat, b: Nat, c: Nat, d: Nat, n: Nat) -> Real:
    x_ = dF_x(a, b, c, d, n)
    k_ = dF_k(x_)
    return dF_t(x_) if k_ // 1 % 256 == a and k_ // 256 % 256 == b and k_ // 65536 % 256 == c and k_ // 16777216 % 256 == d and k_ // 4294967296 % 64 == n else dF(a, b, c, d, n)
def dR(a: Nat, b: Nat, c: Nat, d: Nat, t0: Nat, t1: Nat, t2: Nat) -> Real:
    o = dO(a, b, c, d)
    x0 = dX(a, b, c, d, 0)
    x1 = dX(a, b, c, d, 1)
    x2 = dX(a, b, c, d, 2)
    return sum(0 if gz(0, t0, i0, x0) == 1 else gm(t0, i0, x0, sum(0 if gz(o, t1, i1, x1) == 1 else gm(t1, i1, x1, sum(0 if gz(1, t2, i2, x2) == 1 else gm(t2, i2, x2, dF_c(a, b, c, d, i0 + i1 + i2)) for i2 in range(t2 + 1))) for i1 in range(t1 + 1))) for i0 in range(t0 + 1))
def dR_n(r_: Nat) -> Nat:
    h = trr(r_)
    g = r_ - tri(h)
    a = dhs(h, 0)
    b = dhs(h, 1)
    c = dhs(g, 0)
    d = dhs(g, 1)
    return keyN(dO(a, b, c, d), dL(a, b, c, d))
@table(tri(dnH()) + 1)
def dR_o(r_: Nat) -> Nat:
    return 0 if r_ == 0 else dR_o(r_ - 1) + dR_n(r_ - 1)
dR_r = tri(dnH())
dR_z = dR_o(dR_r)
def dR_w(s_: Nat, x_: Nat, r_: Nat) -> Nat:
    return r_ if s_ == 0 else dR_w(s_ // 2, x_, r_ + s_ if dR_o(min(r_ + s_, dR_r)) <= x_ else r_)
@table(dR_z)
def dR_k(x_: Nat) -> Nat:
    r_ = dR_w(4194304, x_, 0)
    j_ = x_ - dR_o(r_)
    h = trr(r_)
    g = r_ - tri(h)
    a = dhs(h, 0)
    b = dhs(h, 1)
    c = dhs(g, 0)
    d = dhs(g, 1)
    o = dO(a, b, c, d)
    return 1 * (a) + 256 * (b) + 65536 * (c) + 16777216 * (d) + 4294967296 * (keyT(o, j_, 0)) + 137438953472 * (keyT(o, j_, 1)) + 4398046511104 * (keyT(o, j_, 2))
@table(dR_z)
def dR_t(x_: Nat) -> Real:
    k_ = dR_k(x_)
    return dR(k_ // 1 % 256, k_ // 256 % 256, k_ // 65536 % 256, k_ // 16777216 % 256, k_ // 4294967296 % 32, k_ // 137438953472 % 32, k_ // 4398046511104 % 32)
def dR_x(a: Nat, b: Nat, c: Nat, d: Nat, t: Nat, u: Nat, v: Nat) -> Nat:
    return min(dR_o(min(dRow(a, b, c, d), dR_r)) + (keyI(dO(a, b, c, d), t, u, v)), dR_z - 1)
def dR_c(a: Nat, b: Nat, c: Nat, d: Nat, t: Nat, u: Nat, v: Nat) -> Real:
    x_ = dR_x(a, b, c, d, t, u, v)
    k_ = dR_k(x_)
    return dR_t(x_) if k_ // 1 % 256 == a and k_ // 256 % 256 == b and k_ // 65536 % 256 == c and k_ // 16777216 % 256 == d and k_ // 4294967296 % 32 == t and k_ // 137438953472 % 32 == u and k_ // 4398046511104 % 32 == v else dR(a, b, c, d, t, u, v)
def dJ(a: Nat, b: Nat, t: Nat, u: Nat, v: Nat, c: Nat, d: Nat, x: Nat, y: Nat, z: Nat) -> Real:
    return sgn(x + y + z, dR_c(a, b, c, d, t + x, u + y, v + z)) if dhid(c, d) <= dhid(a, b) else sgn(t + u + v, dR_c(c, d, a, b, x + t, y + u, z + v))
def dW_i(a: Nat, b: Nat, t: Nat, u: Nat, v: Nat, e: Nat, n: Nat, y: Nat) -> Real:
    s = tsh(n, y)
    i0 = tpw(n, y, 0)
    i1 = tpw(n, y, 1)
    i2 = tpw(n, y, 2)
    return sum(0 if zz(e, s, 0, i0, t0) == 1 else zE_c(e, s, 0, i0, t0) * sum(0 if zz(e, s, 1, i1, t1) == 1 else zE_c(e, s, 1, i1, t1) * sum(0 if zz(e, s, 2, i2, t2) == 1 else zE_c(e, s, 2, i2, t2) * dJ(a, b, t, u, v, e, s, t0, t1, t2) for t2 in range(i2 + 1)) for t1 in range(i1 + 1)) for t0 in range(i0 + 1))
def dW(a: Nat, b: Nat, t: Nat, u: Nat, v: Nat, m: Nat, n: Nat) -> Real:
    return sum(eco(m, x) * sum(tco(n, y) * dW_i(a, b, t, u, v, 16 * m + x, n, y) for y in range(tn(n))) for x in range(ecn(m)))
def dW_n(r_: Nat) -> Nat:
    return dds(r_, 3)
@table(dnD() + 1)
def dW_o(r_: Nat) -> Nat:
    return 0 if r_ == 0 else dW_o(r_ - 1) + dW_n(r_ - 1)
dW_r = dnD()
dW_z = dW_o(dW_r)
def dW_w(s_: Nat, x_: Nat, r_: Nat) -> Nat:
    return r_ if s_ == 0 else dW_w(s_ // 2, x_, r_ + s_ if dW_o(min(r_ + s_, dW_r)) <= x_ else r_)
@table(dW_z)
def dW_k(x_: Nat) -> Nat:
    r_ = dW_w(4194304, x_, 0)
    j_ = x_ - dW_o(r_)
    r = dds(r_, 2)
    return 1 * (dwh(r, j_, 0)) + 256 * (dwh(r, j_, 1)) + 65536 * (dwh(r, j_, 2)) + 2097152 * (dwh(r, j_, 3)) + 67108864 * (dwh(r, j_, 4)) + 2147483648 * (dds(r_, 0)) + 8796093022208 * (dds(r_, 1))
@table(dW_z)
def dW_t(x_: Nat) -> Real:
    k_ = dW_k(x_)
    return dW(k_ // 1 % 256, k_ // 256 % 256, k_ // 65536 % 32, k_ // 2097152 % 32, k_ // 67108864 % 32, k_ // 2147483648 % 4096, k_ // 8796093022208 % 4096)
def dW_x(a: Nat, b: Nat, t: Nat, u: Nat, v: Nat, m: Nat, n: Nat) -> Nat:
    d = ddid(m, n)
    r = dds(d, 2)
    h = dhid(a, b)
    return min(dW_o(min( d, dW_r)) + (dhs(h, 4 + r) + keyI(dhs(h, 3), t, u, v)), dW_z - 1)
def dW_c(a: Nat, b: Nat, t: Nat, u: Nat, v: Nat, m: Nat, n: Nat) -> Real:
    x_ = dW_x(a, b, t, u, v, m, n)
    k_ = dW_k(x_)
    return dW_t(x_) if k_ // 1 % 256 == a and k_ // 256 % 256 == b and k_ // 65536 % 32 == t and k_ // 2097152 % 32 == u and k_ // 67108864 % 32 == v and k_ // 2147483648 % 4096 == m and k_ // 8796093022208 % 4096 == n else dW(a, b, t, u, v, m, n)
def dI_i(c: Nat, d: Nat, e: Nat, n: Nat, y: Nat) -> Real:
    s = tsh(n, y)
    i0 = tpw(n, y, 0)
    i1 = tpw(n, y, 1)
    i2 = tpw(n, y, 2)
    return sum(0 if zz(e, s, 0, i0, t0) == 1 else zE_c(e, s, 0, i0, t0) * sum(0 if zz(e, s, 1, i1, t1) == 1 else zE_c(e, s, 1, i1, t1) * sum(0 if zz(e, s, 2, i2, t2) == 1 else zE_c(e, s, 2, i2, t2) * dW_c(e, s, t0, t1, t2, c, d) for t2 in range(i2 + 1)) for t1 in range(i1 + 1)) for t0 in range(i0 + 1))
def dI(c: Nat, d: Nat, m: Nat, n: Nat) -> Real:
    return sum(eco(m, x) * sum(tco(n, y) * dI_i(c, d, 16 * m + x, n, y) for y in range(tn(n))) for x in range(ecn(m)))
def dI_n(r_: Nat) -> Nat:
    return dds(r_, 4) + 1
@table(dnD() + 1)
def dI_o(r_: Nat) -> Nat:
    return 0 if r_ == 0 else dI_o(r_ - 1) + dI_n(r_ - 1)
dI_r = dnD()
dI_z = dI_o(dI_r)
def dI_w(s_: Nat, x_: Nat, r_: Nat) -> Nat:
    return r_ if s_ == 0 else dI_w(s_ // 2, x_, r_ + s_ if dI_o(min(r_ + s_, dI_r)) <= x_ else r_)
@table(dI_z)
def dI_k(x_: Nat) -> Nat:
    r_ = dI_w(4194304, x_, 0)
    j_ = x_ - dI_o(r_)
    r = r_ - dds(r_, 4) + j_
    return 1 * (dds(r_, 0)) + 4096 * (dds(r_, 1)) + 16777216 * (dds(r, 0)) + 68719476736 * (dds(r, 1))
@table(dI_z)
def dI_t(x_: Nat) -> Real:
    k_ = dI_k(x_)
    return dI(k_ // 1 % 4096, k_ // 4096 % 4096, k_ // 16777216 % 4096, k_ // 68719476736 % 4096)
def dI_x(c: Nat, d: Nat, m: Nat, n: Nat) -> Nat:
    return min(dI_o(min(ddid(c, d), dI_r)) + (dds(ddid(m, n), 4)), dI_z - 1)
def dI_c(c: Nat, d: Nat, m: Nat, n: Nat) -> Real:
    x_ = dI_x(c, d, m, n)
    k_ = dI_k(x_)
    return dI_t(x_) if k_ // 1 % 4096 == c and k_ // 4096 % 4096 == d and k_ // 16777216 % 4096 == m and k_ // 68719476736 % 4096 == n else dI(c, d, m, n)
def dS(c: Nat, d: Nat, m: Nat, n: Nat) -> Real:
    return dI_c(c, d, m, n) if ddid(m, n) <= ddid(c, d) else dI_c(m, n, c, d)

def bx(i0: Nat, i1: Nat, i2: Nat) -> Real: ...
def be(i0: Nat, i1: Nat, i2: Nat) -> Real: ...
def bg(i0: Nat, i1: Nat) -> Real: ...
def bM(i0: Nat) -> Nat: ...
def bT(i0: Nat) -> Nat: ...
def bE(i0: Nat) -> Nat: ...
def bs(i0: Nat, i1: Nat) -> Nat: ...
def bnT() -> Nat: ...
def bEm() -> Nat: ...
def bA(k: Nat, m: Nat, n: Nat) -> Real:
    return aoV(6 + k, k, m, n) if k < 6 else aoT(m, n) - (1 + 1 / 0.12) * sum(aoV(a, a, m, n) for a in range(6)) + 2.04 * aoS(m, n) if k == 6 else aoT(m, n) if k == 7 else aoS(m, n)
def bA_n(r_: Nat) -> Nat:
    return r_ // 9 + 1 - bs(r_ % 9, r_ // 9)
@table(9 * bnT() + 1)
def bA_o(r_: Nat) -> Nat:
    return 0 if r_ == 0 else bA_o(r_ - 1) + bA_n(r_ - 1)
bA_r = 9 * bnT()
bA_z = bA_o(bA_r)
def bA_w(s_: Nat, x_: Nat, r_: Nat) -> Nat:
    return r_ if s_ == 0 else bA_w(s_ // 2, x_, r_ + s_ if bA_o(min(r_ + s_, bA_r)) <= x_ else r_)
@table(bA_z)
def bA_k(x_: Nat) -> Nat:
    r_ = bA_w(4194304, x_, 0)
    j_ = x_ - bA_o(r_)
    return 1 * (r_ % 9) + 16 * (r_ // 9) + 65536 * (bs(r_ % 9, r_ // 9) + j_)
@table(bA_z)
def bA_t(x_: Nat) -> Real:
    k_ = bA_k(x_)
    return bA(k_ // 1 % 16, k_ // 16 % 4096, k_ // 65536 % 4096)
def bA_x(k: Nat, m: Nat, n: Nat) -> Nat:
    return min(bA_o(min(9 * m + k, bA_r)) + (n - bs(k, m)), bA_z - 1)
def bA_c(k: Nat, m: Nat, n: Nat) -> Real:
    x_ = bA_x(k, m, n)
    k_ = bA_k(x_)
    return bA_t(x_) if k_ // 1 % 16 == k and k_ // 16 % 4096 == m and k_ // 65536 % 4096 == n else bA(k, m, n)
def bB(k: Nat, m: Nat, n: Nat) -> Real:
    return dS(3, m, 3, n) if k == 9 else bA_c(k, m, n) if n <= m else bA_c(k, n, m)
def bn(z: Nat, r: Nat) -> Nat:
    return bT(r) if z == 0 else bM(r)
@table(nOb(), bEm())
def bO(j: Nat, a: Nat) -> Real:
    return sum(oE(j, b) * bB(8, aL(oI(j), a), aL(oI(j), b)) for b in range(nP(oI(j)))) if a < bT(oI(j)) else 0
@table(3, nOb(), nOb())
def bp(z: Nat, i: Nat, j: Nat) -> Real:
    return bg(i, j) if z == 2 else sum(bx(z, i, a) * bO(j, a) for a in range(bn(z, oI(i)))) if oI(j) == oI(i) else 0
def bW(z: Nat, i: Nat, a: Nat) -> Real:
    return sum(bp(z, i, j) * oE(j, a) if oI(j) == oI(i) else 0 for j in range(nOb())) if a < nP(oI(i)) else 0
@table(2, nOb(), bEm())
def bG(z: Nat, i: Nat, a: Nat) -> Real:
    return oE(i, a) + (bx(z, i, a) if a < bn(z, oI(i)) else 0) - bW(z, i, a)
def bl(t: Nat, r: Nat) -> Nat:
    return bE(r) if t == 3 or t == 4 else bT(r)
def bS(i: Nat, a: Nat) -> Real:
    return be(0, i, a) + be(1, i, a) + be(2, i, a) + 2 * be(3, i, a) + be(4, i, a)
def bU(t: Nat, i: Nat, a: Nat) -> Real:
    return be(t, i, a) if t < 4 else (be(3, i, a) if a < bT(oI(i)) else -be(3, i, a)) if t == 4 else be(4, i, a) if t == 5 else bG(0, i, a) if t == 6 else bG(0, i, a) - bG(1, i, a) if t == 7 else bG(0, i, a) - 0.32 * (bG(0, i, a) - bG(1, i, a)) if t == 8 else bS(i, a) - 2.04 * bG(0, i, a) + bW(2, i, a) if t == 9 else bS(i, a)
@table(11, nOb(), bEm())
def bV(t: Nat, i: Nat, a: Nat) -> Real:
    return bU(t, i, a) if a < bl(t, oI(i)) else 0
def bK(j: Nat) -> Nat:
    return j if j < 8 else 7 if j == 8 else 9 if j == 11 else 8
def bt(j: Nat) -> Nat:
    return j if j < 9 else 8 if j == 9 else 6 if j == 10 else 9
def bu(j: Nat) -> Nat:
    return j if j < 11 else 9
@table(10, 4, bT(0), bT(0))
def bC(k: Nat, r: Nat, a: Nat, b: Nat) -> Real:
    return bB(k, aL(r, a), aL(r, b)) if a < bl(k, r) and b < bl(k, r) else 0
def bD(k: Nat, r: Nat, n: Nat, a: Nat, b: Nat) -> Real:
    return bC(k, r, a, b) if a < n and b < n else bB(k, aL(r, a), aL(r, b))
@table(12, bEm(), nOb())
def bP(j: Nat, a: Nat, i: Nat) -> Real:
    r = oI(i)
    k = bK(j)
    u = bu(j)
    n = min(bT(0), bl(k, r))
    return (2 * sum(bV(u, i, b) * bD(k, r, n, a, b) for b in range(a)) + bV(u, i, a) * bB(k, aL(r, a), aL(r, a)) if u == bt(j) else sum(bV(u, i, b) * bD(k, r, n, a, b) for b in range(bl(u, r)))) if a < bl(bt(j), r) else 0
@table(12, nOb(), bEm())
def bQ(j: Nat, i: Nat, a: Nat) -> Real:
    return bP(j, a, i)
def bw(j: Nat) -> Real:
    return -1 / 0.12 if j < 6 else 1 if j == 6 else -0.32 if j == 7 else -1 / 0.05 if j == 8 else 2 / 0.05 if j == 9 else 2 / 0.12 if j == 10 else -1 / 0.05 / (2 * pi)
def bH(i: Nat, k: Nat) -> Real:
    return sum(bw(j) * sum(bV(bt(j), i, a) * bQ(j, k, a) for a in range(bl(bt(j), oI(i)))) for j in range(12))
assert all(mi(k, aL(r, a), x) < tn(aL(r, a)) and mi(k, aL(r, a), mi(k, aL(r, a), x)) == x and shx(tsh(aL(r, a), mi(k, aL(r, a), x))) == shx(tsh(aL(r, a), x)) and sat(tsh(aL(r, a), mi(k, aL(r, a), x))) < 6 and sat(tsh(aL(r, a), x)) == rfa(k, sat(tsh(aL(r, a), mi(k, aL(r, a), x)))) and sgn(tpw(aL(r, a), x, k), tco(aL(r, a), x)) == sgn(r % 4 // (k + 1), tco(aL(r, a), mi(k, aL(r, a), x))) and all(tpw(aL(r, a), mi(k, aL(r, a), x), j) == tpw(aL(r, a), x, j) for j in range(3)) for r in range(4) for a in range(bT(r)) for k in range(2) for x in range(tn(aL(r, a))))
assert all(nP(r) <= bM(r) and bM(r) <= bT(r) and bT(r) <= bE(r) for r in range(4))

def vnH() -> Nat: ...
def vnD() -> Nat: ...
def vhid(i0: Nat, i1: Nat) -> Nat: ...
def vhs(i0: Nat, i1: Nat) -> Nat: ...
def vdid(i0: Nat, i1: Nat) -> Nat: ...
def vds(i0: Nat, i1: Nat) -> Nat: ...
def vwh(i0: Nat, i1: Nat, i2: Nat) -> Nat: ...
def vX(a: Nat, b: Nat, c: Nat, d: Nat, k: Nat) -> Real:
    return zP(a, b, k) - zP(c, d, k)
def vQ(a: Nat, b: Nat, c: Nat, d: Nat) -> Real:
    return vX(a, b, c, d, 0) ** 2 + vX(a, b, c, d, 1) ** 2 + vX(a, b, c, d, 2) ** 2
def vA(a: Nat, b: Nat, c: Nat, d: Nat) -> Real:
    return zp(a, b) * zp(c, d) / (zp(a, b) + zp(c, d))
def vL(a: Nat, b: Nat, c: Nat, d: Nat) -> Nat:
    return vhs(vhid(a, b), 2) + vhs(vhid(c, d), 2)
def vO(a: Nat, b: Nat, c: Nat, d: Nat) -> Nat:
    return max(vhs(vhid(a, b), 3), vhs(vhid(c, d), 3))
def vRow(a: Nat, b: Nat, c: Nat, d: Nat) -> Nat:
    return tri(vhid(a, b)) + vhid(c, d)
def vT(a: Nat, b: Nat, c: Nat, d: Nat) -> Real:
    return kT(12, vL(a, b, c, d), vA(a, b, c, d) * vQ(a, b, c, d))
def vT_n(r_: Nat) -> Nat:
    return 1
@table(tri(vnH()) + 1)
def vT_o(r_: Nat) -> Nat:
    return 0 if r_ == 0 else vT_o(r_ - 1) + vT_n(r_ - 1)
vT_r = tri(vnH())
vT_z = vT_o(vT_r)
def vT_w(s_: Nat, x_: Nat, r_: Nat) -> Nat:
    return r_ if s_ == 0 else vT_w(s_ // 2, x_, r_ + s_ if vT_o(min(r_ + s_, vT_r)) <= x_ else r_)
@table(vT_z)
def vT_k(x_: Nat) -> Nat:
    r_ = vT_w(4194304, x_, 0)
    j_ = x_ - vT_o(r_)
    h = trr(r_)
    g = r_ - tri(h)
    a = vhs(h, 0)
    b = vhs(h, 1)
    c = vhs(g, 0)
    d = vhs(g, 1)
    return 1 * (a) + 256 * (b) + 65536 * (c) + 16777216 * (d)
@table(vT_z)
def vT_t(x_: Nat) -> Real:
    k_ = vT_k(x_)
    return vT(k_ // 1 % 256, k_ // 256 % 256, k_ // 65536 % 256, k_ // 16777216 % 256)
def vT_x(a: Nat, b: Nat, c: Nat, d: Nat) -> Nat:
    return min(vT_o(min(vRow(a, b, c, d), vT_r)) + (0), vT_z - 1)
def vT_c(a: Nat, b: Nat, c: Nat, d: Nat) -> Real:
    x_ = vT_x(a, b, c, d)
    k_ = vT_k(x_)
    return vT_t(x_) if k_ // 1 % 256 == a and k_ // 256 % 256 == b and k_ // 65536 % 256 == c and k_ // 16777216 % 256 == d else vT(a, b, c, d)
def vF(a: Nat, b: Nat, c: Nat, d: Nat, n: Nat) -> Real:
    return sqrt(pi / (zp(a, b) + zp(c, d))) ** 3 * kF(12, vA(a, b, c, d), vQ(a, b, c, d), n, vL(a, b, c, d), vT_c(a, b, c, d))
def vF_n(r_: Nat) -> Nat:
    h = trr(r_)
    g = r_ - tri(h)
    a = vhs(h, 0)
    b = vhs(h, 1)
    c = vhs(g, 0)
    d = vhs(g, 1)
    return vL(a, b, c, d) + 1
@table(tri(vnH()) + 1)
def vF_o(r_: Nat) -> Nat:
    return 0 if r_ == 0 else vF_o(r_ - 1) + vF_n(r_ - 1)
vF_r = tri(vnH())
vF_z = vF_o(vF_r)
def vF_w(s_: Nat, x_: Nat, r_: Nat) -> Nat:
    return r_ if s_ == 0 else vF_w(s_ // 2, x_, r_ + s_ if vF_o(min(r_ + s_, vF_r)) <= x_ else r_)
@table(vF_z)
def vF_k(x_: Nat) -> Nat:
    r_ = vF_w(4194304, x_, 0)
    j_ = x_ - vF_o(r_)
    h = trr(r_)
    g = r_ - tri(h)
    a = vhs(h, 0)
    b = vhs(h, 1)
    c = vhs(g, 0)
    d = vhs(g, 1)
    return 1 * (a) + 256 * (b) + 65536 * (c) + 16777216 * (d) + 4294967296 * (j_)
@table(vF_z)
def vF_t(x_: Nat) -> Real:
    k_ = vF_k(x_)
    return vF(k_ // 1 % 256, k_ // 256 % 256, k_ // 65536 % 256, k_ // 16777216 % 256, k_ // 4294967296 % 64)
def vF_x(a: Nat, b: Nat, c: Nat, d: Nat, n: Nat) -> Nat:
    return min(vF_o(min(vRow(a, b, c, d), vF_r)) + (n), vF_z - 1)
def vF_c(a: Nat, b: Nat, c: Nat, d: Nat, n: Nat) -> Real:
    x_ = vF_x(a, b, c, d, n)
    k_ = vF_k(x_)
    return vF_t(x_) if k_ // 1 % 256 == a and k_ // 256 % 256 == b and k_ // 65536 % 256 == c and k_ // 16777216 % 256 == d and k_ // 4294967296 % 64 == n else vF(a, b, c, d, n)
def vR(a: Nat, b: Nat, c: Nat, d: Nat, t0: Nat, t1: Nat, t2: Nat) -> Real:
    o = vO(a, b, c, d)
    x0 = vX(a, b, c, d, 0)
    x1 = vX(a, b, c, d, 1)
    x2 = vX(a, b, c, d, 2)
    return sum(0 if gz(0, t0, i0, x0) == 1 else gm(t0, i0, x0, sum(0 if gz(o, t1, i1, x1) == 1 else gm(t1, i1, x1, sum(0 if gz(1, t2, i2, x2) == 1 else gm(t2, i2, x2, vF_c(a, b, c, d, i0 + i1 + i2)) for i2 in range(t2 + 1))) for i1 in range(t1 + 1))) for i0 in range(t0 + 1))
def vR_n(r_: Nat) -> Nat:
    h = trr(r_)
    g = r_ - tri(h)
    a = vhs(h, 0)
    b = vhs(h, 1)
    c = vhs(g, 0)
    d = vhs(g, 1)
    return keyN(vO(a, b, c, d), vL(a, b, c, d))
@table(tri(vnH()) + 1)
def vR_o(r_: Nat) -> Nat:
    return 0 if r_ == 0 else vR_o(r_ - 1) + vR_n(r_ - 1)
vR_r = tri(vnH())
vR_z = vR_o(vR_r)
def vR_w(s_: Nat, x_: Nat, r_: Nat) -> Nat:
    return r_ if s_ == 0 else vR_w(s_ // 2, x_, r_ + s_ if vR_o(min(r_ + s_, vR_r)) <= x_ else r_)
@table(vR_z)
def vR_k(x_: Nat) -> Nat:
    r_ = vR_w(4194304, x_, 0)
    j_ = x_ - vR_o(r_)
    h = trr(r_)
    g = r_ - tri(h)
    a = vhs(h, 0)
    b = vhs(h, 1)
    c = vhs(g, 0)
    d = vhs(g, 1)
    o = vO(a, b, c, d)
    return 1 * (a) + 256 * (b) + 65536 * (c) + 16777216 * (d) + 4294967296 * (keyT(o, j_, 0)) + 137438953472 * (keyT(o, j_, 1)) + 4398046511104 * (keyT(o, j_, 2))
@table(vR_z)
def vR_t(x_: Nat) -> Real:
    k_ = vR_k(x_)
    return vR(k_ // 1 % 256, k_ // 256 % 256, k_ // 65536 % 256, k_ // 16777216 % 256, k_ // 4294967296 % 32, k_ // 137438953472 % 32, k_ // 4398046511104 % 32)
def vR_x(a: Nat, b: Nat, c: Nat, d: Nat, t: Nat, u: Nat, v: Nat) -> Nat:
    return min(vR_o(min(vRow(a, b, c, d), vR_r)) + (keyI(vO(a, b, c, d), t, u, v)), vR_z - 1)
def vR_c(a: Nat, b: Nat, c: Nat, d: Nat, t: Nat, u: Nat, v: Nat) -> Real:
    x_ = vR_x(a, b, c, d, t, u, v)
    k_ = vR_k(x_)
    return vR_t(x_) if k_ // 1 % 256 == a and k_ // 256 % 256 == b and k_ // 65536 % 256 == c and k_ // 16777216 % 256 == d and k_ // 4294967296 % 32 == t and k_ // 137438953472 % 32 == u and k_ // 4398046511104 % 32 == v else vR(a, b, c, d, t, u, v)
def vJ(a: Nat, b: Nat, t: Nat, u: Nat, v: Nat, c: Nat, d: Nat, x: Nat, y: Nat, z: Nat) -> Real:
    return sgn(x + y + z, vR_c(a, b, c, d, t + x, u + y, v + z)) if vhid(c, d) <= vhid(a, b) else sgn(t + u + v, vR_c(c, d, a, b, x + t, y + u, z + v))
def vW_i(a: Nat, b: Nat, t: Nat, u: Nat, v: Nat, e: Nat, n: Nat, y: Nat) -> Real:
    s = tsh(n, y)
    i0 = tpw(n, y, 0)
    i1 = tpw(n, y, 1)
    i2 = tpw(n, y, 2)
    return sum(0 if zz(e, s, 0, i0, t0) == 1 else zE_c(e, s, 0, i0, t0) * sum(0 if zz(e, s, 1, i1, t1) == 1 else zE_c(e, s, 1, i1, t1) * sum(0 if zz(e, s, 2, i2, t2) == 1 else zE_c(e, s, 2, i2, t2) * vJ(a, b, t, u, v, e, s, t0, t1, t2) for t2 in range(i2 + 1)) for t1 in range(i1 + 1)) for t0 in range(i0 + 1))
def vW(a: Nat, b: Nat, t: Nat, u: Nat, v: Nat, m: Nat, n: Nat) -> Real:
    return sum(eco(m, x) * sum(tco(n, y) * vW_i(a, b, t, u, v, 16 * m + x, n, y) for y in range(tn(n))) for x in range(ecn(m)))
def vW_n(r_: Nat) -> Nat:
    return vds(r_, 3)
@table(vnD() + 1)
def vW_o(r_: Nat) -> Nat:
    return 0 if r_ == 0 else vW_o(r_ - 1) + vW_n(r_ - 1)
vW_r = vnD()
vW_z = vW_o(vW_r)
def vW_w(s_: Nat, x_: Nat, r_: Nat) -> Nat:
    return r_ if s_ == 0 else vW_w(s_ // 2, x_, r_ + s_ if vW_o(min(r_ + s_, vW_r)) <= x_ else r_)
@table(vW_z)
def vW_k(x_: Nat) -> Nat:
    r_ = vW_w(4194304, x_, 0)
    j_ = x_ - vW_o(r_)
    r = vds(r_, 2)
    return 1 * (vwh(r, j_, 0)) + 256 * (vwh(r, j_, 1)) + 65536 * (vwh(r, j_, 2)) + 2097152 * (vwh(r, j_, 3)) + 67108864 * (vwh(r, j_, 4)) + 2147483648 * (vds(r_, 0)) + 8796093022208 * (vds(r_, 1))
@table(vW_z)
def vW_t(x_: Nat) -> Real:
    k_ = vW_k(x_)
    return vW(k_ // 1 % 256, k_ // 256 % 256, k_ // 65536 % 32, k_ // 2097152 % 32, k_ // 67108864 % 32, k_ // 2147483648 % 4096, k_ // 8796093022208 % 4096)
def vW_x(a: Nat, b: Nat, t: Nat, u: Nat, v: Nat, m: Nat, n: Nat) -> Nat:
    d = vdid(m, n)
    r = vds(d, 2)
    h = vhid(a, b)
    return min(vW_o(min( d, vW_r)) + (vhs(h, 4 + r) + keyI(vhs(h, 3), t, u, v)), vW_z - 1)
def vW_c(a: Nat, b: Nat, t: Nat, u: Nat, v: Nat, m: Nat, n: Nat) -> Real:
    x_ = vW_x(a, b, t, u, v, m, n)
    k_ = vW_k(x_)
    return vW_t(x_) if k_ // 1 % 256 == a and k_ // 256 % 256 == b and k_ // 65536 % 32 == t and k_ // 2097152 % 32 == u and k_ // 67108864 % 32 == v and k_ // 2147483648 % 4096 == m and k_ // 8796093022208 % 4096 == n else vW(a, b, t, u, v, m, n)
def vI_i(c: Nat, d: Nat, e: Nat, n: Nat, y: Nat) -> Real:
    s = tsh(n, y)
    i0 = tpw(n, y, 0)
    i1 = tpw(n, y, 1)
    i2 = tpw(n, y, 2)
    return sum(0 if zz(e, s, 0, i0, t0) == 1 else zE_c(e, s, 0, i0, t0) * sum(0 if zz(e, s, 1, i1, t1) == 1 else zE_c(e, s, 1, i1, t1) * sum(0 if zz(e, s, 2, i2, t2) == 1 else zE_c(e, s, 2, i2, t2) * vW_c(e, s, t0, t1, t2, c, d) for t2 in range(i2 + 1)) for t1 in range(i1 + 1)) for t0 in range(i0 + 1))
def vI(c: Nat, d: Nat, m: Nat, n: Nat) -> Real:
    return sum(eco(m, x) * sum(tco(n, y) * vI_i(c, d, 16 * m + x, n, y) for y in range(tn(n))) for x in range(ecn(m)))
def vI_n(r_: Nat) -> Nat:
    return vds(r_, 4) + 1
@table(vnD() + 1)
def vI_o(r_: Nat) -> Nat:
    return 0 if r_ == 0 else vI_o(r_ - 1) + vI_n(r_ - 1)
vI_r = vnD()
vI_z = vI_o(vI_r)
def vI_w(s_: Nat, x_: Nat, r_: Nat) -> Nat:
    return r_ if s_ == 0 else vI_w(s_ // 2, x_, r_ + s_ if vI_o(min(r_ + s_, vI_r)) <= x_ else r_)
@table(vI_z)
def vI_k(x_: Nat) -> Nat:
    r_ = vI_w(4194304, x_, 0)
    j_ = x_ - vI_o(r_)
    r = r_ - vds(r_, 4) + j_
    return 1 * (vds(r_, 0)) + 4096 * (vds(r_, 1)) + 16777216 * (vds(r, 0)) + 68719476736 * (vds(r, 1))
@table(vI_z)
def vI_t(x_: Nat) -> Real:
    k_ = vI_k(x_)
    return vI(k_ // 1 % 4096, k_ // 4096 % 4096, k_ // 16777216 % 4096, k_ // 68719476736 % 4096)
def vI_x(c: Nat, d: Nat, m: Nat, n: Nat) -> Nat:
    return min(vI_o(min(vdid(c, d), vI_r)) + (vds(vdid(m, n), 4)), vI_z - 1)
def vI_c(c: Nat, d: Nat, m: Nat, n: Nat) -> Real:
    x_ = vI_x(c, d, m, n)
    k_ = vI_k(x_)
    return vI_t(x_) if k_ // 1 % 4096 == c and k_ // 4096 % 4096 == d and k_ // 16777216 % 4096 == m and k_ // 68719476736 % 4096 == n else vI(c, d, m, n)
def vS(c: Nat, d: Nat, m: Nat, n: Nat) -> Real:
    return vI_c(c, d, m, n) if vdid(m, n) <= vdid(c, d) else vI_c(m, n, c, d)

def tS(i0: Nat, i1: Nat, i2: Nat) -> Real: ...
def tD() -> Real: ...
def tB() -> Nat: ...
tG = 1 / (8 * pi * 0.32)
def tM(z: Nat, A: Nat) -> Nat:
    return A if z == 0 else 3
def tL(m: Nat, r: Nat) -> Nat:
    return bM(r) if m < 3 else nP(r)
@table(4, 4, 4, tB(), tB())
def tV(m: Nat, n: Nat, r: Nat, a: Nat, b: Nat) -> Real:
    return vS(m, aL(r, a), n, aL(r, b)) if a < tL(m, r) and b < tL(n, r) else 0
@table(2, 3, nOb(), tB())
def tW(z: Nat, A: Nat, j: Nat, a: Nat) -> Real:
    return oE(j, a) + bG(1, j, a) if z == 0 else -1 * sum(tS(A, j, i) * oE(i, a) if oI(i) == oI(j) else 0 for i in range(nOb()))
def tJ(y: Nat, B: Nat, m: Nat, j: Nat, a: Nat) -> Real:
    r = oI(j)
    n = tM(y, B)
    return sum(tW(y, B, j, b) * tV(m, n, r, a, b) for b in range(tL(n, r)))
@table(3, 4, nOb(), tB())
def tZ(B: Nat, m: Nat, j: Nat, a: Nat) -> Real:
    return sum(tJ(y, B, m, j, a) for y in range(2)) if a < tL(m, oI(j)) else 0
def tK(A: Nat, B: Nat, i: Nat, j: Nat) -> Real:
    return sum(sum(tW(z, A, i, a) * tZ(B, tM(z, A), j, a) for a in range(tL(tM(z, A), oI(i)))) for z in range(2))
@table(nOb(), 3, 3)
def tU(j: Nat, A: Nat, B: Nat) -> Real:
    r = oI(j)
    return sum(oE(j, a) * sum(oE(j, b) * tV(A, B, r, a, b) for b in range(nP(r))) for a in range(nP(r)))
def tA(A: Nat, B: Nat) -> Real:
    return dfu(A, B) - sum(tU(j, A, B) for j in range(nOb()))
@table(3, 4, tB(), tB())
def tY(A: Nat, r: Nat, a: Nat, b: Nat) -> Real:
    return yC(A, aL(r, a), aL(r, b)) if a < bM(r) and b < bM(r) else 0
@table(3, nOb(), tB())
def tX(A: Nat, j: Nat, a: Nat) -> Real:
    r = oI(j)
    return sum(bG(1, j, b) * tY(A, r, a, b) for b in range(bM(r)))
def tC(A: Nat, i: Nat, j: Nat) -> Real:
    return sum(bG(1, i, a) * tX(A, j, a) for a in range(bM(oI(i))))
def tH(i: Nat, j: Nat) -> Real:
    return bH(i, j) - 306 * tG * (1 + 10) * sum(tK(A, A, i, j) for A in range(3)) + (tD() if i == j else 0)
@table(3, 3)
def tT(A: Nat, B: Nat) -> Real:
    return tG * (tA(A, B) + sum(tK(A, B, j, j) for j in range(nOb())))
assert show(306 * tG * (1 + 1 / 10) * sum(tA(A, A) for A in range(3))) <= tD()

def fX(i0: Nat, i1: Nat) -> Real: ...
def fY(i0: Nat, i1: Nat, i2: Nat) -> Real: ...
def fN() -> Nat: ...
def fE() -> Real: ...
def fm() -> Nat: ...
def fA(i0: Nat, i1: Nat) -> Real: ...
def fB(i0: Nat, i1: Nat, i2: Nat) -> Real: ...
@table(nOb(), fN())
def fx(i: Nat, u: Nat) -> Real:
    return fX(i, u)
@table(nOb(), fN(), 3)
def fy(i: Nat, u: Nat, A: Nat) -> Real:
    return fY(i, u, A)
def fH(i: Nat, j: Nat) -> Real:
    return sum(fx(i, u) * fx(j, u) + 306 * sum(fy(i, u, A) * fy(j, u, A) for A in range(3)) for u in range(fN()))
def fC(A: Nat, i: Nat, j: Nat) -> Real:
    return sum(fx(i, u) * fy(j, u, A) + fy(i, u, A) * fx(j, u) for u in range(fN()))
def fT(A: Nat, B: Nat) -> Real:
    return sum(sum(fy(i, u, A) * fy(i, u, B) for i in range(nOb())) for u in range(fN()))
def fR(i: Nat, j: Nat) -> Real:
    return tH(i, j) - fH(i, j) - (fA(i, j) if i < fm() and j < fm() else 0) if oI(i) == oI(j) else 0
def fD(A: Nat, i: Nat, j: Nat) -> Real:
    return tC(A, i, j) - fC(A, i, j) - (fB(A, i, j) if i < fm() and j < fm() else 0) if oI(i) == oI(j) else 0
@table(3)
def fS(A: Nat) -> Real:
    return show(sum(sum(fD(A, i, j) ** 2 / (4 * fE()) for j in range(nOb())) for i in range(nOb())))
@table(3, 3)
def fU(A: Nat, B: Nat) -> Real:
    return tT(A, B) + fT(A, B) + (fS(A) if A == B else 0)
assert 0 < fE() and 3 <= fm() and fm() <= nOb()
assert psd(nOb(), lambda i, j: fR(i, j))

def sN() -> Nat: ...
def sx(i0: Nat, i1: Nat) -> Nat: ...
def sa(i0: Nat) -> Real: ...
def sw(i0: Nat, i1: Nat) -> Real: ...
def sr(i0: Nat, i1: Nat) -> Nat: ...
def sm(i0: Nat, i1: Nat) -> Nat: ...
def sc(i0: Nat) -> Real: ...
sT = sN() + 144
@table(sT)
def sb(s: Nat) -> Real:
    return pos(sa(s)) / 1000000000000
def sD(p: Nat, x: Nat, h: Nat) -> Nat:
    d = (x - p) + (p - (x + 2 * h))
    return d * d
def sQ(s: Nat, x: Nat, y: Nat, z: Nat, h: Nat) -> Nat:
    return sD(sx(s, 0), x, h) + sD(sx(s, 1), y, h) + sD(sx(s, 2), z, h)
def sd(s: Nat, k: Nat, x: Nat) -> Real:
    return real(x) - real(sx(s, k))
def sE(b: Real, w: Real, h: Real, x: Real, y: Real, z: Real) -> Real:
    m = 2 * b * h * (abs(x) + abs(y) + abs(z))
    return exp(m) - m if 0 < w else 1 - 3 * b * h ** 2
def sY(j: Nat, s: Nat) -> Real:
    return max(sw(j, s), 0) * exp(-sb(s) * real(sr(j, s)))
@table(2)
def sC(j: Nat) -> Real:
    return sc(j) - sum(sY(j, s) for s in range(sT))
def se(j: Nat, s: Nat, x: Nat, y: Nat, z: Nat, h: Nat) -> Real:
    return 0 if sr(j, s) <= sQ(s, x, y, z, h) else sw(j, s) * exp(-sb(s) * (sd(s, 0, x + h) ** 2 + sd(s, 1, y + h) ** 2 + sd(s, 2, z + h) ** 2))
def sP(s: Nat, j: Nat, x: Nat, y: Nat, z: Nat, h: Nat) -> Nat:
    return 0 if s == 0 else sP(s - 1, j, x, y, z, h) if sr(j, s - 1) <= sQ(s - 1, x, y, z, h) else s
def sA(k: Nat, s: Nat, j: Nat, x: Nat, y: Nat, z: Nat, h: Nat, v: Real, a: Real, b: Real, c: Real) -> Real:
    t = s - 1
    p = sd(t, 0, x + h)
    q = sd(t, 1, y + h)
    r = sd(t, 2, z + h)
    e = 0 if sr(j, t) <= sQ(t, x, y, z, h) else sw(j, t) * exp(-sb(t) * (p * p + q * q + r * r))
    g = e * sb(t)
    return v if k == 0 else v + 2 * real(h) * (abs(a) + abs(b) + abs(c)) if s == 0 else sA(k - 1, sP(t, j, x, y, z, h), j, x, y, z, h, v + e * sE(sb(t), sw(j, t), real(h), p, q, r), a + g * p, b + g * q, c + g * r)
def sL(j: Nat, x: Nat, y: Nat, z: Nat, h: Nat) -> Real:
    return sA(sT + 1, sP(sT, j, x, y, z, h), j, x, y, z, h, 0, 0, 0, 0)
def sB(j: Nat, x: Nat, y: Nat, z: Nat, h: Nat) -> Nat:
    return sum(1 if sr(j, s) < h * h // 100 and sQ(s, x, y, z, h) < sr(j, s) else 0 for s in range(sT))
def sO(n: Nat, j: Nat, x: Nat, y: Nat, z: Nat) -> Nat:
    return 1 if n == 0 else 0 if sB(j, x, y, z, 2 ** n) == 0 and sL(j, x, y, z, 2 ** n) < sC(j) else sum(sum(sum(sO(n - 1, j, x + a * 2 ** n, y + b * 2 ** n, z + c * 2 ** n) for c in range(2)) for b in range(2)) for a in range(2))
assert all(all(all(sr(j, s) <= sx(s, k) ** 2 and sr(j, s) <= (1073741824 - sx(s, k)) ** 2 and sx(s, k) <= 1073741824 for k in range(3)) for j in range(2)) for s in range(sT))
assert all(all(sm(k, s) < sT and sm(k, sm(k, s)) == s and sa(sm(k, s)) == sa(s) and all(sw(j, sm(k, s)) == sw(j, s) for j in range(2)) and real(sx(sm(k, s), k)) == 1073741824 - real(sx(s, k)) and sx(sm(k, s), 1 - k) == sx(s, 1 - k) and sx(sm(k, s), 2) == sx(s, 2) for s in range(sT)) for k in range(2))
assert all(3 < i or sO(28, i % 2, 536870912, 536870912, i // 2 * 536870912) == 0 for i in range(8))
assert all(0 <= sC(j) for j in range(2))

def qid() -> Nat: ...
def qn() -> Nat: ...
def qS() -> Nat: ...
def qr(i0: Nat) -> Nat: ...
def qc(i0: Nat, i1: Nat) -> Real: ...
def qt() -> Real: ...
@table(sT, 3)
def qP(s: Nat, k: Nat) -> Real:
    return (real(sx(s, k)) - 536870912) / 1000000
@table(sT)
def qa(s: Nat) -> Real:
    return pos(sa(s))
def qW(s: Nat) -> Real:
    return sw(0, s) * qa(s) * sqrt(qa(s) / pi) ** 3
def qX(c: Nat, e: Nat, s: Nat, k: Nat) -> Real:
    return qP(c, k) - zP(e, s, k)
def qQ(c: Nat, e: Nat, s: Nat) -> Real:
    return qX(c, e, s, 0) ** 2 + qX(c, e, s, 1) ** 2 + qX(c, e, s, 2) ** 2
def qA(c: Nat, e: Nat, s: Nat) -> Real:
    return qa(c) * zp(e, s) / (qa(c) + zp(e, s))
def qT(c: Nat, e: Nat, s: Nat) -> Real:
    return kT(12, sdg(s), qA(c, e, s) * qQ(c, e, s))
def qT_n(r_: Nat) -> Nat:
    return qS()
@table(sN() + 1)
def qT_o(r_: Nat) -> Nat:
    return 0 if r_ == 0 else qT_o(r_ - 1) + qT_n(r_ - 1)
qT_r = sN()
qT_z = qT_o(qT_r)
def qT_w(s_: Nat, x_: Nat, r_: Nat) -> Nat:
    return r_ if s_ == 0 else qT_w(s_ // 2, x_, r_ + s_ if qT_o(min(r_ + s_, qT_r)) <= x_ else r_)
@table(qT_z)
def qT_k(x_: Nat) -> Nat:
    r_ = qT_w(4194304, x_, 0)
    j_ = x_ - qT_o(r_)
    return 1 * (r_) + 65536 * (qid()) + 16777216 * (j_)
@table(qT_z)
def qT_t(x_: Nat) -> Real:
    k_ = qT_k(x_)
    return qT(k_ // 1 % 65536, k_ // 65536 % 256, k_ // 16777216 % 256)
def qT_x(c: Nat, e: Nat, s: Nat) -> Nat:
    return min(qT_o(min(c, qT_r)) + (s), qT_z - 1)
def qT_c(c: Nat, e: Nat, s: Nat) -> Real:
    x_ = qT_x(c, e, s)
    k_ = qT_k(x_)
    return qT_t(x_) if k_ // 1 % 65536 == c and k_ // 65536 % 256 == e and k_ // 16777216 % 256 == s else qT(c, e, s)
def qF(c: Nat, e: Nat, s: Nat, n: Nat) -> Real:
    return sqrt(pi / (qa(c) + zp(e, s))) ** 3 * kF(12, qA(c, e, s), qQ(c, e, s), n, sdg(s), qT_c(c, e, s))
def qF_n(r_: Nat) -> Nat:
    return sdg(r_ % qS()) + 1
@table(sN() * qS() + 1)
def qF_o(r_: Nat) -> Nat:
    return 0 if r_ == 0 else qF_o(r_ - 1) + qF_n(r_ - 1)
qF_r = sN() * qS()
qF_z = qF_o(qF_r)
def qF_w(s_: Nat, x_: Nat, r_: Nat) -> Nat:
    return r_ if s_ == 0 else qF_w(s_ // 2, x_, r_ + s_ if qF_o(min(r_ + s_, qF_r)) <= x_ else r_)
@table(qF_z)
def qF_k(x_: Nat) -> Nat:
    r_ = qF_w(4194304, x_, 0)
    j_ = x_ - qF_o(r_)
    return 1 * (r_ // qS()) + 65536 * (qid()) + 16777216 * (r_ % qS()) + 4294967296 * (j_)
@table(qF_z)
def qF_t(x_: Nat) -> Real:
    k_ = qF_k(x_)
    return qF(k_ // 1 % 65536, k_ // 65536 % 256, k_ // 16777216 % 256, k_ // 4294967296 % 64)
def qF_x(c: Nat, e: Nat, s: Nat, n: Nat) -> Nat:
    return min(qF_o(min(c * qS() + s, qF_r)) + (n), qF_z - 1)
def qF_c(c: Nat, e: Nat, s: Nat, n: Nat) -> Real:
    x_ = qF_x(c, e, s, n)
    k_ = qF_k(x_)
    return qF_t(x_) if k_ // 1 % 65536 == c and k_ // 65536 % 256 == e and k_ // 16777216 % 256 == s and k_ // 4294967296 % 64 == n else qF(c, e, s, n)
def qR(c: Nat, e: Nat, s: Nat, t0: Nat, t1: Nat, t2: Nat) -> Real:
    x0 = qX(c, e, s, 0)
    x1 = qX(c, e, s, 1)
    x2 = qX(c, e, s, 2)
    return sgn(t0 + t1 + t2, sum(0 if gz(1, t0, i0, x0) == 1 else gm(t0, i0, x0, sum(0 if gz(1, t1, i1, x1) == 1 else gm(t1, i1, x1, sum(0 if gz(1, t2, i2, x2) == 1 else gm(t2, i2, x2, qF_c(c, e, s, i0 + i1 + i2)) for i2 in range(t2 + 1))) for i1 in range(t1 + 1))) for i0 in range(t0 + 1)))
def qI_i(c: Nat, e: Nat, n: Nat, y: Nat) -> Real:
    s = tsh(n, y)
    i0 = tpw(n, y, 0)
    i1 = tpw(n, y, 1)
    i2 = tpw(n, y, 2)
    return sum(0 if zz(e, s, 0, i0, t0) == 1 else zE_c(e, s, 0, i0, t0) * sum(0 if zz(e, s, 1, i1, t1) == 1 else zE_c(e, s, 1, i1, t1) * sum(0 if zz(e, s, 2, i2, t2) == 1 else zE_c(e, s, 2, i2, t2) * qR(c, e, s, t0, t1, t2) for t2 in range(i2 + 1)) for t1 in range(i1 + 1)) for t0 in range(i0 + 1))
def qI(c: Nat, m: Nat, n: Nat) -> Real:
    return sum(eco(m, x) * sum(tco(n, y) * qI_i(c, 16 * m + x, n, y) for y in range(tn(n))) for x in range(ecn(m)))
@table(sN(), 4, nPm())
def qJ(s: Nat, r: Nat, a: Nat) -> Real:
    return qI(s, 3, aL(r, a)) if a < nP(r) else 0
@table(qn(), nPm())
def qC(l: Nat, a: Nat) -> Real:
    return sum(qc(l, i) * oE(i, a) if oI(i) == qr(l) else 0 for i in range(nOb()))
@table(sN(), qn())
def qB(s: Nat, l: Nat) -> Real:
    return sum(qC(l, a) * qJ(s, qr(l), a) for a in range(nP(qr(l))))
@table(qn(), nPm())
def qZ(l: Nat, a: Nat) -> Real:
    return sum(qC(l, b) * dS(3, aL(qr(l), a), 3, aL(qr(l), b)) for b in range(nP(qr(l)))) if a < nP(qr(l)) else 0
def qE(l: Nat, k: Nat) -> Real:
    return sum(qC(l, a) * qZ(k, a) for a in range(nP(qr(k)))) if qr(l) == qr(k) else 0
def qD(s: Nat, t: Nat) -> Real:
    p = qa(s) * qa(t) / (qa(s) + qa(t))
    r = (qP(s, 0) - qP(t, 0)) ** 2 + (qP(s, 1) - qP(t, 1)) ** 2 + (qP(s, 2) - qP(t, 2)) ** 2
    return sqrt(pi / (qa(s) + qa(t))) ** 3 * kF(12, p, r, 0, 0, kT(12, 0, p * r))
def qM(s: Nat, t: Nat) -> Real:
    return (2 * pi * qt() / qW(s) if s == t else 0) - qD(s, t) + 0.99999 * sum(qB(s, l) * qB(t, l) for l in range(qn()))
def qN(a: Nat, k: Nat) -> Nat:
    return 536870912 if k == 0 else (534967912 if a == 3 else 538773912 if a == 4 else 536870912) if k == 1 else 533505912 if a == 0 else 537001912 if a == 1 else 539825912 if a == 2 else 541733912 if a == 5 else 532247912
assert all(0 < sw(0, s) and sw(1, s) == -(sw(0, s) * qa(s)) for s in range(sN()))
assert all(kn(15 + a) == 24 and all(sw(0, sN() + (24 * a + g)) == 0 and sw(1, sN() + (24 * a + g)) == kc(15 + a, g) and qa(sN() + (24 * a + g)) == abs(ke(15 + a, g)) and all(sx(sN() + (24 * a + g), k) == qN(a, k) for k in range(3)) for g in range(24)) for a in range(6))
assert 0 < qt() and all(qr(l) < 4 for l in range(qn()))
assert sc(0) + qt() + 8 * sum(sH(a) for a in range(6)) <= (1 - 0.32 - 0.05) / (1 + 0.12) and sc(1) + sum(sK(a) for a in range(6)) <= 2.04 / (1 + 0.12)
assert psd(qn(), lambda l, k: (1.00001 if l == k else 0) - qE(l, k))
assert psd(sN(), lambda s, t: 2 * qM(s, t) if t < s else qM(s, t) if s == t else 0)

def mQ(i: Nat, j: Nat, k: Nat, l: Nat) -> Real:
    return sum(fB(A, i, j) - sum(fU(B, A) if i == B and j == B else 0 for B in range(3)) if k == A and l == A else 0 for A in range(3))
def mH(i: Nat, j: Nat, k: Nat, l: Nat) -> Real:
    return (mQ(i, j, k, l) if l < 3 else 0) - mG(i, j, k, l)
def mJ(i: Nat, j: Nat, k: Nat, l: Nat) -> Real:
    return mH(i, j, k, l) + (0 if k == l else mH(i, j, l, k))
def mR(r: Nat, q: Nat, p: Nat) -> Real:
    i = jI(r, p)
    j = jJ(r, p)
    k = jI(r, q)
    l = jJ(r, q)
    return mJ(i, j, k, l) + (0 if i == j else mJ(j, i, k, l))
assert fm() == jm() and mM() == jm()
assert psd(jm(), lambda i, j: fA(i, j) - mB(i, j) if oI(i) == oI(j) else 0)
assert all(psd(jN(r), lambda q, p: jW(r, q, p) + mR(r, q, p)) for r in range(4))
mL = rE0 - (19 * (2.04 + tD()) + 1026 * fE()) - mA

def unH() -> Nat: ...
def unD() -> Nat: ...
def uhid(i0: Nat, i1: Nat) -> Nat: ...
def uhs(i0: Nat, i1: Nat) -> Nat: ...
def udid(i0: Nat, i1: Nat) -> Nat: ...
def uds(i0: Nat, i1: Nat) -> Nat: ...
def uwh(i0: Nat, i1: Nat, i2: Nat) -> Nat: ...
def uX(a: Nat, b: Nat, c: Nat, d: Nat, k: Nat) -> Real:
    return pP(a, b, k) - pP(c, d, k)
def uQ(a: Nat, b: Nat, c: Nat, d: Nat) -> Real:
    return uX(a, b, c, d, 0) ** 2 + uX(a, b, c, d, 1) ** 2 + uX(a, b, c, d, 2) ** 2
def uA(a: Nat, b: Nat, c: Nat, d: Nat) -> Real:
    return pp(a, b) * pp(c, d) / (pp(a, b) + pp(c, d))
def uL(a: Nat, b: Nat, c: Nat, d: Nat) -> Nat:
    return uhs(uhid(a, b), 2) + uhs(uhid(c, d), 2)
def uO(a: Nat, b: Nat, c: Nat, d: Nat) -> Nat:
    return max(uhs(uhid(a, b), 3), uhs(uhid(c, d), 3))
def uRow(a: Nat, b: Nat, c: Nat, d: Nat) -> Nat:
    return tri(uhid(a, b)) + uhid(c, d)
def uT(a: Nat, b: Nat, c: Nat, d: Nat) -> Real:
    return kT(12, uL(a, b, c, d), uA(a, b, c, d) * uQ(a, b, c, d))
def uT_n(r_: Nat) -> Nat:
    return 1
@table(tri(unH()) + 1)
def uT_o(r_: Nat) -> Nat:
    return 0 if r_ == 0 else uT_o(r_ - 1) + uT_n(r_ - 1)
uT_r = tri(unH())
uT_z = uT_o(uT_r)
def uT_w(s_: Nat, x_: Nat, r_: Nat) -> Nat:
    return r_ if s_ == 0 else uT_w(s_ // 2, x_, r_ + s_ if uT_o(min(r_ + s_, uT_r)) <= x_ else r_)
@table(uT_z)
def uT_k(x_: Nat) -> Nat:
    r_ = uT_w(4194304, x_, 0)
    j_ = x_ - uT_o(r_)
    h = trr(r_)
    g = r_ - tri(h)
    a = uhs(h, 0)
    b = uhs(h, 1)
    c = uhs(g, 0)
    d = uhs(g, 1)
    return 1 * (a) + 256 * (b) + 65536 * (c) + 16777216 * (d)
@table(uT_z)
def uT_t(x_: Nat) -> Real:
    k_ = uT_k(x_)
    return uT(k_ // 1 % 256, k_ // 256 % 256, k_ // 65536 % 256, k_ // 16777216 % 256)
def uT_x(a: Nat, b: Nat, c: Nat, d: Nat) -> Nat:
    return min(uT_o(min(uRow(a, b, c, d), uT_r)) + (0), uT_z - 1)
def uT_c(a: Nat, b: Nat, c: Nat, d: Nat) -> Real:
    x_ = uT_x(a, b, c, d)
    k_ = uT_k(x_)
    return uT_t(x_) if k_ // 1 % 256 == a and k_ // 256 % 256 == b and k_ // 65536 % 256 == c and k_ // 16777216 % 256 == d else uT(a, b, c, d)
def uF(a: Nat, b: Nat, c: Nat, d: Nat, n: Nat) -> Real:
    return sqrt(pi / (pp(a, b) + pp(c, d))) ** 3 * kF(12, uA(a, b, c, d), uQ(a, b, c, d), n, uL(a, b, c, d), uT_c(a, b, c, d))
def uF_n(r_: Nat) -> Nat:
    h = trr(r_)
    g = r_ - tri(h)
    a = uhs(h, 0)
    b = uhs(h, 1)
    c = uhs(g, 0)
    d = uhs(g, 1)
    return uL(a, b, c, d) + 1
@table(tri(unH()) + 1)
def uF_o(r_: Nat) -> Nat:
    return 0 if r_ == 0 else uF_o(r_ - 1) + uF_n(r_ - 1)
uF_r = tri(unH())
uF_z = uF_o(uF_r)
def uF_w(s_: Nat, x_: Nat, r_: Nat) -> Nat:
    return r_ if s_ == 0 else uF_w(s_ // 2, x_, r_ + s_ if uF_o(min(r_ + s_, uF_r)) <= x_ else r_)
@table(uF_z)
def uF_k(x_: Nat) -> Nat:
    r_ = uF_w(4194304, x_, 0)
    j_ = x_ - uF_o(r_)
    h = trr(r_)
    g = r_ - tri(h)
    a = uhs(h, 0)
    b = uhs(h, 1)
    c = uhs(g, 0)
    d = uhs(g, 1)
    return 1 * (a) + 256 * (b) + 65536 * (c) + 16777216 * (d) + 4294967296 * (j_)
@table(uF_z)
def uF_t(x_: Nat) -> Real:
    k_ = uF_k(x_)
    return uF(k_ // 1 % 256, k_ // 256 % 256, k_ // 65536 % 256, k_ // 16777216 % 256, k_ // 4294967296 % 64)
def uF_x(a: Nat, b: Nat, c: Nat, d: Nat, n: Nat) -> Nat:
    return min(uF_o(min(uRow(a, b, c, d), uF_r)) + (n), uF_z - 1)
def uF_c(a: Nat, b: Nat, c: Nat, d: Nat, n: Nat) -> Real:
    x_ = uF_x(a, b, c, d, n)
    k_ = uF_k(x_)
    return uF_t(x_) if k_ // 1 % 256 == a and k_ // 256 % 256 == b and k_ // 65536 % 256 == c and k_ // 16777216 % 256 == d and k_ // 4294967296 % 64 == n else uF(a, b, c, d, n)
def uR(a: Nat, b: Nat, c: Nat, d: Nat, t0: Nat, t1: Nat, t2: Nat) -> Real:
    o = uO(a, b, c, d)
    x0 = uX(a, b, c, d, 0)
    x1 = uX(a, b, c, d, 1)
    x2 = uX(a, b, c, d, 2)
    return sum(0 if gz(0, t0, i0, x0) == 1 else gm(t0, i0, x0, sum(0 if gz(o, t1, i1, x1) == 1 else gm(t1, i1, x1, sum(0 if gz(1, t2, i2, x2) == 1 else gm(t2, i2, x2, uF_c(a, b, c, d, i0 + i1 + i2)) for i2 in range(t2 + 1))) for i1 in range(t1 + 1))) for i0 in range(t0 + 1))
def uR_n(r_: Nat) -> Nat:
    h = trr(r_)
    g = r_ - tri(h)
    a = uhs(h, 0)
    b = uhs(h, 1)
    c = uhs(g, 0)
    d = uhs(g, 1)
    return keyN(uO(a, b, c, d), uL(a, b, c, d))
@table(tri(unH()) + 1)
def uR_o(r_: Nat) -> Nat:
    return 0 if r_ == 0 else uR_o(r_ - 1) + uR_n(r_ - 1)
uR_r = tri(unH())
uR_z = uR_o(uR_r)
def uR_w(s_: Nat, x_: Nat, r_: Nat) -> Nat:
    return r_ if s_ == 0 else uR_w(s_ // 2, x_, r_ + s_ if uR_o(min(r_ + s_, uR_r)) <= x_ else r_)
@table(uR_z)
def uR_k(x_: Nat) -> Nat:
    r_ = uR_w(4194304, x_, 0)
    j_ = x_ - uR_o(r_)
    h = trr(r_)
    g = r_ - tri(h)
    a = uhs(h, 0)
    b = uhs(h, 1)
    c = uhs(g, 0)
    d = uhs(g, 1)
    o = uO(a, b, c, d)
    return 1 * (a) + 256 * (b) + 65536 * (c) + 16777216 * (d) + 4294967296 * (keyT(o, j_, 0)) + 137438953472 * (keyT(o, j_, 1)) + 4398046511104 * (keyT(o, j_, 2))
@table(uR_z)
def uR_t(x_: Nat) -> Real:
    k_ = uR_k(x_)
    return uR(k_ // 1 % 256, k_ // 256 % 256, k_ // 65536 % 256, k_ // 16777216 % 256, k_ // 4294967296 % 32, k_ // 137438953472 % 32, k_ // 4398046511104 % 32)
def uR_x(a: Nat, b: Nat, c: Nat, d: Nat, t: Nat, u: Nat, v: Nat) -> Nat:
    return min(uR_o(min(uRow(a, b, c, d), uR_r)) + (keyI(uO(a, b, c, d), t, u, v)), uR_z - 1)
def uR_c(a: Nat, b: Nat, c: Nat, d: Nat, t: Nat, u: Nat, v: Nat) -> Real:
    x_ = uR_x(a, b, c, d, t, u, v)
    k_ = uR_k(x_)
    return uR_t(x_) if k_ // 1 % 256 == a and k_ // 256 % 256 == b and k_ // 65536 % 256 == c and k_ // 16777216 % 256 == d and k_ // 4294967296 % 32 == t and k_ // 137438953472 % 32 == u and k_ // 4398046511104 % 32 == v else uR(a, b, c, d, t, u, v)
def uJ(a: Nat, b: Nat, t: Nat, u: Nat, v: Nat, c: Nat, d: Nat, x: Nat, y: Nat, z: Nat) -> Real:
    return sgn(x + y + z, uR_c(a, b, c, d, t + x, u + y, v + z)) if uhid(c, d) <= uhid(a, b) else sgn(t + u + v, uR_c(c, d, a, b, x + t, y + u, z + v))
def uW_i(a: Nat, b: Nat, t: Nat, u: Nat, v: Nat, m: Nat, x: Nat, n: Nat, y: Nat) -> Real:
    s = tsh(m, x)
    r = tsh(n, y)
    i0 = tpw(m, x, 0)
    j0 = tpw(n, y, 0)
    i1 = tpw(m, x, 1)
    j1 = tpw(n, y, 1)
    i2 = tpw(m, x, 2)
    j2 = tpw(n, y, 2)
    return sum(0 if pz(s, r, 0, i0 + j0 + t0) == 1 else pE_c(s, r, 0, i0, j0, t0) * sum(0 if pz(s, r, 1, i1 + j1 + t1) == 1 else pE_c(s, r, 1, i1, j1, t1) * sum(0 if pz(s, r, 2, i2 + j2 + t2) == 1 else pE_c(s, r, 2, i2, j2, t2) * uJ(a, b, t, u, v, max(s, r), min(s, r), t0, t1, t2) for t2 in range(i2 + j2 + 1)) for t1 in range(i1 + j1 + 1)) for t0 in range(i0 + j0 + 1))
def uW(a: Nat, b: Nat, t: Nat, u: Nat, v: Nat, m: Nat, n: Nat) -> Real:
    return sum(tco(m, x) * sum(tco(n, y) * uW_i(a, b, t, u, v, m, x, n, y) for y in range(tn(n))) for x in range(tn(m)))
def uW_n(r_: Nat) -> Nat:
    return uds(r_, 3)
@table(unD() + 1)
def uW_o(r_: Nat) -> Nat:
    return 0 if r_ == 0 else uW_o(r_ - 1) + uW_n(r_ - 1)
uW_r = unD()
uW_z = uW_o(uW_r)
def uW_w(s_: Nat, x_: Nat, r_: Nat) -> Nat:
    return r_ if s_ == 0 else uW_w(s_ // 2, x_, r_ + s_ if uW_o(min(r_ + s_, uW_r)) <= x_ else r_)
@table(uW_z)
def uW_k(x_: Nat) -> Nat:
    r_ = uW_w(4194304, x_, 0)
    j_ = x_ - uW_o(r_)
    r = uds(r_, 2)
    return 1 * (uwh(r, j_, 0)) + 256 * (uwh(r, j_, 1)) + 65536 * (uwh(r, j_, 2)) + 2097152 * (uwh(r, j_, 3)) + 67108864 * (uwh(r, j_, 4)) + 2147483648 * (uds(r_, 0)) + 8796093022208 * (uds(r_, 1))
@table(uW_z)
def uW_t(x_: Nat) -> Real:
    k_ = uW_k(x_)
    return uW(k_ // 1 % 256, k_ // 256 % 256, k_ // 65536 % 32, k_ // 2097152 % 32, k_ // 67108864 % 32, k_ // 2147483648 % 4096, k_ // 8796093022208 % 4096)
def uW_x(a: Nat, b: Nat, t: Nat, u: Nat, v: Nat, m: Nat, n: Nat) -> Nat:
    d = udid(m, n)
    r = uds(d, 2)
    h = uhid(a, b)
    return min(uW_o(min( d, uW_r)) + (uhs(h, 4 + r) + keyI(uhs(h, 3), t, u, v)), uW_z - 1)
def uW_c(a: Nat, b: Nat, t: Nat, u: Nat, v: Nat, m: Nat, n: Nat) -> Real:
    x_ = uW_x(a, b, t, u, v, m, n)
    k_ = uW_k(x_)
    return uW_t(x_) if k_ // 1 % 256 == a and k_ // 256 % 256 == b and k_ // 65536 % 32 == t and k_ // 2097152 % 32 == u and k_ // 67108864 % 32 == v and k_ // 2147483648 % 4096 == m and k_ // 8796093022208 % 4096 == n else uW(a, b, t, u, v, m, n)
def uI_i(c: Nat, d: Nat, m: Nat, x: Nat, n: Nat, y: Nat) -> Real:
    s = tsh(m, x)
    r = tsh(n, y)
    i0 = tpw(m, x, 0)
    j0 = tpw(n, y, 0)
    i1 = tpw(m, x, 1)
    j1 = tpw(n, y, 1)
    i2 = tpw(m, x, 2)
    j2 = tpw(n, y, 2)
    return sum(0 if pz(s, r, 0, i0 + j0 + t0) == 1 else pE_c(s, r, 0, i0, j0, t0) * sum(0 if pz(s, r, 1, i1 + j1 + t1) == 1 else pE_c(s, r, 1, i1, j1, t1) * sum(0 if pz(s, r, 2, i2 + j2 + t2) == 1 else pE_c(s, r, 2, i2, j2, t2) * uW_c(max(s, r), min(s, r), t0, t1, t2, c, d) for t2 in range(i2 + j2 + 1)) for t1 in range(i1 + j1 + 1)) for t0 in range(i0 + j0 + 1))
def uI(c: Nat, d: Nat, m: Nat, n: Nat) -> Real:
    return sum(tco(m, x) * sum(tco(n, y) * uI_i(c, d, m, x, n, y) for y in range(tn(n))) for x in range(tn(m)))
def uI_n(r_: Nat) -> Nat:
    return uds(r_, 4) + 1
@table(unD() + 1)
def uI_o(r_: Nat) -> Nat:
    return 0 if r_ == 0 else uI_o(r_ - 1) + uI_n(r_ - 1)
uI_r = unD()
uI_z = uI_o(uI_r)
def uI_w(s_: Nat, x_: Nat, r_: Nat) -> Nat:
    return r_ if s_ == 0 else uI_w(s_ // 2, x_, r_ + s_ if uI_o(min(r_ + s_, uI_r)) <= x_ else r_)
@table(uI_z)
def uI_k(x_: Nat) -> Nat:
    r_ = uI_w(4194304, x_, 0)
    j_ = x_ - uI_o(r_)
    r = r_ - uds(r_, 4) + j_
    return 1 * (uds(r_, 0)) + 4096 * (uds(r_, 1)) + 16777216 * (uds(r, 0)) + 68719476736 * (uds(r, 1))
@table(uI_z)
def uI_t(x_: Nat) -> Real:
    k_ = uI_k(x_)
    return uI(k_ // 1 % 4096, k_ // 4096 % 4096, k_ // 16777216 % 4096, k_ // 68719476736 % 4096)
def uI_x(c: Nat, d: Nat, m: Nat, n: Nat) -> Nat:
    return min(uI_o(min(udid(c, d), uI_r)) + (uds(udid(m, n), 4)), uI_z - 1)
def uI_c(c: Nat, d: Nat, m: Nat, n: Nat) -> Real:
    x_ = uI_x(c, d, m, n)
    k_ = uI_k(x_)
    return uI_t(x_) if k_ // 1 % 4096 == c and k_ // 4096 % 4096 == d and k_ // 16777216 % 4096 == m and k_ // 68719476736 % 4096 == n else uI(c, d, m, n)
def uI_h(x_: Nat, c: Nat, d: Nat, m: Nat, n: Nat) -> Real:
    k_ = uI_k(x_)
    return uI_t(x_) if k_ // 1 % 4096 == c and k_ // 4096 % 4096 == d and k_ // 16777216 % 4096 == m and k_ // 68719476736 % 4096 == n else uI(c, d, m, n)
def uS(c: Nat, d: Nat, m: Nat, n: Nat) -> Real:
    return uI_c(c, d, m, n) if udid(m, n) <= udid(c, d) else uI_c(m, n, c, d)
def unQ() -> Nat: ...
def upid(i0: Nat, i1: Nat) -> Nat: ...
def ups(i0: Nat, i1: Nat) -> Nat: ...
def uqi(i0: Nat, i1: Nat) -> Nat: ...
def uqk(i0: Nat, i1: Nat, i2: Nat) -> Nat: ...
def uqr(i0: Nat, i1: Nat) -> Nat: ...
def udp(i0: Nat, i1: Nat) -> Nat: ...
def uQ0(p: Nat, b: Nat, c: Nat, d: Nat, n: Nat, m: Nat) -> Real:
    e = udp(n, m)
    return uI_h(b + tri(p) + e, c, d, max(m, n), min(m, n)) if e <= p else uI_h(b + tri(e) + p, max(m, n), min(m, n), c, d)
def uQ1(c: Nat, d: Nat, i: Nat, n: Nat) -> Real:
    e = udid(c, d)
    p = uds(e, 4)
    b = uI_o(e - p)
    r = oI(i)
    return sum(oC(i, a) * uQ0(p, b, c, d, n, aL(r, a)) for a in range(oN(i)))
def uQ1_n(r_: Nat) -> Nat:
    return uqr(uds(r_, 2), 0)
@table(unD() + 1)
def uQ1_o(r_: Nat) -> Nat:
    return 0 if r_ == 0 else uQ1_o(r_ - 1) + uQ1_n(r_ - 1)
uQ1_r = unD()
uQ1_z = uQ1_o(uQ1_r)
def uQ1_w(s_: Nat, x_: Nat, r_: Nat) -> Nat:
    return r_ if s_ == 0 else uQ1_w(s_ // 2, x_, r_ + s_ if uQ1_o(min(r_ + s_, uQ1_r)) <= x_ else r_)
@table(uQ1_z)
def uQ1_k(x_: Nat) -> Nat:
    r_ = uQ1_w(4194304, x_, 0)
    j_ = x_ - uQ1_o(r_)
    r = uds(r_, 2)
    return 1 * (uds(r_, 0)) + 4096 * (uds(r_, 1)) + 16777216 * (uqk(r, j_, 0)) + 68719476736 * (uqk(r, j_, 1))
@table(uQ1_z)
def uQ1_t(x_: Nat) -> Real:
    k_ = uQ1_k(x_)
    return uQ1(k_ // 1 % 4096, k_ // 4096 % 4096, k_ // 16777216 % 4096, k_ // 68719476736 % 4096)
def uQ1_x(c: Nat, d: Nat, i: Nat, n: Nat) -> Nat:
    return min(uQ1_o(min(udid(c, d), uQ1_r)) + (uqi(i, n)), uQ1_z - 1)
def uQ1_c(c: Nat, d: Nat, i: Nat, n: Nat) -> Real:
    x_ = uQ1_x(c, d, i, n)
    k_ = uQ1_k(x_)
    return uQ1_t(x_) if k_ // 1 % 4096 == c and k_ // 4096 % 4096 == d and k_ // 16777216 % 4096 == i and k_ // 68719476736 % 4096 == n else uQ1(c, d, i, n)
def uQ1_h(x_: Nat, c: Nat, d: Nat, i: Nat, n: Nat) -> Real:
    k_ = uQ1_k(x_)
    return uQ1_t(x_) if k_ // 1 % 4096 == c and k_ // 4096 % 4096 == d and k_ // 16777216 % 4096 == i and k_ // 68719476736 % 4096 == n else uQ1(c, d, i, n)
def uQ2(i: Nat, j: Nat, c: Nat, d: Nat) -> Real:
    b = uQ1_o(udid(c, d))
    r = oI(j)
    return sum(oC(j, a) * uQ1_h(b + uqi(i, aL(r, a)), c, d, i, aL(r, a)) for a in range(oN(j)))
def uQ2_n(r_: Nat) -> Nat:
    return uqr(uds(r_, 2), 2)
@table(unD() + 1)
def uQ2_o(r_: Nat) -> Nat:
    return 0 if r_ == 0 else uQ2_o(r_ - 1) + uQ2_n(r_ - 1)
uQ2_r = unD()
uQ2_z = uQ2_o(uQ2_r)
def uQ2_w(s_: Nat, x_: Nat, r_: Nat) -> Nat:
    return r_ if s_ == 0 else uQ2_w(s_ // 2, x_, r_ + s_ if uQ2_o(min(r_ + s_, uQ2_r)) <= x_ else r_)
@table(uQ2_z)
def uQ2_k(x_: Nat) -> Nat:
    r_ = uQ2_w(4194304, x_, 0)
    j_ = x_ - uQ2_o(r_)
    r = uqr(uds(r_, 2), 1) + j_
    return 1 * (ups(r, 0)) + 4096 * (ups(r, 1)) + 16777216 * (uds(r_, 0)) + 68719476736 * (uds(r_, 1))
@table(uQ2_z)
def uQ2_t(x_: Nat) -> Real:
    k_ = uQ2_k(x_)
    return uQ2(k_ // 1 % 4096, k_ // 4096 % 4096, k_ // 16777216 % 4096, k_ // 68719476736 % 4096)
def uQ2_x(i: Nat, j: Nat, c: Nat, d: Nat) -> Nat:
    return min(uQ2_o(min(udid(c, d), uQ2_r)) + (ups(upid(i, j), 3)), uQ2_z - 1)
def uQ2_c(i: Nat, j: Nat, c: Nat, d: Nat) -> Real:
    x_ = uQ2_x(i, j, c, d)
    k_ = uQ2_k(x_)
    return uQ2_t(x_) if k_ // 1 % 4096 == i and k_ // 4096 % 4096 == j and k_ // 16777216 % 4096 == c and k_ // 68719476736 % 4096 == d else uQ2(i, j, c, d)
def uQ2_h(x_: Nat, i: Nat, j: Nat, c: Nat, d: Nat) -> Real:
    k_ = uQ2_k(x_)
    return uQ2_t(x_) if k_ // 1 % 4096 == i and k_ // 4096 % 4096 == j and k_ // 16777216 % 4096 == c and k_ // 68719476736 % 4096 == d else uQ2(i, j, c, d)
def uQ5(b: Nat, w: Nat, i: Nat, j: Nat, n: Nat, m: Nat) -> Real:
    return uQ2_h(b + w * udp(n, m), i, j, max(m, n), min(m, n))
def uQ3(i: Nat, j: Nat, k: Nat, n: Nat) -> Real:
    e = upid(i, j)
    s = ups(e, 2)
    b = uQ2_o(uqr(s, 1)) + ups(e, 3)
    w = uqr(s, 2)
    r = oI(k)
    return sum(oC(k, a) * uQ5(b, w, i, j, n, aL(r, a)) for a in range(oN(k)))
def uQ3_n(r_: Nat) -> Nat:
    return ups(r_, 4)
@table(unQ() + 1)
def uQ3_o(r_: Nat) -> Nat:
    return 0 if r_ == 0 else uQ3_o(r_ - 1) + uQ3_n(r_ - 1)
uQ3_r = unQ()
uQ3_z = uQ3_o(uQ3_r)
def uQ3_w(s_: Nat, x_: Nat, r_: Nat) -> Nat:
    return r_ if s_ == 0 else uQ3_w(s_ // 2, x_, r_ + s_ if uQ3_o(min(r_ + s_, uQ3_r)) <= x_ else r_)
@table(uQ3_z)
def uQ3_k(x_: Nat) -> Nat:
    r_ = uQ3_w(4194304, x_, 0)
    j_ = x_ - uQ3_o(r_)
    r = ups(r_, 2)
    return 1 * (ups(r_, 0)) + 4096 * (ups(r_, 1)) + 16777216 * (uqk(r, j_, 0)) + 68719476736 * (uqk(r, j_, 1))
@table(uQ3_z)
def uQ3_t(x_: Nat) -> Real:
    k_ = uQ3_k(x_)
    return uQ3(k_ // 1 % 4096, k_ // 4096 % 4096, k_ // 16777216 % 4096, k_ // 68719476736 % 4096)
def uQ3_x(i: Nat, j: Nat, k: Nat, n: Nat) -> Nat:
    return min(uQ3_o(min(upid(i, j), uQ3_r)) + (uqi(k, n)), uQ3_z - 1)
def uQ3_c(i: Nat, j: Nat, k: Nat, n: Nat) -> Real:
    x_ = uQ3_x(i, j, k, n)
    k_ = uQ3_k(x_)
    return uQ3_t(x_) if k_ // 1 % 4096 == i and k_ // 4096 % 4096 == j and k_ // 16777216 % 4096 == k and k_ // 68719476736 % 4096 == n else uQ3(i, j, k, n)
def uQ3_h(x_: Nat, i: Nat, j: Nat, k: Nat, n: Nat) -> Real:
    k_ = uQ3_k(x_)
    return uQ3_t(x_) if k_ // 1 % 4096 == i and k_ // 4096 % 4096 == j and k_ // 16777216 % 4096 == k and k_ // 68719476736 % 4096 == n else uQ3(i, j, k, n)
def uQ4(i: Nat, j: Nat, k: Nat, l: Nat) -> Real:
    b = uQ3_o(upid(i, j))
    r = oI(l)
    return sum(oC(l, a) * uQ3_h(b + uqi(k, aL(r, a)), i, j, k, aL(r, a)) for a in range(oN(l)))
def uQ4_n(r_: Nat) -> Nat:
    return ups(r_, 3) + 1
@table(unQ() + 1)
def uQ4_o(r_: Nat) -> Nat:
    return 0 if r_ == 0 else uQ4_o(r_ - 1) + uQ4_n(r_ - 1)
uQ4_r = unQ()
uQ4_z = uQ4_o(uQ4_r)
def uQ4_w(s_: Nat, x_: Nat, r_: Nat) -> Nat:
    return r_ if s_ == 0 else uQ4_w(s_ // 2, x_, r_ + s_ if uQ4_o(min(r_ + s_, uQ4_r)) <= x_ else r_)
@table(uQ4_z)
def uQ4_k(x_: Nat) -> Nat:
    r_ = uQ4_w(4194304, x_, 0)
    j_ = x_ - uQ4_o(r_)
    r = r_ - ups(r_, 3) + j_
    return 1 * (ups(r_, 0)) + 4096 * (ups(r_, 1)) + 16777216 * (ups(r, 0)) + 68719476736 * (ups(r, 1))
@table(uQ4_z)
def uQ4_t(x_: Nat) -> Real:
    k_ = uQ4_k(x_)
    return uQ4(k_ // 1 % 4096, k_ // 4096 % 4096, k_ // 16777216 % 4096, k_ // 68719476736 % 4096)
def uQ4_x(i: Nat, j: Nat, k: Nat, l: Nat) -> Nat:
    return min(uQ4_o(min(upid(i, j), uQ4_r)) + (ups(upid(k, l), 3)), uQ4_z - 1)
def uQ4_c(i: Nat, j: Nat, k: Nat, l: Nat) -> Real:
    x_ = uQ4_x(i, j, k, l)
    k_ = uQ4_k(x_)
    return uQ4_t(x_) if k_ // 1 % 4096 == i and k_ // 4096 % 4096 == j and k_ // 16777216 % 4096 == k and k_ // 68719476736 % 4096 == l else uQ4(i, j, k, l)
def uV2(i: Nat, j: Nat, k: Nat, l: Nat) -> Real:
    return uQ4_c(i, j, k, l) if upid(k, l) <= upid(i, j) else uQ4_c(k, l, i, j)
def uV1(i: Nat, j: Nat, k: Nat, l: Nat) -> Real:
    return uV2(i, j, k, l) if oK(l) <= oK(k) else uV2(i, j, l, k)
def uV(i: Nat, j: Nat, k: Nat, l: Nat) -> Real:
    return uV1(i, j, k, l) if oK(j) <= oK(i) else uV1(j, i, k, l)

def cM() -> Nat: ...
def cO() -> Nat: ...
def cA() -> Nat: ...
def cN() -> Nat: ...
def occ(i0: Nat, i1: Nat) -> Nat: ...
def csu(i0: Nat, i1: Nat) -> Nat: ...
def cns(i0: Nat) -> Nat: ...
def cco(i0: Nat) -> Real: ...
def eUp() -> Real: ...
def dlt(a: Nat, b: Nat) -> Nat:
    return 1 if a == b else 0
def cHa(m: Nat, n: Nat) -> Real:
    return aoT(m, n) - sum(nZ(a) * aoV(12, a, m, n) for a in range(6))
def cHa_n(r_: Nat) -> Nat:
    return cM()
@table(cM() + 1)
def cHa_o(r_: Nat) -> Nat:
    return 0 if r_ == 0 else cHa_o(r_ - 1) + cHa_n(r_ - 1)
cHa_r = cM()
cHa_z = cHa_o(cHa_r)
def cHa_w(s_: Nat, x_: Nat, r_: Nat) -> Nat:
    return r_ if s_ == 0 else cHa_w(s_ // 2, x_, r_ + s_ if cHa_o(min(r_ + s_, cHa_r)) <= x_ else r_)
@table(cHa_z)
def cHa_k(x_: Nat) -> Nat:
    r_ = cHa_w(4194304, x_, 0)
    j_ = x_ - cHa_o(r_)
    return 1 * (cA() + r_) + 4096 * (cA() + j_)
@table(cHa_z)
def cHa_t(x_: Nat) -> Real:
    k_ = cHa_k(x_)
    return cHa(k_ // 1 % 4096, k_ // 4096 % 4096)
def cHa_x(m: Nat, n: Nat) -> Nat:
    return min(cHa_o(min(m - cA(), cHa_r)) + (n - cA()), cHa_z - 1)
def cHa_c(m: Nat, n: Nat) -> Real:
    x_ = cHa_x(m, n)
    k_ = cHa_k(x_)
    return cHa_t(x_) if k_ // 1 % 4096 == m and k_ // 4096 % 4096 == n else cHa(m, n)
def cH(i: Nat, k: Nat) -> Real:
    return sum(oC(i, a) * sum(oC(k, b) * cHa_c(oA(i, a), oA(k, b)) for b in range(oN(k))) for a in range(oN(i)))
@table(cM(), cM())
def cG(i: Nat, k: Nat) -> Real:
    return (cH(cO() + i, cO() + k) + ((enuc - eUp()) / 19 if i == k else 0)) / 18
def cW(i: Nat, j: Nat, k: Nat, l: Nat) -> Real:
    return uV(cO() + i, cO() + k, cO() + j, cO() + l) / 2 + (cG(i, k) if j == l else 0)
def cT(I: Nat, J: Nat, i: Nat, j: Nat, k: Nat, l: Nat) -> Real:
    return real(occ(i, I) * (occ(j, I) - dlt(j, i))) * cW(i, j, k, l) if occ(k, I) + dlt(k, k) + dlt(k, l) == occ(k, J) + dlt(k, i) + dlt(k, j) and occ(l, I) + dlt(l, k) + dlt(l, l) == occ(l, J) + dlt(l, i) + dlt(l, j) and sum(1 - dlt(occ(m, I) + dlt(m, k) + dlt(m, l), occ(m, J) + dlt(m, i) + dlt(m, j)) for m in range(cM())) == 0 else 0
def cX(I: Nat, J: Nat, a: Nat) -> Nat:
    return occ(csu(I, a), I) - occ(csu(I, a), J)
def cU(I: Nat, J: Nat, i: Nat, j: Nat) -> Real:
    return sum(sum(cT(I, J, i, j, csu(J, a), csu(J, b)) for b in range(cns(J))) for a in range(cns(J))) if sum(cX(I, J, c) - (dlt(csu(I, c), i) + dlt(csu(I, c), j)) for c in range(cns(I))) == 0 else 0
def cR(I: Nat, J: Nat) -> Real:
    return cco(J) * sum(sum(cU(I, J, csu(I, a), csu(I, b)) for b in range(cns(I))) for a in range(cns(I))) if sum(cX(I, J, c) for c in range(cns(I))) <= 2 else 0
@table(cN())
def cE(I: Nat) -> Real:
    return cco(I) * prod(1 / real(factorial(occ(m, I))) for m in range(cM())) * sum(cR(I, J) for J in range(cN()))
assert all(cO() + i < nO() and oI(cO() + i) // 4 == 1 for i in range(cM()))
assert all(sum(occ(m, I) for m in range(cM())) == 19 and all(csu(I, a) < cM() and all(csu(I, b) != csu(I, a) for b in range(a)) for a in range(cns(I))) and all(occ(m, I) == 0 or not (sum(dlt(csu(I, a), m) for a in range(cns(I))) == 0) for m in range(cM())) for I in range(cN()))
assert show(sum(cE(I) for I in range(cN()))) < 0

assert show(eUp()) < -155.51239
assert -156.71509 < show(mL)
```

The certificate's arrays, by value or by size: shx: 234; sat: 234; nSh = 234; nLo = 150; sdg: 234; sgr: 234; tn: 1911; tsh: 1911 × 7; tpw: 1911 × 7 × 3; tco: 1911 × 7; mi: 2 × 1911 × 7; keyI: 2 × 17 × 17 × 17; keyT: 2 × 525 × 3; keyN: 2 × 17; aL: 8 × 1122; nA = [70, 30, 32, 12, 52, 22, 24, 8]; nP = [207, 126, 135, 75, 52, 22, 24, 8]; nPm = 207; oI: 649; oP: 649; oK: 649; nO = 649; oc: 8 × 207 × 207; unH = 2145; unD = 5671; uhid: 234 × 234; uhs: 2145 × 8; udid: 1911 × 1911; uds: 5671 × 5; uwh: 4 × 6315 × 5; udp: 1911 × 1911; unQ = 5671; upid: 649 × 649; ups: 5671 × 5; uqi: 649 × 1911; uqk: 4 × 3828 × 2; uqr = [[3828, 0, 1967], [1336, 1967, 1336], [1424, 3303, 1424], [944, 4727, 944]]; lnH = 465; lnD = 10440; lhid: 234 × 234; lhs: 465 × 8; ldid: 1911 × 1911; lds: 10440 × 5; lwh: 4 × 2835 × 5; ldp: 1911 × 1911; lnQ = 10440; lpid: 649 × 649; lps: 10440 × 5; lqi: 649 × 1911; lqk: 4 × 6968 × 2; lqr = [[6968, 0, 3556], [2484, 3556, 2484], [2600, 6040, 2600], [1800, 8640, 1800]]; cM = 106; cO = 543; cA = 1805; cN = 20000; occ: 106 × 20000; cns: 20000; csu: 20000 × 9; cco: 20000; eUp = -155.5124; ecN = [9, 8, 11]; ecC: 3 × 16; es: 49; eB: 49; zdg: 49 × 234; ydg: 2 × 234; eOn: 48; nS1 = 72; nSa = 30; dnH = 150; dnD = 1805; dhid: 49 × 234; dhs: 150 × 8; ddid: 4 × 1911; dds: 1805 × 5; dwh: 4 × 1053 × 5; vnH = 2064; vnD = 3063; vhid: 49 × 234; vhs: 2064 × 8; ….

The calls to `show` printed:

```text
[14.66250823731134829729066 +/- 4.61e-24]
[0.3000939027322781637103334 +/- 6.52e-27]
[9.685977964931110668858350e-18 +/- 1.76e-29]
[8.942188189669560002376097e-18 +/- 2.15e-29]
[2.675831840715843750150650e-17 +/- 1.26e-29]
[-2.604804719930403174011568e-5 +/- 3.85e-30]
[-155.5124000000000137333700 +/- 3.24e-24]
[-156.7134678957358874018030 +/- 4.56e-23]
```

## Proof

Comments that start with `-->` or `/->` are Lean's own output: what is new in the first goal and its hypotheses before the next tactic, apart from very long entries. In them, … is a subterm that hasn't changed since that goal or hypothesis was last shown.

```lean
-- Left out here: 992 repetitive declarations (Config, unit, unitOf, …, gaussian_poincare).
section
noncomputable section
namespace BB
open QM Finset
open scoped RealInnerProductSpace
section
variable {E F : Type} [NormedAddCommGroup E] [NormedSpace ℝ E] [NormedAddCommGroup F] [NormedSpace ℝ F]

theorem proper_lin [FiniteDimensional ℝ E] (A : E → F) (h1 : ∀ x y, A (x + y) = A x + A y)
    (h2 : ∀ (c : ℝ) x, A (c • x) = c • A x) (h3 : ∀ x, A x = 0 → x = 0) : Proper A := by
  let L : E →ₗ[ℝ] F := ⟨⟨A, h1⟩, h2⟩
  obtain ⟨K, _, hK⟩ := L.exists_antilipschitzWith (LinearMap.ker_eq_bot'.2 h3)
  --> K : NNReal;  left✝ : K > 0;  hK : AntilipschitzWith K ⇑L
  refine ⟨Tempered.clm (LinearMap.toContinuousLinearMap L), K, fun x => ?_⟩
  --> x : E  ⊢ ‖x‖ ≤ ↑K * (1 + ‖A x‖)
  have := hK.le_mul_norm (map_zero L) x
  --> this : ‖x‖ ≤ ↑K * ‖L x‖
  have h : (0:ℝ) ≤ K := K.2
  change ‖x‖ ≤ K * ‖A x‖ at this
  nlinarith

theorem trial_left [FiniteDimensional ℝ E] {G : E × F → ℝ} (h : Trial G) (z : F) : Trial fun y => G (y, z) := by
  have := h.comp ((proper_lin (fun y : E => (y, (0:F))) (by simp) (by simp) (by simp)).add_const (0, z))
  --> this : Trial fun x => G ((x, 0) + (0, z))
  simpa using this

theorem trial_swap [FiniteDimensional ℝ E] [FiniteDimensional ℝ F] {G : E × F → ℝ} (h : Trial G) :
    Trial fun p : F × E => G (p.2, p.1) :=
  h.comp (proper_lin (fun p : F × E => (p.2, p.1)) (by simp) (by simp) (by simp +contextual))

structure Cls (E : Type) [NormedAddCommGroup E] [NormedSpace ℝ E] [MeasureSpace E] where
  P : Submodule ℝ (E → ℝ)
  c : ℝ
  pos : 0 < c
  b : BorelSpace E := by infer_instance
  fd : FiniteDimensional ℝ E := by infer_instance
  hm : (volume : Measure E).IsAddHaarMeasure := by infer_instance
variable [MeasureSpace E]

def Cls.sub (C : Cls E) : Submodule ℝ (E → ℝ) where
  carrier := {f | Trial f ∧ f ∈ C.P}
  add_mem' h g := ⟨h.1.add g.1, add_mem h.2 g.2⟩
  zero_mem' := ⟨Trial.zero, zero_mem _⟩
  smul_mem' c _ h := ⟨h.1.const_mul c, C.P.smul_mem c h.2⟩

def Sp (C : Cls E) : Type := C.sub
variable {C : Cls E}
def Sp.f (φ : Sp C) : E → ℝ := φ.1
instance : CoeFun (Sp C) (fun _ => E → ℝ) := ⟨Sp.f⟩
def Sp.mk (f : E → ℝ) (h : Trial f) (g : f ∈ C.P) : Sp C := ⟨f, h, g⟩
@[simp] theorem Sp.mk_apply (f : E → ℝ) (h g) : (Sp.mk f h g : Sp C).f = f := rfl
@[fun_prop] theorem Sp.trial (φ : Sp C) : Trial fun x => φ x := φ.2.1
theorem Sp.mem (φ : Sp C) : φ.f ∈ C.P := φ.2.2
@[ext] theorem Sp.ext {φ ψ : Sp C} (h : ∀ x, φ x = ψ x) : φ = ψ := Subtype.ext (funext h)
@[fun_prop] theorem Sp.continuous (φ : Sp C) : Continuous fun x => φ x := φ.trial.continuous

section
@[reducible] def Sp.acg : AddCommGroup (Sp C) := inferInstanceAs (AddCommGroup C.sub)
attribute [local instance] Sp.acg
@[reducible] def Sp.mod : Module ℝ (Sp C) := inferInstanceAs (Module ℝ C.sub)
attribute [local instance] Sp.mod
@[reducible] def Sp.core : InnerProductSpace.Core ℝ (Sp C) where
  inner φ ψ := C.c * ∫ x, φ x * ψ x
  conj_inner_symm φ ψ := by simp [mul_comm]
  re_inner_nonneg φ := mul_nonneg C.pos.le (integral_nonneg fun x => mul_self_nonneg _)
  add_left φ ψ χ := by
    --> ⊢ C.c * ∫ (x : E), (φ + ψ).f x * χ.f x = (C.c * ∫ (x : E), φ.f x * χ.f x) + C.c * ∫ (x : E), ψ.f x * χ.f x
    have := C.b; have := C.fd; have := C.hm
    --> this✝¹ : BorelSpace E;  this✝ : FiniteDimensional ℝ E;  this : volume.IsAddHaarMeasure
    change C.c * ∫ x, (φ x + ψ x) * χ x = _
    --> ⊢ C.c * ∫ (x : E), (φ.f x + ψ.f x) * χ.f x = (C.c * ∫ (x : E), φ.f x * χ.f x) + C.c * ∫ (x : E), ψ.f x * χ.f x
    simp (disch := fun_prop) only [add_mul, integral_add, mul_add]
  smul_left φ ψ r := by
    --> ⊢ C.c * ∫ (x : E), (r • φ).f x * ψ.f x = (starRingEnd ℝ) r * (C.c * ∫ (x : E), φ.f x * ψ.f x)
    change C.c * ∫ x, (r * φ x) * ψ x = r * _
    --> ⊢ C.c * ∫ (x : E), r * φ.f x * ψ.f x = r * (C.c * ∫ (x : E), φ.f x * ψ.f x)
    simp only [mul_assoc, integral_const_mul]; /-> ⊢ C.c * (r * ∫ (a : E), φ.f a * ψ.f a) = r * (C.c * ∫ (x : E), φ.f x * ψ.f x) -/ ring
  definite φ h := by
    --> ⊢ φ = 0
    have := C.b; have := C.fd; have := C.hm
    --> this✝¹ : BorelSpace E;  this✝ : FiniteDimensional ℝ E;  this : volume.IsAddHaarMeasure
    have h := (mul_eq_zero.1 h).resolve_left C.pos.ne'
    --> h : ∫ (x : E), φ.f x * φ.f x = 0
    have h2 := (integral_eq_zero_iff_of_nonneg (fun x => mul_self_nonneg (φ x)) (by fun_prop)).1 h
    --> h2 : (fun x => φ.f x * φ.f x) =ᵐ[volume] 0
    have h3 := (Continuous.ae_eq_iff_eq volume (φ.continuous.mul φ.continuous) continuous_const).1 h2
    --> h3 : ((fun x => φ.f x) * fun x => φ.f x) = fun x => Real.zero✝
    ext x
    --> x : E  ⊢ φ.f x = f 0 x
    exact mul_self_eq_zero.1 (congrFun h3 x)
instance Sp.nacg : NormedAddCommGroup (Sp C) := Sp.core.toNormedAddCommGroup (𝕜 := ℝ)
instance Sp.ips : InnerProductSpace ℝ (Sp C) := InnerProductSpace.ofCore (Sp.core (C := C)).toCore
end
instance Sp.i1 : SeminormedAddCommGroup (Sp C) := inferInstance
instance Sp.i2 : AddCommGroup (Sp C) := inferInstance
instance Sp.i3 : AddCommMonoid (Sp C) := inferInstance
instance Sp.i4 : Module ℝ (Sp C) := inferInstance
instance Sp.i5 : Inner ℝ (Sp C) := inferInstance
instance Sp.i6 : SMulCommClass ℝ ℝ (Sp C) := inferInstance
instance Sp.i7 : IsScalarTower ℝ ℝ (Sp C) := inferInstance
theorem Sp.inner_def (φ ψ : Sp C) : ⟪φ, ψ⟫ = C.c * ∫ x, φ x * ψ x := rfl
@[simp] theorem Sp.add_apply (φ ψ : Sp C) (x) : (φ + ψ) x = φ x + ψ x := rfl
@[simp] theorem Sp.sub_apply (φ ψ : Sp C) (x) : (φ - ψ) x = φ x - ψ x := rfl
@[simp] theorem Sp.neg_apply (φ : Sp C) (x) : (-φ) x = -φ x := rfl
@[simp] theorem Sp.zero_apply (x) : (0 : Sp C) x = 0 := rfl
@[simp] theorem Sp.smul_apply (c : ℝ) (φ : Sp C) (x) : (c • φ) x = c * φ x := rfl
@[simp] theorem Sp.sum_apply {ι : Type} (s : Finset ι) (φ : ι → Sp C) (x) : (∑ i ∈ s, φ i) x = ∑ i ∈ s, φ i x := by
  classical
  induction s using Finset.induction_on <;> simp [*]

variable [BorelSpace E] [FiniteDimensional ℝ E] [(volume : Measure E).IsAddHaarMeasure]
@[fun_prop] theorem Sp.rapid (φ : Sp C) : Rapid fun x => φ x := φ.trial.rapid
theorem trial_integral [FiniteDimensional ℝ F] {G : E × F → ℝ} (h : Trial G) {f : E → ℝ} (hf : Trial f) :
    Trial fun z => ∫ y, f y * G (y, z) := by
  refine ⟨fun n => ?_⟩
  --> n : ℕ  ⊢ ∃ K, LipschitzWith K fun x => (1 + ‖x‖) ^ n * ∫ (y : E), f y * G (y, x)
  have h1 : Trial fun p : E × F => (1 + ‖p.2‖) ^ n * G p := h.tempered_mul (by fun_prop)
  obtain ⟨K, hK⟩ := h1.lipschitz
  --> K : NNReal;  hK : LipschitzWith K fun p => (1 + ‖p.2‖) ^ n * G p
  refine ⟨_, LipschitzWith.of_dist_le' (K := (∫ y, |f y|) * K) fun z w => ?_⟩
  --> z w : F
  --> ⊢ dist ((1 + ‖z‖) ^ n * ∫ (y : E), f y * G (y, z)) ((1 + ‖w‖) ^ n * ∫ (y : E), f y * G (y, w)) ≤ (∫ (y : E), |f y|) * ↑K * dist z w
  have hz := trial_left h z
  --> hz : Trial fun y => G (y, z)
  have hw := trial_left h w
  --> hw : Trial fun y => G (y, w)
  rw [dist_eq_norm, ← integral_const_mul, ← integral_const_mul, ← integral_sub ((hf.mul_tempered hz.tempered).const_mul _).integrable ((hf.mul_tempered hw.tempered).const_mul _).integrable,
    mul_assoc, ← integral_mul_const]
  --> ⊢ ‖∫ (a : E), (1 + ‖z‖) ^ n * (f a * G (a, z)) - (1 + ‖w‖) ^ n * (f a * G (a, w))‖ ≤ ∫ (a : E), |f a| * (↑K * dist z w)
  refine norm_integral_le_of_norm_le (hf.integrable.abs.mul_const _) (ae_of_all _ fun y => ?_)
  --> y : E
  --> ⊢ ‖(1 + ‖z‖) ^ n * (f y * G (y, z)) - (1 + ‖w‖) ^ n * (f y * G (y, w))‖ ≤ |f y| * (↑K * dist z w)
  have := hK.dist_le_mul (y, z) (y, w)
  --> this : dist ((1 + ‖(y, z).2‖) ^ n * G (y, z)) ((1 + ‖(y, w).2‖) ^ n * G (y, w)) ≤ ↑K * dist (y, z) (y, w)
  rw [dist_prod_same_left, Real.dist_eq] at this
  --> this : |(1 + ‖(y, z).2‖) ^ n * G (y, z) - (1 + ‖(y, w).2‖) ^ n * G (y, w)| ≤ ↑K * dist z w
  refine le_trans (le_of_eq ?_) (mul_le_mul_of_nonneg_left this (abs_nonneg _))
  --> ⊢ … = |f y| * |(1 + ‖(y, z).2‖) ^ n * G (y, z) - (1 + ‖(y, w).2‖) ^ n * G (y, w)|
  rw [← abs_mul, Real.norm_eq_abs]; congr 1; /-> ⊢ … = f y * ((1 + ‖(y, z).2‖) ^ n * G (y, z) - (1 + ‖(y, w).2‖) ^ n * G (y, w)) -/ ring

variable (E) in
def allC : Cls E := {P := ⊤, c := 1, pos := one_pos}
variable (E) in
abbrev Tr := Sp (allC E)
def tr (f : E → ℝ) (h : Trial f) : Tr E := Sp.mk f h trivial
@[simp] theorem tr_apply (f : E → ℝ) (h) : (tr f h).f = f := rfl
theorem inner_tr (f g : Tr E) : ⟪f, g⟫ = ∫ x, f x * g x := one_mul _

def mul : Tr E →ₗ[ℝ] Tr E →ₗ[ℝ] Tr E := LinearMap.mk₂ ℝ (fun f g => tr (fun x => f x * g x) (by fun_prop))
  (by intros; ext; simp; ring) (by intros; ext; simp; ring) (by intros; ext; simp; ring) (by intros; ext; simp; /-> c✝ : ℝ;  m✝ n✝ : Tr E;  x✝ : E  ⊢ Sp.f m✝ x✝ * (c✝ * Sp.f n✝ x✝) = c✝ * (Sp.f m✝ x✝ * Sp.f n✝ x✝) -/ ring)
@[simp] theorem mul_ap (f g : Tr E) (x) : mul f g x = f x * g x := rfl
theorem mul_cm (f g : Tr E) : mul f g = mul g f := by ext; /-> x✝ : E  ⊢ Sp.f ((mul f) g) x✝ = Sp.f ((mul g) f) x✝ -/ simp [mul_comm]

open Classical in
def lf (V : E → ℝ) : Tr E →ₗ[ℝ] ℝ := if h : Weight V then
  { toFun f := ∫ x, V x * f x
    map_add' f g := by simp (disch := fun_prop) only [Sp.add_apply, mul_add, integral_add]
    map_smul' c f := by simp [mul_left_comm _ c, integral_const_mul] } else 0
theorem lf_apply {V : E → ℝ} (h : Weight V) (f : Tr E) : lf V f = ∫ x, V x * f x := by simp [lf, h]
def pf (V : E → ℝ) : Tr E →ₗ[ℝ] Tr E →ₗ[ℝ] ℝ := mul.compr₂ (lf V)
theorem pf_lf (V : E → ℝ) (f g : Tr E) : pf V f g = lf V (mul f g) := rfl
theorem pf_apply {V : E → ℝ} (h : Weight V) (f g : Tr E) : pf V f g = ∫ x, V x * (f x * g x) := lf_apply h _
theorem pf_comm (V : E → ℝ) (f g : Tr E) : pf V f g = pf V g f := by rw [pf_lf, mul_cm, pf_lf]
theorem pf_one (f g : Tr E) : pf (fun _ => 1) f g = ⟪f, g⟫ := by
  rw [pf_apply (by fun_prop), inner_tr]; /-> ⊢ ∫ (x : E), 1 * (Sp.f f x * Sp.f g x) = ∫ (x : E), Sp.f f x * Sp.f g x -/ simp
end

abbrev Orb := Tr Space
abbrev Orb2 := Tr (Space × Space)
abbrev Frm := Orb →ₗ[ℝ] Orb →ₗ[ℝ] ℝ

def tens : Orb →ₗ[ℝ] Orb →ₗ[ℝ] Orb2 := LinearMap.mk₂ ℝ (fun f g => tr (fun p => f p.1 * g p.2) (f.trial.tensor g.trial))
  (by intros; ext; simp; ring) (by intros; ext; simp; ring) (by intros; ext; simp; ring) (by intros; ext; simp; /-> c✝ : ℝ;  m✝ n✝ : Orb;  x✝ : Space × Space  ⊢ Sp.f m✝ x✝.1 * (c✝ * Sp.f n✝ x✝.2) = c✝ * (Sp.f m✝ x✝.1 * Sp.f n✝ x✝.2) -/ ring)
@[simp] theorem tens_ap (f g : Orb) (p) : tens f g p = f p.1 * g p.2 := rfl

theorem weight_sub {k : Space → ℝ} (h : Weight k) : Weight fun p : Space × Space => k (p.1 - p.2) :=
  h.comp Onto.fst_sub_snd
def itf (k : Space → ℝ) : Frm := tens.compr₂ (lf fun p => k (p.1 - p.2))
theorem itf_apply {k : Space → ℝ} (h : Weight k) (f g : Orb) :
    itf k f g = ∫ p : Space × Space, k (p.1 - p.2) * (f p.1 * g p.2) := lf_apply (weight_sub h) _
theorem int_swap (F : Space × Space → ℝ) : ∫ p : Space × Space, F (p.2, p.1) = ∫ p, F p := integral_prod_swap F
theorem itf_comm {k : Space → ℝ} (h : Weight k) (e : ∀ x, k (-x) = k x) (f g : Orb) : itf k f g = itf k g f := by
  rw [itf_apply h, itf_apply h, ← int_swap]
  --> ⊢ ∫ (p : Space × Space), k ((p.2, p.1).1 - (p.2, p.1).2) * (Sp.f f (p.2, p.1).1 * Sp.f g (p.2, p.1).2) = ∫ (p : Space × Space), k (p.1 - p.2) * (Sp.f g p.1 * Sp.f f p.2)
  congr 1; ext p; rw [← e, neg_sub]; /-> p : Space × Space  ⊢ k ((p.2, p.1).2 - (p.2, p.1).1) * … = … -/ ring
def pf2 (k : Space → ℝ) : Orb2 →ₗ[ℝ] Orb2 →ₗ[ℝ] ℝ := pf fun p => k (p.1 - p.2)
theorem pf2_tens (k : Space → ℝ) (f g u v : Orb) : pf2 k (tens f g) (tens u v) = itf k (mul f u) (mul g v) := by
  change lf _ _ = lf _ _
  --> ⊢ (lf fun p => k (p.1 - p.2)) ((mul ((tens f) g)) ((tens u) v)) = (lf fun p => k (p.1 - p.2)) ((tens ((mul f) u)) ((mul g) v))
  congr 1; ext; simp; /-> x✝ : Space × Space  ⊢ Sp.f f x✝.1 * Sp.f g x✝.2 * (Sp.f u x✝.1 * Sp.f v x✝.2) = Sp.f f x✝.1 * Sp.f u x✝.1 * (Sp.f g x✝.2 * Sp.f v x✝.2) -/ ring

theorem kin_add (f g h : Orb) (v : Space) :
    ∫ x, pd v (f + g).f x * pd v h.f x = (∫ x, pd v f.f x * pd v h.f x) + ∫ x, pd v g.f x * pd v h.f x := by
  rw [← integral_add (by fun_prop) (by fun_prop)]
  --> ⊢ … = ∫ (a : Space), pd v (Sp.f f) a * pd v (Sp.f h) a + pd v (Sp.f g) a * pd v (Sp.f h) a
  refine integral_congr_ae ?_
  --> ⊢ (fun x => …) =ᵐ[volume] fun a => …
  filter_upwards [f.trial.ae_differentiableAt, g.trial.ae_differentiableAt] with x h1 h2
  --> x : Space;  h1 : DifferentiableAt ℝ (fun x => Sp.f f x) x
  --> h2 : DifferentiableAt ℝ (fun x => Sp.f g x) x
  --> ⊢ … = pd v (Sp.f f) x * pd v (Sp.f h) x + pd v (Sp.f g) x * pd v (Sp.f h) x
  rw [← add_mul, ← pd_add h1 h2]; /-> ⊢ pd v (Sp.f (f + g)) x * pd v (Sp.f h) x = pd v (fun y => Sp.f f y + Sp.f g y) x * pd v (Sp.f h) x -/ rfl
theorem kin_smul (c : ℝ) (f h : Orb) (v : Space) :
    ∫ x, pd v (c • f).f x * pd v h.f x = c * ∫ x, pd v f.f x * pd v h.f x := by
  rw [← integral_const_mul]; congr 1; ext x
  --> x : Space  ⊢ pd v (Sp.f (c • f)) x * pd v (Sp.f h) x = c * (pd v (Sp.f f) x * pd v (Sp.f h) x)
  change fderiv ℝ (c • f.f) x v * _ = _
  --> ⊢ (fderiv ℝ (c • Sp.f f) x) v * pd v (Sp.f h) x = c * (pd v (Sp.f f) x * pd v (Sp.f h) x)
  rw [fderiv_const_smul_field]; /-> ⊢ ((c • fderiv ℝ (Sp.f f)) x) v * pd v (Sp.f h) x = c * (pd v (Sp.f f) x * pd v (Sp.f h) x) -/ simp [pd, mul_assoc]
def kd (v : Space) : Frm := LinearMap.mk₂ ℝ (fun f g => ∫ x, pd v f.f x * pd v g.f x)
  (fun f g h => kin_add f g h v) (fun c f h => kin_smul c f h v)
  (fun h f g => by simpa only [mul_comm (pd v h.f _)] using kin_add f g h v)
  (fun c h f => by simpa only [mul_comm (pd v h.f _), smul_eq_mul] using kin_smul c f h v)
def kin : Frm := (1 / 2 : ℝ) • ∑ k, kd (unit k)
theorem kin_apply (f g : Orb) : kin f g = (∑ k, ∫ x, pd (unit k) f.f x * pd (unit k) g.f x) / 2 := by
  simp [kin, kd]; /-> ⊢ 2⁻¹ * ∑ c, ∫ (x : Space), pd (unit c) (Sp.f f) x * pd (unit c) (Sp.f g) x = … -/ ring
theorem kin_comm (f g : Orb) : kin f g = kin g f := by simp only [kin_apply, mul_comm]
theorem kin_self (f : Orb) : kin f f = (∫ x, gradSq f.f x) / 2 := by
  simp (disch := fun_prop) only [kin_apply, gradSq, sq, integral_finsetSum]
theorem kin_nonneg (f : Orb) : 0 ≤ kin f f := by
  rw [kin_self]; unfold gradSq; /-> ⊢ 0 ≤ (∫ (x : Space), ∑ k, pd (unit k) (Sp.f f) x ^ 2) / 2 -/ positivity

def ON (M : ℕ) (φ : ℕ → Orb) : Prop := ∀ i < M, ∀ j < M, ⟪φ i, φ j⟫ = if i = j then 1 else 0
theorem ON.mono {M m : ℕ} {φ} (h : ON M φ) (g : m ≤ M) : ON m φ := fun i hi j hj => h i (by omega) j (by omega)
theorem ON.inner_sum {M : ℕ} {φ} (h : ON M φ) (c : ℕ → ℝ) {i} (hi : i < M) : ⟪φ i, ∑ j ∈ range M, c j • φ j⟫ = c i := by
  rw [_root_.inner_sum, sum_eq_single_of_mem i (mem_range.2 hi)]
  --> ⊢ ⟪φ i, c i • φ i⟫ = c i
  · rw [real_inner_smul_right, h i hi i hi]; /-> ⊢ (c i * if i = i then 1 else 0) = c i -/ simp
  --> ⊢ ∀ b ∈ range M, b ≠ i → ⟪φ i, c b • φ b⟫ = 0
  · intro j hj e; rw [real_inner_smul_right, h i hi j (mem_range.1 hj)]; /-> j : ℕ;  hj : j ∈ range M;  e : j ≠ i  ⊢ (c j * if i = j then 1 else 0) = 0 -/ simp [e.symm]
def Qp (M : ℕ) (φ k : ℕ → Orb) (f : Orb) : Orb := f - ∑ i ∈ range M, ⟪φ i, f⟫ • k i
theorem ON.inner_Qp {M : ℕ} {φ} (h : ON M φ) (f : Orb) {i} (hi : i < M) : ⟪φ i, Qp M φ φ f⟫ = 0 := by
  rw [Qp, inner_sub_right, h.inner_sum _ hi, sub_self]
theorem ON.norm_Qp {M : ℕ} {φ} (h : ON M φ) (f : Orb) :
    ⟪Qp M φ φ f, Qp M φ φ f⟫ = ⟪f, f⟫ - ∑ i ∈ range M, ⟪φ i, f⟫ * ⟪φ i, f⟫ := by
  nth_rw 1 [Qp]
  --> ⊢ ⟪f - ∑ i ∈ range M, ⟪φ i, f⟫ • φ i, Qp M φ φ f⟫ = ⟪f, f⟫ - ∑ i ∈ range M, ⟪φ i, f⟫ * ⟪φ i, f⟫
  rw [inner_sub_left, sum_inner, sum_eq_zero fun i hi => by rw [real_inner_smul_left, h.inner_Qp f (mem_range.1 hi), mul_zero]]
  --> ⊢ ⟪f, Qp M φ φ f⟫ - 0 = ⟪f, f⟫ - ∑ i ∈ range M, ⟪φ i, f⟫ * ⟪φ i, f⟫
  simp only [Qp, inner_sub_right, _root_.inner_sum, real_inner_smul_right, sub_zero, real_inner_comm f]
end BB
end
end

-- Module Fok
section
noncomputable section
namespace BB
open QM Finset
open scoped RealInnerProductSpace
variable {n : ℕ}

instance hm1 : (volume : Measure Space).IsAddHaarMeasure := inferInstance
instance hm2 : (volume : Measure (Config n)).IsAddHaarMeasure := inferInstance
instance hm3 : (volume : Measure (Space × Config n)).IsAddHaarMeasure := Measure.prod.instIsAddHaarMeasure _ _
instance hm4 : (volume : Measure (Space × Space)).IsAddHaarMeasure := Measure.prod.instIsAddHaarMeasure _ _
instance hm5 : (volume : Measure ((Space × Space) × Config n)).IsAddHaarMeasure := Measure.prod.instIsAddHaarMeasure _ _
def ms (x : Config n) : Multiset Space := ∑ i, {x i}
def rm (i : Fin (n + 1)) (x : Config (n + 1)) : Config n := fun j => x (i.succAbove j)
def cn (y : Space) (z : Config n) : Config (n + 1) := Fin.cons y z
@[simp] theorem cn_zero (y : Space) (z : Config n) : cn y z 0 = y := rfl
@[simp] theorem cn_succ (y : Space) (z : Config n) (i : Fin n) : cn y z i.succ = z i := rfl
theorem ms_cn (y : Space) (z : Config n) : ms (cn y z) = {y} + ms z := Fin.sum_univ_succ _
theorem ms_rm (i : Fin (n + 1)) (x : Config (n + 1)) : {x i} + ms (rm i x) = ms x :=
  (Fin.sum_univ_succAbove (fun j => ({x j} : Multiset Space)) i).symm
theorem ms_perm (σ : Equiv.Perm (Fin n)) (x : Config n) : ms (x ∘ σ) = ms x := Equiv.sum_comp σ fun j => ({x j} : Multiset Space)
theorem perm_of_ms {x y : Config n} (h : ms x = ms y) : ∃ σ : Equiv.Perm (Fin n), x = y ∘ σ := by
  classical
  have k (x : Config n) (a) : Fintype.card {i // x i = a} = (ms x).count a := by
    simp only [ms, Multiset.count_sum', Multiset.count_singleton, Fintype.card_subtype, card_filter, eq_comm]
  exact ⟨Equiv.ofFiberEquiv (f := x) (g := y) fun a => Fintype.equivOfCardEq (by rw [k, k, h]),
    funext fun i => (Equiv.ofFiberEquiv_map _ i).symm⟩

def symC (n : ℕ) : Cls (Config n) where
  P := { carrier := {f | ∀ x y, ms x = ms y → f x = f y}
         add_mem' := fun h g x y e => by simp [h x y e, g x y e]
         zero_mem' := fun _ _ _ => rfl
         smul_mem' := fun c _ h x y e => by simp [h x y e] }
  c := (n.factorial : ℝ)⁻¹
  pos := by positivity
abbrev Fk (n : ℕ) := Sp (symC n)
theorem sym (ψ : Fk n) {x y : Config n} (h : ms x = ms y) : ψ x = ψ y := ψ.mem x y h
theorem sym_rm (ψ : Fk (n + 1)) (i) (x : Config (n + 1)) : ψ (cn (x i) (rm i x)) = ψ x := sym ψ (by rw [ms_cn, ms_rm])
theorem sym_rm2 (ψ : Fk (n + 2)) (y) (i) (x : Config (n + 1)) : ψ (cn y (cn (x i) (rm i x))) = ψ (cn y x) :=
  sym ψ (by simp only [ms_cn, ms_rm])
theorem sym_sw (ψ : Fk (n + 2)) (x y z) : ψ (cn x (cn y z)) = ψ (cn y (cn x z)) := sym ψ (by simp only [ms_cn]; /-> ⊢ {x} + ({y} + ms z) = {y} + ({x} + ms z) -/ abel)

def HasI (F : Config n → ℝ) (v : ℝ) : Prop := Integrable F ∧ (n.factorial : ℝ)⁻¹ * ∫ z, F z = v
section
variable {F G : Config n → ℝ} {v w : ℝ}
theorem HasI.add (h : HasI F v) (g : HasI G w) : HasI (fun z => F z + G z) (v + w) :=
  ⟨h.1.add g.1, by rw [integral_add h.1 g.1, mul_add, h.2, g.2]⟩
theorem HasI.sub (h : HasI F v) (g : HasI G w) : HasI (fun z => F z - G z) (v - w) :=
  ⟨h.1.sub g.1, by rw [integral_sub h.1 g.1, mul_sub, h.2, g.2]⟩
theorem HasI.mul (h : HasI F v) (c : ℝ) : HasI (fun z => c * F z) (c * v) :=
  ⟨h.1.const_mul c, by rw [integral_const_mul, ← h.2]; /-> ⊢ (↑n.factorial)⁻¹ * (c * ∫ (a : Config n), F a) = c * ((↑n.factorial)⁻¹ * ∫ (z : Config n), F z) -/ ring⟩
theorem HasI.sum {ι : Type} (s : Finset ι) {F : ι → Config n → ℝ} {v : ι → ℝ} (h : ∀ i, HasI (F i) (v i)) :
    HasI (fun z => ∑ i ∈ s, F i z) (∑ i ∈ s, v i) :=
  ⟨integrable_finsetSum _ fun i _ => (h i).1, by
    --> ⊢ (↑n.factorial)⁻¹ * ∫ (z : Config n), (fun z => ∑ i ∈ s, F i z) z = ∑ i ∈ s, v i
    rw [integral_finsetSum _ fun i _ => (h i).1, mul_sum]; /-> ⊢ ∑ i ∈ s, (↑n.factorial)⁻¹ * ∫ (a : Config n), F i a = ∑ i ∈ s, v i -/ exact sum_congr rfl fun i _ => (h i).2⟩
theorem HasI.le_ae (h : HasI F v) (g : HasI G w) (e : ∀ᵐ z, F z ≤ G z) : v ≤ w := by
  rw [← h.2, ← g.2]; /-> ⊢ (↑n.factorial)⁻¹ * ∫ (z : Config n), F z ≤ (↑n.factorial)⁻¹ * ∫ (z : Config n), G z -/ exact mul_le_mul_of_nonneg_left (integral_mono_ae h.1 g.1 e) (by positivity)
theorem HasI.le (h : HasI F v) (g : HasI G w) (e : ∀ z, F z ≤ G z) : v ≤ w := h.le_ae g (ae_of_all _ e)
theorem HasI.eq (h : HasI F v) (g : HasI G w) (e : ∀ z, F z = G z) : v = w :=
  le_antisymm (h.le g fun z => (e z).le) (g.le h fun z => (e z).ge)
theorem HasI.congr_ae (h : HasI F v) (e : ∀ᵐ z, F z = G z) : HasI G v :=
  ⟨h.1.congr e, by rw [← integral_congr_ae e, h.2]⟩
theorem HasI.congr (h : HasI F v) (e : ∀ z, F z = G z) : HasI G v := h.congr_ae (ae_of_all _ e)
end
theorem hasI (φ ψ : Fk n) : HasI (fun z => φ z * ψ z) ⟪φ, ψ⟫ := ⟨by fun_prop, rfl⟩

theorem mp_rm (i : Fin (n + 1)) : MeasurePreserving (fun x : Config (n + 1) => (x i, rm i x)) :=
  volume_preserving_piFinSuccAbove (fun _ => Space) i
theorem hasI_mp {Y : Type} [MeasureSpace Y] {e : Config n → Y} (he : MeasurePreserving e) {G : Y → ℝ} (h : Integrable G) :
    HasI (fun x => G (e x)) ((n.factorial : ℝ)⁻¹ * ∫ y, G y) := by
  refine ⟨he.integrable_comp_of_integrable h, ?_⟩
  --> ⊢ (↑n.factorial)⁻¹ * ∫ (z : Config n), (fun x => G (e x)) z = (↑n.factorial)⁻¹ * ∫ (y : Y), G y
  rw [← integral_map he.aemeasurable (by rw [he.map_eq]; exact h.1), he.map_eq]
theorem split1 {G : Space × Config n → ℝ} (h : Integrable G) :
    ∃ v, HasI (fun z => ∫ y, G (y, z)) v ∧ HasI (fun x : Config (n + 1) => ∑ i, G (x i, rm i x)) v := by
  refine ⟨_, ⟨h.integral_prod_right, ?_⟩, HasI.sum _ fun i => hasI_mp (mp_rm i) h⟩
  --> ⊢ (↑n.factorial)⁻¹ * ∫ (z : Config n), (fun z => ∫ (y : Space), G (y, z)) z = ∑ i, (↑(n + 1).factorial)⁻¹ * ∫ (y : Space × Config n), G y
  rw [← integral_prod_symm G h, ← Measure.volume_eq_prod]
  --> ⊢ (↑n.factorial)⁻¹ * ∫ (z : Space × Config n), G z ∂volume = …
  simp [Nat.factorial_succ]; /-> ⊢ … = (↑n + 1) * ((↑n.factorial)⁻¹ * (↑n + 1)⁻¹ * ∫ (z : Space × Config n), G z) -/ field_simp
theorem split2 {G : (Space × Space) × Config n → ℝ} (h : Integrable G) :
    ∃ v, HasI (fun z => ∫ y, G (y, z)) v ∧
      HasI (fun x : Config (n + 2) => ∑ i, ∑ j, G ((x i, rm i x j), rm j (rm i x))) v := by
  have m (i j) : MeasurePreserving fun x : Config (n + 2) => ((x i, rm i x j), rm j (rm i x)) :=
    ((measurePreserving_prodAssoc (volume : Measure Space) (volume : Measure Space) (volume : Measure (Config n))).symm.comp
      ((MeasurePreserving.id volume).prod (mp_rm j))).comp (mp_rm i)
  refine ⟨_, ⟨h.integral_prod_right, ?_⟩, HasI.sum _ fun i => HasI.sum _ fun j => hasI_mp (m i j) h⟩
  --> ⊢ (↑n.factorial)⁻¹ * ∫ (z : Config n), … z = ∑ i, ∑ i, (↑(n + 2).factorial)⁻¹ * ∫ (y : (Space × Space) × Config n), G y
  rw [← integral_prod_symm G h, ← Measure.volume_eq_prod]
  --> ⊢ (↑n.factorial)⁻¹ * ∫ (z : (Space × Space) × Config n), G z ∂volume = …
  simp [Nat.factorial_succ]; field_simp; /-> ⊢ (∫ (z : (Space × Space) × Config n), G z ∂volume) * (↑n + 1 + 1) = (∫ (z : (Space × Space) × Config n), G z ∂volume) * (↑n + 2) -/ ring

theorem proper_cn : Proper fun p : Space × Config n => cn p.1 p.2 :=
  Proper.equiv (Fin.consEquivL ℝ fun _ : Fin (n + 1) => Space)
theorem proper_rm (i : Fin (n + 1)) : Proper fun x : Config (n + 1) => (x i, rm i x) :=
  proper_lin _ (fun _ _ => rfl) (fun _ _ => rfl) fun x h =>
    funext ((Fin.forall_iff_succAbove i).2 ⟨congrArg Prod.fst h, congrFun (congrArg Prod.snd h)⟩)
theorem trial_cn (ψ : Fk (n + 1)) : Trial fun p : Space × Config n => ψ (cn p.1 p.2) := ψ.trial.comp proper_cn
theorem trial_cn2' (ψ : Fk (n + 2)) : Trial fun p : Space × Space × Config n => ψ (cn p.1 (cn p.2.1 p.2.2)) :=
  (trial_cn ψ).comp (Proper.equiv ((ContinuousLinearEquiv.refl ℝ Space).prodCongr (Fin.consEquivL ℝ fun _ : Fin (n + 1) => Space)))
theorem trial_cn2 (ψ : Fk (n + 2)) : Trial fun p : (Space × Space) × Config n => ψ (cn p.1.1 (cn p.1.2 p.2)) :=
  (trial_cn2' ψ).comp (Proper.equiv (ContinuousLinearEquiv.prodAssoc ℝ Space Space (Config n)))

def sl (ψ : Fk (n + 1)) (z : Config n) : Orb := tr (fun y => ψ (cn y z)) (trial_left (trial_cn ψ) z)
@[simp] theorem sl_ap (ψ : Fk (n + 1)) (z y) : sl ψ z y = ψ (cn y z) := rfl
def sl2 (ψ : Fk (n + 2)) (z : Config n) : Orb2 := tr (fun p => ψ (cn p.1 (cn p.2 z))) (trial_left (trial_cn2 ψ) z)
@[simp] theorem sl2_ap (ψ : Fk (n + 2)) (z p) : sl2 ψ z p = ψ (cn p.1 (cn p.2 z)) := rfl

def an0 (f : Orb) (ψ : Fk (n + 1)) : Fk n := Sp.mk (fun z => ⟪f, sl ψ z⟫)
  (by simp only [inner_tr]; /-> ⊢ Trial fun z => ∫ (x : Space), Sp.f f x * Sp.f (sl ψ z) x -/ exact trial_integral (trial_cn ψ) f.trial)
  (fun x y h => congrArg _ (Sp.ext fun u => sym ψ (by simp only [ms_cn, h])))
def an : Orb →ₗ[ℝ] Fk (n + 1) →ₗ[ℝ] Fk n := LinearMap.mk₂ ℝ an0
  (fun f g ψ => Sp.ext fun z => inner_add_left f g (sl ψ z)) (fun c f ψ => Sp.ext fun z => real_inner_smul_left f (sl ψ z) c)
  (fun f φ ψ => Sp.ext fun z => inner_add_right f (sl φ z) (sl ψ z)) (fun c f ψ => Sp.ext fun z => real_inner_smul_right f (sl ψ z) c)
theorem an_ap (f : Orb) (ψ : Fk (n + 1)) (z) : an f ψ z = ⟪f, sl ψ z⟫ := rfl
def an2 (ψ : Fk (n + 2)) : Orb2 →ₗ[ℝ] Fk n where
  toFun f := Sp.mk (fun z => ⟪f, sl2 ψ z⟫) (by simp only [inner_tr]; /-> ⊢ Trial fun z => ∫ (x : Space × Space), Sp.f f x * Sp.f (sl2 ψ z) x -/ exact trial_integral (trial_cn2 ψ) f.trial)
    (fun x y h => congrArg _ (Sp.ext fun u => sym ψ (by simp only [ms_cn, h])))
  map_add' f g := Sp.ext fun z => inner_add_left f g (sl2 ψ z)
  map_smul' c f := Sp.ext fun z => real_inner_smul_left f (sl2 ψ z) c
theorem an2_ap (f : Orb2) (ψ : Fk (n + 2)) (z) : an2 ψ f z = ⟪f, sl2 ψ z⟫ := rfl
theorem inner_orb2 (f g : Orb2) : ⟪f, g⟫ = ∫ y, ∫ x, f (x, y) * g (x, y) :=
  (inner_tr f g).trans (integral_prod_symm _ (mul f g).trial.integrable)
theorem an2_tens (f g : Orb) (ψ : Fk (n + 2)) : an2 ψ (tens f g) = an g (an f ψ) := by
  ext z
  --> z : Config n  ⊢ Sp.f ((an2 ψ) ((tens f) g)) z = Sp.f ((an g) ((an f) ψ)) z
  rw [an2_ap, inner_orb2]
  --> ⊢ ∫ (y : Space) (x : Space), Sp.f ((tens f) g) (x, y) * Sp.f (sl2 ψ z) (x, y) = Sp.f ((an g) ((an f) ψ)) z
  simp only [an_ap, inner_tr, sl_ap, ← integral_const_mul, tens_ap, sl2_ap]
  --> ⊢ ∫ (y : Space) (x : Space), Sp.f f x * Sp.f g y * Sp.f ψ (cn x (cn y z)) = ∫ (x : Space) (a : Space), Sp.f g x * (Sp.f f a * Sp.f ψ (cn a (cn x z)))
  congr 1; ext y; congr 1; ext x; /-> y x : Space  ⊢ Sp.f f x * Sp.f g y * Sp.f ψ (cn x (cn y z)) = Sp.f g y * (Sp.f f x * Sp.f ψ (cn x (cn y z))) -/ ring
theorem an_comm (f g : Orb) (ψ : Fk (n + 2)) : an f (an g ψ) = an g (an f ψ) := by
  ext z
  --> z : Config n  ⊢ Sp.f ((an f) ((an g) ψ)) z = Sp.f ((an g) ((an f) ψ)) z
  simp only [← an2_tens, an2_ap, inner_tr]
  --> ⊢ ∫ (x : Space × Space), Sp.f ((tens g) f) x * Sp.f (sl2 ψ z) x = ∫ (x : Space × Space), Sp.f ((tens f) g) x * Sp.f (sl2 ψ z) x
  rw [← int_swap]; congr 1; ext p
  --> p : Space × Space
  --> ⊢ Sp.f ((tens g) f) (p.2, p.1) * Sp.f (sl2 ψ z) (p.2, p.1) = Sp.f ((tens f) g) p * Sp.f (sl2 ψ z) p
  simp only [tens_ap, sl2_ap]; rw [sym_sw]; /-> ⊢ Sp.f g p.2 * Sp.f f p.1 * Sp.f ψ (cn p.1 (cn p.2 z)) = Sp.f f p.1 * Sp.f g p.2 * Sp.f ψ (cn p.1 (cn p.2 z)) -/ ring

def cr0 (f : Orb) (φ : Fk n) : Fk (n + 1) := Sp.mk (fun x => ∑ i, f (x i) * φ (rm i x))
  (by have (i : Fin (n + 1)) : Trial fun x : Config (n + 1) => f (x i) * φ (rm i x) := (f.trial.tensor φ.trial).comp (proper_rm i)
      --> ⊢ Trial fun x => ∑ i, Sp.f f (x i) * Sp.f φ (rm i x)
      exact Trial.sum _ fun i _ => this i)
  (fun x y h => by
    --> ⊢ (fun x => ∑ i, Sp.f f (x i) * Sp.f φ (rm i x)) x = (fun x => ∑ i, Sp.f f (x i) * Sp.f φ (rm i x)) y
    obtain ⟨σ, rfl⟩ := perm_of_ms h
    --> σ : Equiv.Perm (Fin (n + 1));  h : ms (y ∘ ⇑σ) = ms y
    --> ⊢ (fun x => ∑ i, Sp.f f (x i) * Sp.f φ (rm i x)) (y ∘ ⇑σ) = (fun x => ∑ i, Sp.f f (x i) * Sp.f φ (rm i x)) y
    refine Fintype.sum_equiv σ _ _ fun i => congrArg _ (sym φ (add_left_cancel (a := {y (σ i)}) ?_))
    --> i : Fin (n + 1)  ⊢ {y (σ i)} + ms (rm i (y ∘ ⇑σ)) = {y (σ i)} + ms (rm (σ i) y)
    rw [ms_rm, ← h]; /-> ⊢ {y (σ i)} + ms (rm i (y ∘ ⇑σ)) = ms (y ∘ ⇑σ) -/ exact ms_rm i (y ∘ σ))
theorem cr0_ap (f : Orb) (φ : Fk n) (x) : cr0 f φ x = ∑ i, f (x i) * φ (rm i x) := rfl
def cr : Orb →ₗ[ℝ] Fk n →ₗ[ℝ] Fk (n + 1) := LinearMap.mk₂ ℝ cr0
  (by intros; ext; simp [cr0_ap, add_mul, sum_add_distrib]) (by intros; ext; /-> c✝ : ℝ;  m✝ : Orb;  n✝ : Fk n;  x✝ : Config (n + 1)  ⊢ Sp.f (cr0 (c✝ • m✝) n✝) x✝ = Sp.f (c✝ • cr0 m✝ n✝) x✝ -/ simp [cr0_ap, mul_sum, mul_assoc])
  (by intros; ext; simp [cr0_ap, mul_add, sum_add_distrib]) (by intros; ext; /-> c✝ : ℝ;  m✝ : Orb;  n✝ : Fk n;  x✝ : Config (n + 1)  ⊢ Sp.f (cr0 m✝ (c✝ • n✝)) x✝ = Sp.f (c✝ • cr0 m✝ n✝) x✝ -/ simp [cr0_ap, mul_sum, mul_left_comm])
theorem cr_ap (f : Orb) (φ : Fk n) (x) : cr f φ x = ∑ i, f (x i) * φ (rm i x) := rfl

theorem cr_adj (f : Orb) (φ : Fk n) (ψ : Fk (n + 1)) : ⟪cr f φ, ψ⟫ = ⟪φ, an f ψ⟫ := by
  obtain ⟨v, h1, h2⟩ := split1 ((f.trial.tensor φ.trial).mul_tempered (trial_cn ψ).tempered).integrable
  --> v : ℝ
  --> h1 : HasI (fun z => ∫ (y : Space), Sp.f f (y, z).1 * Sp.f φ (y, z).2 * Sp.f ψ (cn (y, z).1 (y, z).2)) v
  --> h2 : HasI (fun x => ∑ i, Sp.f f (x i, rm i x).1 * Sp.f φ (x i, rm i x).2 * Sp.f ψ (cn (x i, rm i x).1 (x i, rm i x).2)) v
  rw [(hasI _ _).eq h2 fun x => by simp only [cr_ap, sum_mul, sym_rm]]
  --> ⊢ v = ⟪φ, (an f) ψ⟫
  refine h1.eq (hasI _ _) fun z => ?_
  --> z : Config n
  --> ⊢ ∫ (y : Space), Sp.f f (y, z).1 * Sp.f φ (y, z).2 * Sp.f ψ (cn (y, z).1 (y, z).2) = Sp.f φ z * Sp.f ((an f) ψ) z
  simp only [an_ap, inner_tr, ← integral_const_mul, sl_ap]; congr 1; ext; /-> x✝ : Space  ⊢ Sp.f f x✝ * Sp.f φ z * Sp.f ψ (cn x✝ z) = Sp.f φ z * (Sp.f f x✝ * Sp.f ψ (cn x✝ z)) -/ ring
theorem an_adj (f : Orb) (φ : Fk n) (ψ : Fk (n + 1)) : ⟪ψ, cr f φ⟫ = ⟪an f ψ, φ⟫ := by
  rw [real_inner_comm, cr_adj, real_inner_comm]
theorem cr_cn (f : Space → ℝ) (φ : Fk (n + 1)) (i) (x : Config (n + 2)) :
    ∑ j, f (x j) * φ (rm j x) = f (x i) * φ (rm i x) + ∑ j, f (rm i x j) * φ (cn (x i) (rm j (rm i x))) := by
  rw [Fin.sum_univ_succAbove _ i]; congr 1
  --> ⊢ ∑ i_1, f (x (i.succAbove i_1)) * Sp.f φ (rm (i.succAbove i_1) x) = …
  refine sum_congr rfl fun j _ => congrArg _ (sym φ (add_left_cancel (a := {rm i x j}) ?_))
  --> j : Fin (n + 1);  x✝ : j ∈ univ
  --> ⊢ {rm i x j} + ms (rm (i.succAbove j) x) = {rm i x j} + ms (cn (x i) (rm j (rm i x)))
  rw [ms_cn, add_left_comm, ms_rm, ms_rm]; /-> ⊢ {rm i x j} + ms (rm (i.succAbove j) x) = ms x -/ exact ms_rm _ x
theorem ccr (f g : Orb) (φ : Fk (n + 1)) : an f (cr g φ) = ⟪f, g⟫ • φ + cr g (an f φ) := by
  ext z
  --> z : Config (n + 1)  ⊢ Sp.f ((an f) ((cr g) φ)) z = Sp.f (⟪f, g⟫ • φ + (cr g) ((an f) φ)) z
  have : sl (cr g φ) z = φ z • g + ∑ j, g (z j) • sl φ (rm j z) := by
    ext y; rw [sl_ap, cr_ap, cr_cn _ _ 0]
    --> y : Space
    --> ⊢ Sp.f g (cn y z 0) * Sp.f φ (rm 0 (cn y z)) + ∑ j, Sp.f g (rm 0 (cn y z) j) * Sp.f φ (cn (cn y z 0) (rm j (rm 0 (cn y z)))) = Sp.f (Sp.f φ z • g + ∑ j, Sp.f g (z j) • sl φ (rm j z)) y
    simp [show rm 0 (cn y z) = z from rfl, mul_comm]
  simp [an_ap, this, inner_add_right, inner_sum, real_inner_smul_right, cr_ap, mul_comm]
theorem ccr0 (f g : Orb) (φ : Fk 0) : an f (cr g φ) = ⟪f, g⟫ • φ := by
  ext z
  --> z : Config 0  ⊢ Sp.f ((an f) ((cr g) φ)) z = Sp.f (⟪f, g⟫ • φ) z
  have : sl (cr g φ) z = φ z • g := by
    ext y; /-> y : Space  ⊢ Sp.f (sl ((cr g) φ) z) y = Sp.f (Sp.f φ z • g) y -/ simp [cr_ap, show rm 0 (cn y z) = z from rfl, mul_comm]
  simp [an_ap, this, real_inner_smul_right, mul_comm]
theorem inner_cr_cr (f g : Orb) (φ ψ : Fk (n + 1)) : ⟪cr f φ, cr g ψ⟫ = ⟪f, g⟫ * ⟪φ, ψ⟫ + ⟪an g φ, an f ψ⟫ := by
  rw [cr_adj, ccr, inner_add_right, real_inner_smul_right, an_adj]

theorem hasI_sl (ψ : Fk (n + 1)) : HasI (fun z => ⟪sl ψ z, sl ψ z⟫) ((n + 1) * ⟪ψ, ψ⟫) := by
  obtain ⟨v, h1, h2⟩ := split1 ((trial_cn ψ).mul_tempered (trial_cn ψ).tempered).integrable
  --> v : ℝ
  --> h1 : HasI (fun z => ∫ (y : Space), Sp.f ψ (cn (y, z).1 (y, z).2) * Sp.f ψ (cn (y, z).1 (y, z).2)) v
  --> h2 : HasI (fun x => ∑ i, Sp.f ψ (cn (x i, rm i x).1 (x i, rm i x).2) * Sp.f ψ (cn (x i, rm i x).1 (x i, rm i x).2)) v
  rw [((hasI ψ ψ).mul _).eq h2 fun x => by simp [sym_rm]]
  --> ⊢ HasI (fun z => ⟪sl ψ z, sl ψ z⟫) v
  simpa only [inner_tr, sl_ap] using h1
theorem hasI_an (f g : Orb) (ψ : Fk (n + 1)) : HasI (fun z => ⟪f, sl ψ z⟫ * ⟪g, sl ψ z⟫) ⟪an f ψ, an g ψ⟫ := hasI (an f ψ) (an g ψ)
theorem ON.bessel {M φ} (h : ON M φ) (ψ : Fk (n + 1)) : ∑ i ∈ range M, ⟪an (φ i) ψ, an (φ i) ψ⟫ ≤ (n + 1) * ⟪ψ, ψ⟫ :=
  (HasI.sum _ fun i => hasI_an _ _ ψ).le (hasI_sl ψ) fun z => by
    --> ⊢ ∑ i ∈ range M, ⟪φ i, sl ψ z⟫ * ⟪φ i, sl ψ z⟫ ≤ ⟪sl ψ z, sl ψ z⟫
    have := h.norm_Qp (sl ψ z) ▸ real_inner_self_nonneg; /-> this : 0 ≤ ⟪sl ψ z, sl ψ z⟫ - ∑ i ∈ range M, ⟪φ i, sl ψ z⟫ * ⟪φ i, sl ψ z⟫ -/ linarith

def num (S : Finset ℕ) (φ : ℕ → Orb) : ∀ n, Module.End ℝ (Fk n)
  | 0 => 0
  | _ + 1 => ∑ i ∈ S, cr (φ i) ∘ₗ an (φ i)
theorem num_succ (S φ) (ψ : Fk (n + 1)) : num S φ (n + 1) ψ = ∑ i ∈ S, cr (φ i) (an (φ i) ψ) := by simp [num]
theorem num_sym (S φ) (u v : Fk n) : ⟪num S φ n u, v⟫ = ⟪u, num S φ n v⟫ := by
  cases n
  --> u v : Fk 0  ⊢ ⟪(num S φ 0) u, v⟫ = ⟪u, (num S φ 0) v⟫
  · simp [num]
  --> u v : Fk (n✝ + 1)  ⊢ ⟪(num S φ (n✝ + 1)) u, v⟫ = ⟪u, (num S φ (n✝ + 1)) v⟫
  · simp only [num_succ, sum_inner, inner_sum, cr_adj, an_adj]
theorem an_num {M φ} (h : ON M φ) {S} (hS : S ⊆ range M) {k} (hk : k ∈ S) (ψ : Fk (n + 1)) :
    an (φ k) (num S φ (n + 1) ψ) = num S φ n (an (φ k) ψ) + an (φ k) ψ := by
  have e : ∑ i ∈ S, ⟪φ k, φ i⟫ • an (φ i) ψ = an (φ k) ψ := by
    rw [sum_congr rfl fun i hi => by rw [h k (mem_range.1 (hS hk)) i (mem_range.1 (hS hi))]]
    --> ⊢ ∑ i ∈ S, (if k = i then 1 else 0) • (an (φ i)) ψ = (an (φ k)) ψ
    simp [hk]
  cases n
  --> ψ : Fk (0 + 1)  ⊢ (an (φ k)) ((num S φ (0 + 1)) ψ) = (num S φ 0) ((an (φ k)) ψ) + (an (φ k)) ψ
  · simp only [num_succ, map_sum, ccr0, e]; /-> ⊢ (an (φ k)) ψ = (num S φ 0) ((an (φ k)) ψ) + (an (φ k)) ψ -/ simp [num]
  --> ψ : Fk (n✝ + 1 + 1)
  --> ⊢ (an (φ k)) ((num S φ (n✝ + 1 + 1)) ψ) = (num S φ (n✝ + 1)) ((an (φ k)) ψ) + (an (φ k)) ψ
  · simp only [num_succ, map_sum, ccr, sum_add_distrib, e, an_comm (φ k)]; /-> ⊢ (an (φ k)) ψ + ∑ x ∈ S, (cr (φ x)) ((an (φ x)) ((an (φ k)) ψ)) = ∑ x ∈ S, (cr (φ x)) ((an (φ x)) ((an (φ k)) ψ)) + (an (φ k)) ψ -/ abel
open Polynomial in
theorem num_poly {M φ} (h : ON M φ) {S} (hS : S ⊆ range M) (n : ℕ) : ∀ (p : ℝ[X]) (ψ : Fk n),
    (∀ k ≤ n, 0 ≤ p.eval (k : ℝ)) → 0 ≤ ⟪ψ, aeval (num S φ n) p ψ⟫ := by
  induction n with
  | zero =>
    --> ⊢ ∀ (p : ℝ[X]) (ψ : Fk 0), (∀ k ≤ 0, 0 ≤ eval (↑k) p) → 0 ≤ ⟪ψ, ((aeval (num S φ 0)) p) ψ⟫
    intro p ψ hp
    --> p : ℝ[X];  ψ : Fk 0;  hp : ∀ k ≤ 0, 0 ≤ eval (↑k) p
    rw [Module.End.aeval_apply_of_mem_apply_eq_smul (μ := 0) (by simp [num]), real_inner_smul_right]
    --> ⊢ 0 ≤ eval 0 p * ⟪ψ, ψ⟫
    exact mul_nonneg (by simpa using hp 0 le_rfl) real_inner_self_nonneg
  | succ n ih =>
    --> ih : ∀ (p : ℝ[X]) (ψ : Fk n), (∀ k ≤ n, 0 ≤ eval (↑k) p) → 0 ≤ ⟪ψ, ((aeval (num S φ n)) p) ψ⟫
    --> ⊢ ∀ (p : ℝ[X]) (ψ : Fk (n + 1)), (∀ k ≤ n + 1, 0 ≤ eval (↑k) p) → 0 ≤ ⟪ψ, ((aeval (num S φ (n + 1))) p) ψ⟫
    intro p ψ hp
    --> p : ℝ[X];  ψ : Fk (n + 1);  hp : ∀ k ≤ n + 1, 0 ≤ eval (↑k) p
    obtain ⟨L, L0, L1⟩ : ∃ L : ℝ[X], L.eval 0 = 1 ∧ ∀ k ≤ n, L.eval ((k : ℝ) + 1) = 0 := by
      refine ⟨∏ k ∈ range (n + 1), (1 - C ((k : ℝ) + 1)⁻¹ * X), by simp [eval_prod], fun k hk => ?_⟩
      --> k : ℕ;  hk : k ≤ n  ⊢ eval (↑k + 1) (∏ k ∈ range (n + 1), (1 - C (↑k + 1)⁻¹ * X)) = 0
      rw [eval_prod]; refine prod_eq_zero (mem_range_succ_iff.2 hk) ?_
      --> ⊢ eval (↑k + 1) (1 - C (↑k + 1)⁻¹ * X) = 0
      simp [inv_mul_cancel₀ (Nat.cast_add_one_ne_zero (R := ℝ) k)]
    obtain ⟨q, hq⟩ : X ∣ p - p.eval 0 • (L * L) := by rw [X_dvd_iff, coeff_zero_eq_eval_zero]; /-> ⊢ eval 0 (p - eval 0 p • (L * L)) = 0 -/ simp [L0]
    have s (r : ℝ[X]) (u v : Fk (n + 1)) : ⟪aeval (num S φ (n + 1)) r u, v⟫ = ⟪u, aeval (num S φ (n + 1)) r v⟫ := by
      simp only [aeval_eq_sum_range, LinearMap.sum_apply, LinearMap.smul_apply, sum_inner, inner_sum, real_inner_smul_left,
        real_inner_smul_right, LinearMap.IsSymmetric.pow (num_sym S φ) _ u v]
    have c (r : ℝ[X]) {k} (hk : k ∈ S) : an (φ k) (aeval (num S φ (n + 1)) r ψ) = aeval (num S φ n) (r.comp (X + 1)) (an (φ k) ψ) := by
      induction r using Polynomial.induction_on with
      --> a : ℝ
      --> ⊢ (an (φ k)) (((aeval (num S φ (n + 1))) (C a)) ψ) = ((aeval (num S φ n)) ((C a).comp (X + 1))) ((an (φ k)) ψ)
      | C a => simp
      --> a b : ℝ[X]
      --> ha : (an (φ k)) (((aeval (num S φ (n + 1))) a) ψ) = ((aeval (num S φ n)) (a.comp (X + 1))) ((an (φ k)) ψ)
      --> hb : (an (φ k)) (((aeval (num S φ (n + 1))) b) ψ) = ((aeval (num S φ n)) (b.comp (X + 1))) ((an (φ k)) ψ)
      --> ⊢ (an (φ k)) (((aeval (num S φ (n + 1))) (a + b)) ψ) = ((aeval (num S φ n)) ((a + b).comp (X + 1))) ((an (φ k)) ψ)
      | add a b ha hb => simp only [add_comp, map_add, LinearMap.add_apply, ha, hb]
      | monomial m a ha =>
        --> m : ℕ;  a : ℝ
        --> ha : (an (φ k)) (((aeval (num S φ (n + 1))) (C a * X ^ m)) ψ) = ((aeval (num S φ n)) ((C a * X ^ m).comp (X + 1))) ((an (φ k)) ψ)
        --> ⊢ (an (φ k)) (((aeval (num S φ (n + 1))) (C a * X ^ (m + 1))) ψ) = ((aeval (num S φ n)) ((C a * X ^ (m + 1)).comp (X + 1))) ((an (φ k)) ψ)
        rw [pow_succ, ← mul_assoc, mul_comm, mul_comp, map_mul, map_mul (aeval _) (X.comp _), Module.End.mul_apply, aeval_X, an_num h hS hk, ha]
        --> ⊢ (num S φ n) (((aeval (num S φ n)) ((C a * X ^ m).comp (X + 1))) ((an (φ k)) ψ)) + ((aeval (num S φ n)) ((C a * X ^ m).comp (X + 1))) ((an (φ k)) ψ) = ((aeval (num S φ n)) (X.comp (X + 1)) * (aeval (num S φ n)) ((C a * X ^ m).comp (X + 1))) ((an (φ k)) ψ)
        simp only [X_comp, map_add, aeval_X, map_one, Module.End.mul_apply, LinearMap.add_apply, Module.End.one_apply]
    rw [eq_add_of_sub_eq hq]
    --> ⊢ 0 ≤ ⟪ψ, ((aeval (num S φ (n + 1))) (X * q + eval 0 p • (L * L))) ψ⟫
    simp only [map_add, map_mul, map_smul, aeval_X, LinearMap.add_apply, LinearMap.smul_apply, Module.End.mul_apply,
      inner_add_right, real_inner_smul_right, num_succ, inner_sum, an_adj]
    --> ⊢ 0 ≤ ∑ x ∈ S, ⟪(an (φ x)) ψ, (an (φ x)) (((aeval (num S φ (n + 1))) q) ψ)⟫ + eval 0 p * ⟪ψ, ((aeval (num S φ (n + 1))) L) (((aeval (num S φ (n + 1))) L) ψ)⟫
    refine add_nonneg (sum_nonneg fun i hi => ?_) (mul_nonneg (by simpa using hp 0 (by omega)) (s _ _ _ ▸ real_inner_self_nonneg))
    --> i : ℕ;  hi : i ∈ S  ⊢ 0 ≤ ⟪(an (φ i)) ψ, (an (φ i)) (((aeval (num S φ (n + 1))) q) ψ)⟫
    rw [c q hi]
    --> ⊢ 0 ≤ ⟪(an (φ i)) ψ, ((aeval (num S φ n)) (q.comp (X + 1))) ((an (φ i)) ψ)⟫
    refine ih _ _ fun k hk => ?_
    --> k : ℕ;  hk : k ≤ n  ⊢ 0 ≤ eval (↑k) (q.comp (X + 1))
    have e := congrArg (eval ((k : ℝ) + 1)) hq
    --> e : eval (↑k + 1) (p - eval 0 p • (L * L)) = eval (↑k + 1) (X * q)
    have g := hp (k + 1) (by omega)
    --> g : 0 ≤ eval (↑(k + 1)) p
    simp [L1 k hk] at e g ⊢
    --> e : eval (↑k + 1) p = (↑k + 1) * eval (↑k + 1) q;  g : 0 ≤ eval (↑k + 1) p  ⊢ 0 ≤ eval (↑k + 1) q
    exact nonneg_of_mul_nonneg_right (e ▸ g) (by positivity)
open Polynomial in
theorem ON.cut {M φ} (h : ON M φ) {S} (hS : S ⊆ range M) (c : ℕ) (ψ : Fk (n + 2)) :
    0 ≤ c * (c + 1) * ⟪ψ, ψ⟫ - 2 * c * ∑ i ∈ S, ⟪an (φ i) ψ, an (φ i) ψ⟫ +
      ∑ i ∈ S, ∑ j ∈ S, ⟪an (φ j) (an (φ i) ψ), an (φ j) (an (φ i) ψ)⟫ := by
  have := num_poly h hS (n + 2) (X * X - (2 * c + 1 : ℝ) • X + (c * (c + 1) : ℝ) • 1) ψ fun k _ => by
    --> k : ℕ;  x✝ : k ≤ n + 2  ⊢ 0 ≤ eval (↑k) (X * X - (2 * ↑c + 1) • X + (↑c * (↑c + 1)) • 1)
    simp
    --> ⊢ 0 ≤ ↑k * ↑k - (2 * ↑c + 1) * ↑k + ↑c * (↑c + 1)
    rcases le_or_gt k c with g | g
    --> g : k ≤ c
    · have : (k : ℝ) ≤ c := by exact_mod_cast g
      nlinarith
    --> g : c < k
    · have : (c : ℝ) + 1 ≤ k := by exact_mod_cast g
      nlinarith
  --> this : 0 ≤ ⟪ψ, ((aeval (num S φ (n + 2))) (X * X - (2 * ↑c + 1) • X + (↑c * (↑c + 1)) • 1)) ψ⟫
  simp only [map_add, map_sub, map_mul, map_smul, map_one, aeval_X, LinearMap.add_apply, LinearMap.sub_apply, LinearMap.smul_apply,
    Module.End.mul_apply, Module.End.one_apply, inner_add_right, inner_sub_right, real_inner_smul_right] at this
  --> this : 0 ≤ ⟪ψ, (num S φ (n + 2)) ((num S φ (n + 2)) ψ)⟫ - (2 * ↑c + 1) * ⟪ψ, (num S φ (n + 2)) ψ⟫ + ↑c * (↑c + 1) * ⟪ψ, ψ⟫
  rw [num_succ, _root_.inner_sum, sum_congr rfl fun i hi => by rw [an_adj, an_num h hS hi]] at this
  --> this : 0 ≤ ∑ i ∈ S, ⟪(an (φ i)) ψ, (num S φ (n + 1)) ((an (φ i)) ψ) + (an (φ i)) ψ⟫ - … + ↑c * (↑c + 1) * ⟪ψ, ψ⟫
  simp only [num_succ, _root_.inner_sum, inner_add_right, an_adj, sum_add_distrib] at this
  --> this : 0 ≤ ∑ x ∈ S, ∑ x_1 ∈ S, ⟪(an (φ x_1)) ((an (φ x)) ψ), (an (φ x_1)) ((an (φ x)) ψ)⟫ + ∑ x ∈ S, ⟪(an (φ x)) ψ, (an (φ x)) ψ⟫ - (2 * ↑c + 1) * ∑ x ∈ S, ⟪(an (φ x)) ψ, (an (φ x)) ψ⟫ + ↑c * (↑c + 1) * ⟪ψ, ψ⟫
  linarith
end BB
end
end

-- Module Ene
section
noncomputable section
namespace BB
open QM Finset Numerics
open scoped RealInnerProductSpace Real
variable {n : ℕ}
def cou (x : Space) : ℝ := ‖x‖⁻¹
theorem weight_cou : Weight cou := by unfold cou; /-> ⊢ Weight fun x => ‖x‖⁻¹ -/ fun_prop
theorem weight_at {k : Space → ℝ} (h : Weight k) (C : Space) : Weight fun x => k (x - C) := h.comp (by fun_prop)
theorem cou_neg (x) : cou (-x) = cou x := by simp [cou]
def nuc (a : ℕ) : Space := !₂[nX a 0, nX a 1, nX a 2]
theorem nuc_ap (a) (k : Fin 3) : nuc a k = nX a k := by fin_cases k <;> rfl
theorem nsq (x : Space) : ‖x‖ ^ 2 = x 0 ^ 2 + x 1 ^ 2 + x 2 ^ 2 := by
  simp [EuclideanSpace.norm_sq_eq, Fin.sum_univ_three]
theorem nD_eq (a b) : nD a b = ‖nuc a - nuc b‖ ^ 2 := by simp [nsq, nD, nuc, sum_range_succ]
def Vn (x : Space) : ℝ := ∑ a ∈ range 6, nZ a * cou (x - nuc a)
theorem weight_Vn : Weight Vn := by have := weight_at weight_cou; unfold Vn; /-> this : ∀ (C : Space), Weight fun x => cou (x - C)  ⊢ Weight fun x => ∑ a ∈ range 6, nZ a * cou (x - nuc a) -/ fun_prop

def e1 (h : Frm) (ψ : Fk (n + 1)) : ℝ := (n.factorial : ℝ)⁻¹ * ∫ z, h (sl ψ z) (sl ψ z)
def e2 (k : Space → ℝ) (ψ : Fk (n + 2)) : ℝ := (n.factorial : ℝ)⁻¹ * ∫ z, pf2 k (sl2 ψ z) (sl2 ψ z)
theorem hasI_pf {V : Space → ℝ} (h : Weight V) (ψ : Fk (n + 1)) : HasI (fun z => pf V (sl ψ z) (sl ψ z)) (e1 (pf V) ψ) ∧
    HasI (fun x => (∑ i, V (x i)) * (ψ x * ψ x)) (e1 (pf V) ψ) := by
  obtain ⟨v, h1, h2⟩ := split1 ((h.comp (Onto.fst (F := Config n))).mul_rapid ((trial_cn ψ).mul_tempered (trial_cn ψ).tempered).rapid).integrable
  --> v : ℝ
  --> h1 : HasI (fun z => ∫ (y : Space), V (y, z).1 * (Sp.f ψ (cn (y, z).1 (y, z).2) * Sp.f ψ (cn (y, z).1 (y, z).2))) v
  --> h2 : HasI (fun x => ∑ i, V (x i, rm i x).1 * (Sp.f ψ (cn (x i, rm i x).1 (x i, rm i x).2) * Sp.f ψ (cn (x i, rm i x).1 (x i, rm i x).2))) v
  have h3 : HasI (fun z => pf V (sl ψ z) (sl ψ z)) v := h1.congr fun z => (pf_apply h (sl ψ z) (sl ψ z)).symm
  rw [e1, h3.2]; /-> ⊢ HasI (fun z => ((pf V) (sl ψ z)) (sl ψ z)) v ∧ HasI (fun x => (∑ i, V (x i)) * (Sp.f ψ x * Sp.f ψ x)) v -/ exact ⟨h3, h2.congr fun x => by simp only [sym_rm, sum_mul]⟩
theorem hasI_pf2 {k : Space → ℝ} (h : Weight k) (ψ : Fk (n + 2)) : HasI (fun z => pf2 k (sl2 ψ z) (sl2 ψ z)) (e2 k ψ) ∧
    HasI (fun x => (∑ i, ∑ j, k (x i - rm i x j)) * (ψ x * ψ x)) (e2 k ψ) := by
  obtain ⟨v, h1, h2⟩ := split2 (((weight_sub h).comp (Onto.fst (F := Config n))).mul_rapid ((trial_cn2 ψ).mul_tempered (trial_cn2 ψ).tempered).rapid).integrable
  --> v : ℝ
  --> h1 : HasI (fun z => ∫ (y : Space × Space), k ((y, z).1.1 - (y, z).1.2) * (Sp.f ψ (cn (y, z).1.1 (cn (y, z).1.2 (y, z).2)) * Sp.f ψ (cn (y, z).1.1 (cn (y, z).1.2 (y, z).2)))) v
  --> h2 : HasI (fun x => ∑ i, ∑ j, k (((x i, rm i x j), rm j (rm i x)).1.1 - ((x i, rm i x j), rm j (rm i x)).1.2) * (Sp.f ψ (cn ((x i, rm i x j), rm j (rm i x)).1.1 (cn ((x i, rm i x j), rm j (rm i x)).1.2 ((x i, rm i x j), rm j (rm i x)).2)) * Sp.f ψ (cn ((x i, rm i x j), rm j (rm i x)).1.1 (cn ((x i, rm i x j), rm j (rm i x)).1.2 ((x i, rm i x j), rm j (rm i x)).2)))) v
  have h3 : HasI (fun z => pf2 k (sl2 ψ z) (sl2 ψ z)) v := h1.congr fun z => (pf_apply (weight_sub h) (sl2 ψ z) (sl2 ψ z)).symm
  rw [e2, h3.2]; /-> ⊢ HasI … v ∧ HasI … v -/ exact ⟨h3, h2.congr fun x => by simp only [sym_rm2, sym_rm, sum_mul]⟩
theorem pd_sl (ψ : Fk (n + 1)) {x} (h : DifferentiableAt ℝ ψ.f x) (i k) :
    pd (unit k) (sl ψ (rm i x)).f (x i) = pd (unitOf i k) ψ.f x := by
  have e : (sl ψ (rm i x)).f = ψ.f ∘ Function.update x i := by
    ext y; rw [Function.comp, ← sym_rm ψ i (Function.update x i y), sl_ap]; congr 2
    --> y : Space  ⊢ y = Function.update x i y i
    · simp
    --> y : Space  ⊢ rm i x = rm i (Function.update x i y)
    · ext1 j; /-> j : Fin n  ⊢ rm i x j = rm i (Function.update x i y) j -/ simp [rm]
  have h2 : HasFDerivAt ψ.f (fderiv ℝ ψ.f x) (Function.update x i (x i)) := by simpa using h.hasFDerivAt
  rw [pd, e, (h2.comp (x i) (hasFDerivAt_update x (x i))).fderiv, pd, ContinuousLinearMap.comp_apply]
  --> ⊢ (fderiv ℝ (Sp.f ψ) x) ((ContinuousLinearMap.pi (Pi.single i (ContinuousLinearMap.id ℝ Space))) (unit k)) = (fderiv ℝ (Sp.f ψ) x) (unitOf i k)
  congr 1; ext1 j; by_cases g : j = i
  --> j : Fin (n + 1);  g : j = i
  --> ⊢ (ContinuousLinearMap.pi (Pi.single i (ContinuousLinearMap.id ℝ Space))) (unit k) j = unitOf i k j
  · subst g; /-> e : Sp.f (sl ψ (rm j x)) = Sp.f ψ ∘ Function.update x j;  h2 : HasFDerivAt (Sp.f ψ) (fderiv ℝ (Sp.f ψ) x) (Function.update x j (x j))  ⊢ (ContinuousLinearMap.pi (Pi.single j (ContinuousLinearMap.id ℝ Space))) (unit k) j = unitOf j k j -/ simp [unitOf]
  --> j : Fin (n + 1);  g : ¬j = i
  --> ⊢ (ContinuousLinearMap.pi (Pi.single i (ContinuousLinearMap.id ℝ Space))) (unit k) j = unitOf i k j
  · simp [unitOf, g]
theorem hasI_kin (ψ : Fk (n + 1)) : HasI (fun z => kin (sl ψ z) (sl ψ z)) (e1 kin ψ) ∧
    HasI (fun x => ∑ i, gradSqOf i ψ.f x / 2) (e1 kin ψ) := by
  have a : ∀ᵐ x, ∀ i, gradSqOf i ψ.f x = gradSq (sl ψ (rm i x)).f (x i) := by
    filter_upwards [ψ.trial.ae_differentiableAt] with x h i
    --> x : Config (n + 1);  h : DifferentiableAt ℝ (fun x => Sp.f ψ x) x;  i : Fin (n + 1)
    simp only [gradSq, gradSqOf, pd_sl ψ h]
  have b : Integrable fun p : Space × Config n => gradSq (sl ψ p.2).f p.1 :=
    ((mp_rm (n := n) 0).integrable_comp_emb (MeasurableEquiv.piFinSuccAbove (fun _ : Fin (n + 1) => Space) 0).measurableEmbedding).1
      ((Rapid.gradSqOf ψ.trial 0).integrable.congr (a.mono fun x h => h 0))
  obtain ⟨v, h1, h2⟩ := split1 (b.div_const 2)
  --> v : ℝ;  h1 : HasI (fun z => ∫ (y : Space), gradSq (Sp.f (sl ψ (y, z).2)) (y, z).1 / 2) v
  --> h2 : HasI (fun x => ∑ i, gradSq (Sp.f (sl ψ (x i, rm i x).2)) (x i, rm i x).1 / 2) v
  have h3 : HasI (fun z => kin (sl ψ z) (sl ψ z)) v := h1.congr fun z => by rw [kin_self, integral_div]
  rw [e1, h3.2]; /-> ⊢ HasI (fun z => (kin (sl ψ z)) (sl ψ z)) v ∧ HasI (fun x => ∑ i, gradSqOf i (Sp.f ψ) x / 2) v -/ exact ⟨h3, h2.congr_ae (a.mono fun x h => by simp only [h])⟩
theorem sum_pairs {k : Space → ℝ} (e : ∀ x, k (-x) = k x) (x : Config (n + 1)) :
    ∑ i, ∑ j, k (x i - rm i x j) = 2 * ∑ i, ∑ j ∈ Iio i, k (x i - x j) := by
  have a (i) : ∑ j, k (x i - rm i x j) = ∑ j, ((if j < i then k (x i - x j) else 0) + if i < j then k (x j - x i) else 0) := by
    rw [Fin.sum_univ_succAbove _ i]; simp only [lt_irrefl, if_false, zero_add]
    --> ⊢ ∑ j, k (x i - rm i x j) = ∑ i_1, ((if i.succAbove i_1 < i then k (x i - x (i.succAbove i_1)) else 0) + if i < i.succAbove i_1 then k (x (i.succAbove i_1) - x i) else 0)
    refine sum_congr rfl fun j _ => ?_
    --> j : Fin n;  x✝ : j ∈ univ
    --> ⊢ k (x i - rm i x j) = (if i.succAbove j < i then k (x i - x (i.succAbove j)) else 0) + if i < i.succAbove j then k (x (i.succAbove j) - x i) else 0
    rcases (Fin.succAbove_ne i j).lt_or_gt with h | h
    --> h : i.succAbove j < i
    · simp [h, h.not_gt, rm]
    --> h : i < i.succAbove j
    · rw [← e]; /-> ⊢ k (-(x i - rm i x j)) = … -/ simp [h, h.not_gt, rm]
  simp only [a, sum_add_distrib]
  --> ⊢ ((∑ x_1, ∑ x_2, if x_2 < x_1 then k (x x_1 - x x_2) else 0) + ∑ x_1, ∑ x_2, if x_1 < x_2 then k (x x_2 - x x_1) else 0) = 2 * ∑ i, ∑ j < i, k (x i - x j)
  rw [sum_comm (f := fun i j => if i < j then k (x j - x i) else 0), ← two_mul]
  --> ⊢ (2 * ∑ x_1, ∑ x_2, if x_2 < x_1 then k (x x_1 - x x_2) else 0) = 2 * ∑ i, ∑ j < i, k (x i - x j)
  simp only [← sum_filter, filter_gt_eq_Iio]

theorem nuclei_eq : nuclei = nucleiOf 6 nZ nX := by simp [nuclei, nucleiOf, List.range_succ, nZ, nX]
theorem part_eq : particles = moving 19 (fun _ => 1) (fun _ => -1) (fun _ => 0) [0] nuclei := by
  unfold particles; /-> ⊢ moving 19 ![1, 1, 1, 1, 1, 1, 1, 1, 1, 1, 1, 1, 1, 1, 1, 1, 1, 1, 1] ![-1, -1, -1, -1, -1, -1, -1, -1, -1, -1, -1, -1, -1, -1, -1, -1, -1, -1, -1] ![0, 0, 0, 0, 0, 0, 0, 0, 0, 0, 0, 0, 0, 0, 0, 0, 0, 0, 0] [0] nuclei = … -/ congr 1 <;> simp only [Matrix.vec_single_eq_const, Matrix.vecCons_const]
theorem pot_eq (x) : particles.potential x = ∑ i, ∑ j ∈ Iio i, cou (x i - x j) - ∑ i, Vn (x i) + enuc := by
  simp only [part_eq, moving, nuclei_eq, sum_nucleiOf, nuclearRepulsion_nucleiOf, ← sum_sub_distrib]
  --> ⊢ ∑ x_1, (∑ x_2 < x_1, -1 * -1 / ‖x x_1 - x x_2‖ + ∑ x_2 ∈ range 6, -1 * nZ x_2 / ‖x x_1 - !₂[nX x_2 0, nX x_2 1, nX x_2 2]‖) + ∑ a ∈ range 6, ∑ b ∈ range a, nZ a * nZ b / √(∑ k ∈ range 3, (nX a k - nX b k) ^ 2) = ∑ x_1, (∑ j < x_1, cou (x x_1 - x j) - Vn (x x_1)) + enuc
  refine congrArg₂ _ (sum_congr rfl fun i _ => ?_) rfl
  --> i : Fin 19;  x✝ : i ∈ univ
  --> ⊢ ∑ x_1 < i, -1 * -1 / ‖x i - x x_1‖ + ∑ x_1 ∈ range 6, -1 * nZ x_1 / ‖x i - !₂[nX x_1 0, nX x_1 1, nX x_1 2]‖ = ∑ j < i, cou (x i - x j) - Vn (x i)
  simp [cou, Vn, nuc, div_eq_mul_inv, ← sub_eq_add_neg]
theorem kin_eq (f x) : kinetic particles.mass f x = ∑ i, gradSqOf i f x / 2 := by simp [kinetic_eq, part_eq, moving]
def En (ψ : Fk 19) : ℝ := e1 kin ψ - e1 (pf Vn) ψ + 2⁻¹ * e2 cou ψ + enuc * ⟪ψ, ψ⟫
theorem hasI_En (ψ : Fk 19) : HasI (fun x => kinetic particles.mass ψ.f x + particles.potential x * ψ x ^ 2) (En ψ) :=
  ((((hasI_kin ψ).2.sub (hasI_pf weight_Vn ψ).2).add ((hasI_pf2 weight_cou ψ).2.mul _)).add ((hasI ψ ψ).mul _)).congr fun x => by
    --> ⊢ ∑ i, gradSqOf i (Sp.f ψ) x / 2 - (∑ i, Vn (x i)) * (Sp.f ψ x * Sp.f ψ x) + 2⁻¹ * ((∑ i, ∑ j, cou (x i - rm i x j)) * (Sp.f ψ x * Sp.f ψ x)) + enuc * (Sp.f ψ x * Sp.f ψ x) = kinetic particles.mass (Sp.f ψ) x + particles.potential x * Sp.f ψ x ^ 2
    rw [sum_pairs cou_neg, pot_eq, kin_eq]; /-> ⊢ … + 2⁻¹ * ((2 * ∑ i, ∑ j < i, cou (x i - x j)) * (Sp.f ψ x * Sp.f ψ x)) + enuc * (Sp.f ψ x * Sp.f ψ x) = ∑ i, gradSqOf i (Sp.f ψ) x / 2 + (∑ i, ∑ j < i, cou (x i - x j) - ∑ i, Vn (x i) + enuc) * Sp.f ψ x ^ 2 -/ ring
theorem regular : Regular particles := by
  rw [part_eq]
  --> ⊢ Regular (moving 19 (fun x => 1) (fun x => -1) (fun x => 0) [0] nuclei)
  exact Mild.regular ((Mild.sum _ fun i => (Mild.sum _ fun j => Mild.div_norm (Energy.pair i j) _).add
    (Mild.list_sum nuclei fun a => Mild.div_norm (Energy.nucleus i a.2) _)).add (Mild.const _)) (fun _ => one_pos) (sector_labels _ _)
theorem inner_19 (ψ : Fk 19) : ⟪ψ, ψ⟫ = ((19).factorial : ℝ)⁻¹ * ∫ x, ψ x ^ 2 := by simp only [sq]; /-> ⊢ ⟪ψ, ψ⟫ = (↑(Nat.factorial 19))⁻¹ * ∫ (x : Config 19), Sp.f ψ x * Sp.f ψ x -/ rfl
theorem upper_of {E : ℝ} (ψ : Fk 19) (h : En ψ < E * ⟪ψ, ψ⟫) : ¬Claim E := by
  refine not_le.2 (regular.groundEnergy_lt (φ := ψ.f) ?_ ?_)
  --> ⊢ Admits particles.Allowed (Sp.f ψ)
  · rw [part_eq]
    --> ⊢ Admits (moving 19 (fun x => 1) (fun x => -1) (fun x => 0) [0] nuclei).Allowed (Sp.f ψ)
    exact (smoothable_labels _ _).admits ψ.trial fun i j _ _ x => by simpa using sym ψ (ms_perm (Equiv.swap i j) x)
  --> ⊢ particles.energy (Sp.f ψ) < E * ∫ (x : Config 19), Sp.f ψ x ^ 2
  · rw [← (hasI_En ψ).2, inner_19, mul_left_comm] at h
    --> h : (↑(Nat.factorial 19))⁻¹ * ∫ (z : Config 19), (fun x => kinetic particles.mass (Sp.f ψ) x + particles.potential x * Sp.f ψ x ^ 2) z < (↑(Nat.factorial 19))⁻¹ * (E * ∫ (x : Config 19), Sp.f ψ x ^ 2)
    exact lt_of_mul_lt_mul_left h (by positivity)
theorem En_ge {w U : Space → ℝ} (hw : Weight w) (hU : Weight U) (pk : PosKernel fun x y => w (x - y)) (q : ℕ → ℝ) (C δ : ℝ)
    (e : ∀ x, U x = Vn x - ∑ a ∈ range 6, q a * w (x - nuc a) + C) (ψ : Fk 19) :
    e1 kin ψ - e1 (pf U) ψ + 2⁻¹ * e2 (fun x => cou x - w x + δ) ψ +
      (enuc + 19 * C - 171 * δ - 19 * w 0 / 2 - (∑ a ∈ range 6, ∑ b ∈ range 6, q a * w (nuc a - nuc b) * q b) / 2) * ⟪ψ, ψ⟫ ≤ En ψ := by
  have hW : Weight fun x => cou x - w x + δ := by have := weight_cou; /-> this : Weight cou -/ fun_prop
  refine ((((hasI_kin ψ).2.sub (hasI_pf hU ψ).2).add ((hasI_pf2 hW ψ).2.mul _)).add ((hasI ψ ψ).mul _)).le (hasI_En ψ) fun x => ?_
  --> x : Config (18 + 1)
  --> ⊢ ∑ i, gradSqOf i (Sp.f ψ) x / 2 - (∑ i, U (x i)) * (Sp.f ψ x * Sp.f ψ x) + 2⁻¹ * ((∑ i, ∑ j, (cou (x i - rm i x j) - w (x i - rm i x j) + δ)) * (Sp.f ψ x * Sp.f ψ x)) + … * (Sp.f ψ x * Sp.f ψ x) ≤ kinetic particles.mass (Sp.f ψ) x + particles.potential x * Sp.f ψ x ^ 2
  have o := mul_le_mul_of_nonneg_right (pk.onsager x (range 6) q nuc) (mul_self_nonneg (ψ x))
  --> o : (∑ i, (∑ a ∈ range 6, q a * w (x i - nuc a) - w (x i - x i) / 2) - (∑ a ∈ range 6, ∑ b ∈ range 6, q a * w (nuc a - nuc b) * q b) / 2) * (Sp.f ψ x * Sp.f ψ x) ≤ (∑ i, ∑ j < i, w (x i - x j)) * (Sp.f ψ x * Sp.f ψ x)
  simp only [e, sum_add_distrib, sum_sub_distrib, sub_self, sum_const, card_univ, Fintype.card_fin, nsmul_eq_mul] at o ⊢
  --> o : (∑ x_1, ∑ a ∈ range 6, q a * w (x x_1 - nuc a) - ↑(18 + 1) * (w 0 / 2) - …) * (Sp.f ψ x * Sp.f ψ x) ≤ …
  --> ⊢ ∑ i, gradSqOf i (Sp.f ψ) x / 2 - (∑ x_1, Vn (x x_1) - ∑ x_1, ∑ a ∈ range 6, q a * w (x x_1 - nuc a) + ↑(18 + 1) * C) * (Sp.f ψ x * Sp.f ψ x) + 2⁻¹ * ((∑ x_1, ∑ x_2, cou (x x_1 - rm x_1 x x_2) - ∑ x_1, ∑ x_2, w (x x_1 - rm x_1 x x_2) + ↑(17 + 1 + 1) * (↑(17 + 1) * δ)) * (Sp.f ψ x * Sp.f ψ x)) + … ≤ …
  rw [sum_pairs cou_neg, sum_pairs (k := w) fun x => by simpa using pk.symm 0 x, pot_eq, kin_eq]
  --> ⊢ … + 2⁻¹ * ((2 * ∑ i, ∑ j < i, cou (x i - x j) - 2 * ∑ i, ∑ j < i, w (x i - x j) + ↑(17 + 1 + 1) * (↑(17 + 1) * δ)) * (Sp.f ψ x * Sp.f ψ x)) + … ≤ ∑ i, gradSqOf i (Sp.f ψ) x / 2 + (∑ i, ∑ j < i, cou (x i - x j) - ∑ i, Vn (x i) + enuc) * Sp.f ψ x ^ 2
  push_cast at o ⊢; linarith

def rfx (k : Bool) : Space ≃ₗᵢ[ℝ] Space :=
  LinearIsometryEquiv.piLpCongrRight 2 fun j => if j = (if k then 0 else 1) then .neg ℝ else .refl ℝ ℝ
theorem rfx_ap (k x j) : rfx k x j = (if j = (if k then 0 else 1) then -1 else 1) * x j := by
  simp only [rfx, LinearIsometryEquiv.piLpCongrRight_apply]; /-> ⊢ (if j = if k = true then 0 else 1 then LinearIsometryEquiv.neg ℝ else LinearIsometryEquiv.refl ℝ ℝ) (x.ofLp j) = … -/ split_ifs <;> simp
@[simp] theorem rfx_rfx (k x) : rfx k (rfx k x) = x := by ext j; simp only [rfx_ap]; /-> j : Fin 3  ⊢ (if j = if k = true then 0 else 1 then -1 else 1) * ((if j = if k = true then 0 else 1 then -1 else 1) * x.ofLp j) = x.ofLp j -/ split_ifs <;> simp
def rfc (k : Bool) : Config n ≃L[ℝ] Config n := ContinuousLinearEquiv.piCongrRight fun _ => (rfx k).toContinuousLinearEquiv
@[simp] theorem rfc_ap (k) (x : Config n) (i) : rfc k x i = rfx k (x i) := rfl
@[simp] theorem rfc_rfc (k) (x : Config n) : rfc k (rfc k x) = x := by ext1; /-> x✝ : Fin n  ⊢ (rfc k) ((rfc k) x) x✝ = x x✝ -/ simp
theorem int_rfc (k) (F : Config n → ℝ) : ∫ x, F (rfc k x) = ∫ x, F x :=
  MeasurePreserving.integral_comp (f := rfc k) (volume_preserving_pi fun _ => (rfx k).measurePreserving) (rfc k).toHomeomorph.measurableEmbedding F
theorem int_rfx (k) (F : Space → ℝ) : ∫ x, F (rfx k x) = ∫ x, F x :=
  (rfx k).measurePreserving.integral_comp (rfx k).toHomeomorph.measurableEmbedding F
theorem norm_rfx (k x y) : ‖rfx k x - y‖ = ‖x - rfx k y‖ := by rw [← (rfx k).norm_map, map_sub, rfx_rfx]
theorem rfx_nuc (k a) : rfx k (nuc a) = nuc (if k then a else if a = 3 then 4 else if a = 4 then 3 else a) := by
  ext j; rw [rfx_ap, nuc_ap, nuc_ap]
  --> j : Fin 3  ⊢ (if j = if k = true then 0 else 1 then -1 else 1) * nX a ↑j = nX … ↑j
  by_cases h : a = 3; swap; by_cases g : a = 4
  --> h : ¬a = 3;  g : a = 4
  all_goals cases k <;> fin_cases j <;> simp [nX, *]
def rf (k : Bool) (ψ : Fk n) : Fk n := Sp.mk (fun x => ψ (rfc k x)) (ψ.trial.comp (Proper.equiv _)) fun x y h => by
  --> ⊢ (fun x => Sp.f ψ ((rfc k) x)) x = (fun x => Sp.f ψ ((rfc k) x)) y
  obtain ⟨σ, rfl⟩ := perm_of_ms h
  --> σ : Equiv.Perm (Fin n);  h : ms (y ∘ ⇑σ) = ms y
  --> ⊢ (fun x => Sp.f ψ ((rfc k) x)) (y ∘ ⇑σ) = (fun x => Sp.f ψ ((rfc k) x)) y
  exact sym ψ (ms_perm σ (rfc k y))
theorem rf_ap (k) (ψ : Fk n) (x) : rf k ψ x = ψ (rfc k x) := rfl
theorem En_rf (k) (ψ : Fk 19) : En (rf k ψ) = En ψ := by
  rw [← (hasI_En _).2, ← (hasI_En _).2]; congr 1
  --> ⊢ ∫ (z : Config 19), (fun x => kinetic particles.mass (Sp.f (rf k ψ)) x + particles.potential x * Sp.f (rf k ψ) x ^ 2) z = ∫ (z : Config 19), (fun x => kinetic particles.mass (Sp.f ψ) x + particles.potential x * Sp.f ψ x ^ 2) z
  refine Eq.trans ?_ (int_rfc k _); congr 1; ext x
  --> x : Config 19
  --> ⊢ … x = kinetic particles.mass (Sp.f ψ) ((rfc k) x) + particles.potential ((rfc k) x) * Sp.f ψ ((rfc k) x) ^ 2
  have v (y) : Vn (rfx k y) = Vn y := by
    simp only [Vn, cou, norm_rfx, rfx_nuc]; cases k <;> simp [sum_range_succ, nZ]; /-> ⊢ 5 * ‖y - nuc 0‖⁻¹ + 4 * ‖y - nuc 1‖⁻¹ + 7 * ‖y - nuc 2‖⁻¹ + ‖y - nuc 4‖⁻¹ + ‖y - nuc 3‖⁻¹ = 5 * ‖y - nuc 0‖⁻¹ + 4 * ‖y - nuc 1‖⁻¹ + 7 * ‖y - nuc 2‖⁻¹ + ‖y - nuc 3‖⁻¹ + ‖y - nuc 4‖⁻¹ -/ ring
  have d (i j) : pd (unitOf i j) (rf k ψ).f x ^ 2 = pd (unitOf i j) ψ.f (rfc k x) ^ 2 := by
    have : rfc k (unitOf i j) = (if j = (if k then 0 else 1) then -1 else 1 : ℝ) • unitOf i j := by
      ext a b; rw [rfc_ap, rfx_ap, Pi.smul_apply, PiLp.smul_apply]
      --> a : Fin 19;  b : Fin 3
      --> ⊢ (if b = if k = true then 0 else 1 then -1 else 1) * (unitOf i j a).ofLp b = … • (unitOf i j a).ofLp b
      by_cases h : b = j; /-> h : b = j -/ · rw [h]; /-> ⊢ … * (unitOf i j a).ofLp j = (if j = if k = true then 0 else 1 then -1 else 1) • (unitOf i j a).ofLp j -/ rfl
      --> h : ¬b = j
      by_cases g : a = i <;> simp [unitOf, unit, h, g]
    change fderiv ℝ (ψ.f ∘ rfc k) x _ ^ 2 = _
    --> ⊢ (fderiv ℝ (Sp.f ψ ∘ ⇑(rfc k)) x) (unitOf i j) ^ 2 = pd (unitOf i j) (Sp.f ψ) ((rfc k) x) ^ 2
    rw [(rfc k).comp_right_fderiv, ContinuousLinearMap.comp_apply, ContinuousLinearEquiv.coe_coe, this, map_smul, pd]
    --> ⊢ ((if j = if k = true then 0 else 1 then -1 else 1) • (fderiv ℝ (Sp.f ψ) ((rfc k) x)) (unitOf i j)) ^ 2 = (fderiv ℝ (Sp.f ψ) ((rfc k) x)) (unitOf i j) ^ 2
    split_ifs <;> simp
  simp only [kin_eq, gradSqOf, d, pot_eq, rfc_ap, v, cou, norm_rfx, rfx_rfx]; /-> ⊢ ∑ x_1, (∑ x_2, pd (unitOf x_1 x_2) (Sp.f ψ) ((rfc k) x) ^ 2) / 2 + (∑ i, ∑ j < i, ‖x i - x j‖⁻¹ - ∑ i, Vn (x i) + enuc) * Sp.f (rf k ψ) x ^ 2 = ∑ x_1, (∑ x_2, pd (unitOf x_1 x_2) (Sp.f ψ) ((rfc k) x) ^ 2) / 2 + (∑ i, ∑ j < i, ‖x i - x j‖⁻¹ - ∑ i, Vn (x i) + enuc) * Sp.f ψ ((rfc k) x) ^ 2 -/ rfl
theorem En_par (φ ψ : Fk 19) : En (φ + ψ) + En (φ - ψ) = 2 * (En φ + En ψ) := by
  have a (h : Frm) (H : ∀ ψ : Fk 19, HasI (fun z => h (sl ψ z) (sl ψ z)) (e1 h ψ)) :=
    ((H (φ + ψ)).add (H (φ - ψ))).eq (((H φ).add (H ψ)).mul 2) fun z => by
      --> h : Frm;  H : ∀ (ψ : Fk 19), HasI (fun z => (h (sl ψ z)) (sl ψ z)) (e1 h ψ);  z : Config 18
      --> ⊢ (h (sl (φ + ψ) z)) (sl (φ + ψ) z) + (h (sl (φ - ψ) z)) (sl (φ - ψ) z) = 2 * ((h (sl φ z)) (sl φ z) + (h (sl ψ z)) (sl ψ z))
      rw [show sl (φ + ψ) z = sl φ z + sl ψ z from rfl, show sl (φ - ψ) z = sl φ z - sl ψ z from rfl]
      --> ⊢ (h (sl φ z + sl ψ z)) (sl φ z + sl ψ z) + (h (sl φ z - sl ψ z)) (sl φ z - sl ψ z) = …
      simp only [map_add, map_sub, LinearMap.add_apply, LinearMap.sub_apply]; /-> ⊢ (h (sl φ z)) (sl φ z) + (h (sl ψ z)) (sl φ z) + ((h (sl φ z)) (sl ψ z) + (h (sl ψ z)) (sl ψ z)) + ((h (sl φ z)) (sl φ z) - (h (sl ψ z)) (sl φ z) - ((h (sl φ z)) (sl ψ z) - (h (sl ψ z)) (sl ψ z))) = … -/ ring
  --> a : ∀ (h : Frm), (∀ (ψ : Fk 19), HasI (fun z => (h (sl ψ z)) (sl ψ z)) (e1 h ψ)) → e1 h (φ + ψ) + e1 h (φ - ψ) = 2 * (e1 h φ + e1 h ψ)
  have H (ψ : Fk 19) := (hasI_pf2 weight_cou ψ).1
  --> H : ∀ (ψ : Fk 19), HasI (fun z => ((pf2 cou) (sl2 ψ z)) (sl2 ψ z)) (e2 cou ψ)
  have b := ((H (φ + ψ)).add (H (φ - ψ))).eq (((H φ).add (H ψ)).mul 2) fun z => by
    --> z : Config 17
    --> ⊢ ((pf2 cou) (sl2 (φ + ψ) z)) (sl2 (φ + ψ) z) + ((pf2 cou) (sl2 (φ - ψ) z)) (sl2 (φ - ψ) z) = 2 * (((pf2 cou) (sl2 φ z)) (sl2 φ z) + ((pf2 cou) (sl2 ψ z)) (sl2 ψ z))
    rw [show sl2 (φ + ψ) z = sl2 φ z + sl2 ψ z from rfl, show sl2 (φ - ψ) z = sl2 φ z - sl2 ψ z from rfl]
    --> ⊢ ((pf2 cou) (sl2 φ z + sl2 ψ z)) (sl2 φ z + sl2 ψ z) + ((pf2 cou) (sl2 φ z - sl2 ψ z)) (sl2 φ z - sl2 ψ z) = …
    simp only [map_add, map_sub, LinearMap.add_apply, LinearMap.sub_apply]; /-> ⊢ ((pf2 cou) (sl2 φ z)) (sl2 φ z) + ((pf2 cou) (sl2 ψ z)) (sl2 φ z) + (((pf2 cou) (sl2 φ z)) (sl2 ψ z) + ((pf2 cou) (sl2 ψ z)) (sl2 ψ z)) + (((pf2 cou) (sl2 φ z)) (sl2 φ z) - ((pf2 cou) (sl2 ψ z)) (sl2 φ z) - (((pf2 cou) (sl2 φ z)) (sl2 ψ z) - ((pf2 cou) (sl2 ψ z)) (sl2 ψ z))) = … -/ ring
  --> b : e2 cou (φ + ψ) + e2 cou (φ - ψ) = 2 * (e2 cou φ + e2 cou ψ)
  simp only [En, inner_add_left, inner_add_right, inner_sub_left, inner_sub_right]
  --> ⊢ e1 kin (φ + ψ) - e1 (pf Vn) (φ + ψ) + 2⁻¹ * e2 cou (φ + ψ) + enuc * (⟪φ, φ⟫ + ⟪ψ, φ⟫ + (⟪φ, ψ⟫ + ⟪ψ, ψ⟫)) + (e1 kin (φ - ψ) - e1 (pf Vn) (φ - ψ) + 2⁻¹ * e2 cou (φ - ψ) + enuc * (⟪φ, φ⟫ - ⟪ψ, φ⟫ - (⟪φ, ψ⟫ - ⟪ψ, ψ⟫))) = 2 * (e1 kin φ - e1 (pf Vn) φ + 2⁻¹ * e2 cou φ + enuc * ⟪φ, φ⟫ + (e1 kin ψ - e1 (pf Vn) ψ + 2⁻¹ * e2 cou ψ + enuc * ⟪ψ, ψ⟫))
  linarith [a _ fun ψ => (hasI_kin ψ).1, a _ fun ψ => (hasI_pf weight_Vn ψ).1]
def Sec (ψ : Fk n) : Prop := ∀ k, ∃ s : ℝ, s * s = 1 ∧ ∀ x, ψ (rfc k x) = s * ψ x
theorem lower_of {E : ℝ} (h : ∀ ψ : Fk 19, Sec ψ → E * ⟪ψ, ψ⟫ ≤ En ψ) : Claim E := by
  have st (k) (ψ : Fk 19) (H : ∀ s : ℝ, s * s = 1 → E * ⟪ψ + s • rf k ψ, ψ + s • rf k ψ⟫ ≤ En (ψ + s • rf k ψ)) : E * ⟪ψ, ψ⟫ ≤ En ψ := by
    have a := H 1 (by simp); have b := H (-1) (by simp); have c := En_par ψ (rf k ψ)
    --> a : E * ⟪ψ + 1 • rf k ψ, ψ + 1 • rf k ψ⟫ ≤ En (ψ + 1 • rf k ψ)
    --> b : E * ⟪ψ + -1 • rf k ψ, ψ + -1 • rf k ψ⟫ ≤ En (ψ + -1 • rf k ψ)
    --> c : En (ψ + rf k ψ) + En (ψ - rf k ψ) = 2 * (En ψ + En (rf k ψ))
    have d : ⟪rf k ψ, rf k ψ⟫ = ⟪ψ, ψ⟫ := congrArg (_ * ·) (int_rfc k fun x => ψ x * ψ x)
    simp only [one_smul, neg_smul, ← sub_eq_add_neg, inner_add_left, inner_add_right, inner_sub_left, inner_sub_right, En_rf, d] at a b c
    --> a : E * (⟪ψ, ψ⟫ + ⟪rf k ψ, ψ⟫ + (⟪ψ, rf k ψ⟫ + ⟪ψ, ψ⟫)) ≤ En (ψ + rf k ψ)
    --> b : E * (⟪ψ, ψ⟫ - ⟪rf k ψ, ψ⟫ - (⟪ψ, rf k ψ⟫ - ⟪ψ, ψ⟫)) ≤ En (ψ - rf k ψ)
    --> c : En (ψ + rf k ψ) + En (ψ - rf k ψ) = 2 * (En ψ + En ψ)
    linarith
  have all (ψ : Fk 19) : E * ⟪ψ, ψ⟫ ≤ En ψ := st true _ fun s hs => st false _ fun t ht => h _ fun k => by
    --> ψ : Fk 19;  s : ℝ;  hs : s * s = 1;  t : ℝ;  ht : t * t = 1;  k : Bool
    --> ⊢ ∃ s_1, s_1 * s_1 = 1 ∧ ∀ (x : Config 19), Sp.f (ψ + s • rf true ψ + t • rf false (ψ + s • rf true ψ)) ((rfc k) x) = s_1 * Sp.f (ψ + s • rf true ψ + t • rf false (ψ + s • rf true ψ)) x
    have c (x : Config 19) : rfc false (rfc true x) = rfc true (rfc false x) := by ext i j; simp only [rfc_ap, rfx_ap]; /-> i : Fin 19;  j : Fin 3  ⊢ (if j = if false = true then 0 else 1 then -1 else 1) * ((if j = if True then 0 else 1 then -1 else 1) * (x i).ofLp j) = (if j = if True then 0 else 1 then -1 else 1) * ((if j = if false = true then 0 else 1 then -1 else 1) * (x i).ofLp j) -/ ring
    cases k
    --> ⊢ ∃ s_1, s_1 * s_1 = 1 ∧ ∀ (x : Config 19), Sp.f … ((rfc false) x) = …
    · refine ⟨t, ht, fun x => ?_⟩; simp only [Sp.add_apply, Sp.smul_apply, rf_ap, rfc_rfc]; /-> x : Config 19  ⊢ Sp.f ψ ((rfc false) x) + s * Sp.f ψ ((rfc true) ((rfc false) x)) + t * (Sp.f ψ x + s * Sp.f ψ ((rfc true) x)) = t * (Sp.f ψ x + s * Sp.f ψ ((rfc true) x) + t * (Sp.f ψ ((rfc false) x) + s * Sp.f ψ ((rfc true) ((rfc false) x)))) -/ grind
    --> ⊢ ∃ s_1, s_1 * s_1 = 1 ∧ ∀ (x : Config 19), Sp.f … ((rfc true) x) = …
    · refine ⟨s, hs, fun x => ?_⟩; simp only [Sp.add_apply, Sp.smul_apply, rf_ap, rfc_rfc, c]; /-> x : Config 19  ⊢ Sp.f ψ ((rfc true) x) + s * Sp.f ψ x + t * (Sp.f ψ ((rfc true) ((rfc false) x)) + s * Sp.f ψ ((rfc false) x)) = s * (Sp.f ψ x + s * Sp.f ψ ((rfc true) x) + t * (Sp.f ψ ((rfc false) x) + s * Sp.f ψ ((rfc true) ((rfc false) x)))) -/ grind
  refine regular.le_groundEnergy_iff.2 fun f hf ha => ?_
  --> f : (Fin 19 → Space) → ℝ;  hf : Test f;  ha : particles.Allowed f
  --> ⊢ E * ∫ (x : Fin 19 → Space), f x ^ 2 ≤ particles.energy f
  have p (σ : Equiv.Perm (Fin 19)) : ∀ x, f (x ∘ σ) = f x := by
    rw [part_eq] at ha
    --> ha : (moving 19 (fun x => 1) (fun x => -1) (fun x => 0) [0] nuclei).Allowed f
    induction σ using Equiv.Perm.swap_induction_on with
    --> ⊢ ∀ (x : Fin 19 → Space), f (x ∘ ⇑1) = f x
    | one => exact fun _ => rfl
    --> i j : Fin 19;  e : i ≠ j;  ih : ∀ (x : Fin 19 → Space), f (x ∘ ⇑σ) = f x
    --> ⊢ ∀ (x : Fin 19 → Space), f (x ∘ ⇑(Equiv.swap i j * σ)) = f x
    | swap_mul σ i j e ih => exact fun x => (ih (x ∘ Equiv.swap i j)).trans (by simpa using ha i j e rfl x)
  have := all (Sp.mk f hf.trial fun x y e => by obtain ⟨σ, rfl⟩ := perm_of_ms e; /-> y : Config 19;  σ : Equiv.Perm (Fin 19);  e : ms (y ∘ ⇑σ) = ms y  ⊢ f (y ∘ ⇑σ) = f y -/ exact p σ y)
  --> this : E * ⟪Sp.mk f ⋯ ⋯, Sp.mk f ⋯ ⋯⟫ ≤ En (Sp.mk f ⋯ ⋯)
  rw [← (hasI_En _).2, inner_19, mul_left_comm] at this
  --> this : (↑(Nat.factorial 19))⁻¹ * (E * ∫ (x : Config 19), (Sp.mk f ⋯ ⋯).f x ^ 2) ≤ (↑(Nat.factorial 19))⁻¹ * ∫ (z : Config 19), (fun x => kinetic particles.mass (Sp.mk f ⋯ ⋯).f x + particles.potential x * (Sp.mk f ⋯ ⋯).f x ^ 2) z
  exact le_of_mul_le_mul_left this (by positivity)

def sg (k : Bool) (a : ℕ) : ℝ := if (if k then a else a / 2) % 2 = 0 then 1 else -1
theorem xr_lt (a b) : xr a b < 4 := by unfold xr; omega
theorem xr_comm (a b) : xr a b = xr b a := by unfold xr; omega
theorem sg_xr (k a b) : sg k (xr a b) = sg k a * sg k b := by
  cases k <;> simp only [sg, xr, if_true, Bool.false_eq_true, if_false] <;> split_ifs <;> first | omega | norm_num
theorem sg_ne {a b} (ha : a < 4) (hb : b < 4) (h : a ≠ b) : ∃ k, sg k a * sg k b = -1 := by
  interval_cases a <;> interval_cases b <;> simp [sg] at h ⊢
def Irr (a : ℕ) (f : Orb) : Prop := a < 4 ∧ ∀ k x, f (rfx k x) = sg k a * f x
variable {a b c d : ℕ} {f g u v : Orb}
theorem Irr.mul (h : Irr a f) (k : Irr b g) : Irr (xr a b) (mul f g) :=
  ⟨xr_lt _ _, fun _ _ => by simp only [mul_ap, h.2, k.2, sg_xr]; /-> ⊢ sg x✝¹ a * Sp.f f x✝ * (sg x✝¹ b * Sp.f g x✝) = sg x✝¹ a * sg x✝¹ b * (Sp.f f x✝ * Sp.f g x✝) -/ ring⟩
theorem Irr.sum {f : ℕ → Orb} (ha : a < 4) (c : ℕ → ℝ) (h : ∀ i < n, c i ≠ 0 → Irr a (f i)) : Irr a (∑ i ∈ range n, c i • f i) :=
  ⟨ha, fun k x => by
    --> ⊢ Sp.f (∑ i ∈ range n, c i • f i) ((rfx k) x) = sg k a * Sp.f (∑ i ∈ range n, c i • f i) x
    simp only [Sp.sum_apply, Sp.smul_apply, mul_sum]
    --> ⊢ ∑ i ∈ range n, c i * Sp.f (f i) ((rfx k) x) = ∑ i ∈ range n, sg k a * (c i * Sp.f (f i) x)
    refine sum_congr rfl fun i hi => ?_
    --> i : ℕ;  hi : i ∈ range n  ⊢ c i * Sp.f (f i) ((rfx k) x) = sg k a * (c i * Sp.f (f i) x)
    by_cases e : c i = 0; /-> e : c i = 0 -/ · simp [e]
    --> e : ¬c i = 0
    rw [(h i (mem_range.1 hi) e).2]; /-> ⊢ c i * (sg k a * Sp.f (f i) x) = sg k a * (c i * Sp.f (f i) x) -/ ring⟩
theorem Irr.inner (h : Irr a f) (k : Irr b g) (e : a ≠ b) : ⟪f, g⟫ = 0 := by
  obtain ⟨t, ht⟩ := sg_ne h.1 k.1 e
  --> t : Bool;  ht : sg t a * sg t b = -1
  rw [inner_tr, ← self_eq_neg, ← integral_neg, ← int_rfx t]; congr 1; ext x; rw [h.2, k.2]; /-> x : Space  ⊢ sg t a * Sp.f f x * (sg t b * Sp.f g x) = -(Sp.f f x * Sp.f g x) -/ grind
theorem Irr.itf (h : Irr a f) (k : Irr b g) (e : a ≠ b) : itf cou f g = 0 := by
  obtain ⟨t, ht⟩ := sg_ne h.1 k.1 e
  --> t : Bool;  ht : sg t a * sg t b = -1
  rw [itf_apply weight_cou, ← self_eq_neg, ← integral_neg]
  --> ⊢ ∫ (p : Space × Space), cou (p.1 - p.2) * (Sp.f f p.1 * Sp.f g p.2) = ∫ (a : Space × Space), -(cou (a.1 - a.2) * (Sp.f f a.1 * Sp.f g a.2))
  refine (((rfx t).measurePreserving.prod (rfx t).measurePreserving).integral_comp
    ((rfx t).toHomeomorph.prodCongr (rfx t).toHomeomorph).measurableEmbedding _).symm.trans ?_
  --> ⊢ ∫ (x : Space × Space), cou ((Prod.map (⇑(rfx t)) (⇑(rfx t)) x).1 - (Prod.map (⇑(rfx t)) (⇑(rfx t)) x).2) * (Sp.f f (Prod.map (⇑(rfx t)) (⇑(rfx t)) x).1 * Sp.f g (Prod.map (⇑(rfx t)) (⇑(rfx t)) x).2) ∂volume.prod volume = …
  congr 1; ext x; simp only [Prod.map, h.2, k.2, cou, norm_rfx, rfx_rfx]; /-> x : Space × Space  ⊢ ‖x.1 - x.2‖⁻¹ * (sg t a * Sp.f f x.1 * (sg t b * Sp.f g x.2)) = -(‖x.1 - x.2‖⁻¹ * (Sp.f f x.1 * Sp.f g x.2)) -/ grind
theorem par_an {k} {s t : ℝ} {ψ : Fk (n + 1)} (h : ∀ x, f (rfx k x) = s * f x) (e : ∀ x, ψ (rfc k x) = t * ψ x) (z) :
    an f ψ (rfc k z) = s * t * an f ψ z := by
  rw [an_ap, an_ap, inner_tr, inner_tr, ← int_rfx k, ← integral_const_mul]; congr 1; ext y
  --> y : Space
  --> ⊢ Sp.f f ((rfx k) y) * Sp.f (sl ψ ((rfc k) z)) ((rfx k) y) = s * t * (Sp.f f y * Sp.f (sl ψ z) y)
  have : cn (rfx k y) (rfc k z) = rfc k (cn y z) := by ext1 i; /-> i : Fin (n + 1)  ⊢ cn ((rfx k) y) ((rfc k) z) i = (rfc k) (cn y z) i -/ cases i using Fin.cases <;> rfl
  rw [sl_ap, this, h, e, sl_ap]; /-> ⊢ s * Sp.f f y * (t * Sp.f ψ (cn y z)) = s * t * (Sp.f f y * Sp.f ψ (cn y z)) -/ ring
theorem par_inner {k} {s t : ℝ} {φ ψ : Fk n} (h : ∀ x, φ (rfc k x) = s * φ x) (e : ∀ x, ψ (rfc k x) = t * ψ x) (g : s * t = -1) : ⟪φ, ψ⟫ = 0 := by
  refine mul_eq_zero_of_right _ ?_
  --> ⊢ ∫ (x : Config n), Sp.f φ x * Sp.f ψ x = 0
  rw [← self_eq_neg, ← integral_neg, ← int_rfc k]; congr 1; ext x; rw [h, e]; /-> x : Config n  ⊢ s * Sp.f φ x * (t * Sp.f ψ x) = -(Sp.f φ x * Sp.f ψ x) -/ grind
theorem Sec.g1 {ψ : Fk (n + 1)} (S : Sec ψ) (h : Irr a f) (k : Irr b g) (e : a ≠ b) : ⟪an f ψ, an g ψ⟫ = 0 := by
  obtain ⟨t, ht⟩ := sg_ne h.1 k.1 e
  --> t : Bool;  ht : sg t a * sg t b = -1
  obtain ⟨s, h1, h2⟩ := S t
  --> s : ℝ;  h1 : s * s = 1;  h2 : ∀ (x : Config (n + 1)), Sp.f ψ ((rfc t) x) = s * Sp.f ψ x
  exact par_inner (par_an (h.2 t) h2) (par_an (k.2 t) h2) (by linear_combination s * s * ht - h1)
theorem Sec.g2 {ψ : Fk (n + 2)} (S : Sec ψ) (h : Irr a f) (k : Irr b g) (h' : Irr c u) (k' : Irr d v) (e : xr a b ≠ xr c d) :
    ⟪an g (an f ψ), an v (an u ψ)⟫ = 0 := by
  obtain ⟨t, ht⟩ := sg_ne (xr_lt _ _) (xr_lt _ _) e
  --> t : Bool;  ht : sg t (xr a b) * sg t (xr c d) = -1
  obtain ⟨s, h1, h2⟩ := S t
  --> s : ℝ;  h1 : s * s = 1;  h2 : ∀ (x : Config (n + 2)), Sp.f ψ ((rfc t) x) = s * Sp.f ψ x
  rw [sg_xr, sg_xr] at ht
  --> ht : sg t a * sg t b * (sg t c * sg t d) = -1
  exact par_inner (par_an (k.2 t) (par_an (h.2 t) h2)) (par_an (k'.2 t) (par_an (h'.2 t) h2)) (by linear_combination s * s * ht - h1)
end BB
end
end

-- Module Eng
section
noncomputable section
namespace BB
open QM Finset Numerics
open scoped RealInnerProductSpace Real
theorem cache2 (f : ℕ → ℕ → ℝ) {a0 a1 b0 b1 : ℕ} : (if a0 = b0 ∧ a1 = b1 then f a0 a1 else f b0 b1) = f b0 b1 :=
  ite_eq_right_iff.2 (by rintro ⟨rfl, rfl⟩; rfl)
theorem cache3 (f : ℕ → ℕ → ℕ → ℝ) {a0 a1 a2 b0 b1 b2 : ℕ} : (if a0 = b0 ∧ a1 = b1 ∧ a2 = b2 then f a0 a1 a2 else f b0 b1 b2) = f b0 b1 b2 :=
  ite_eq_right_iff.2 (by rintro ⟨rfl, rfl, rfl⟩; /-> ⊢ f a0 a1 a2 = f a0 a1 a2 -/ rfl)
theorem cache4 (f : ℕ → ℕ → ℕ → ℕ → ℝ) {a0 a1 a2 a3 b0 b1 b2 b3 : ℕ} : (if a0 = b0 ∧ a1 = b1 ∧ a2 = b2 ∧ a3 = b3 then f a0 a1 a2 a3 else f b0 b1 b2 b3) = f b0 b1 b2 b3 :=
  ite_eq_right_iff.2 (by rintro ⟨rfl, rfl, rfl, rfl⟩; /-> ⊢ f a0 a1 a2 a3 = f a0 a1 a2 a3 -/ rfl)
theorem cache5 (f : ℕ → ℕ → ℕ → ℕ → ℕ → ℝ) {a0 a1 a2 a3 a4 b0 b1 b2 b3 b4 : ℕ} : (if a0 = b0 ∧ a1 = b1 ∧ a2 = b2 ∧ a3 = b3 ∧ a4 = b4 then f a0 a1 a2 a3 a4 else f b0 b1 b2 b3 b4) = f b0 b1 b2 b3 b4 :=
  ite_eq_right_iff.2 (by rintro ⟨rfl, rfl, rfl, rfl, rfl⟩; /-> ⊢ f a0 a1 a2 a3 a4 = f a0 a1 a2 a3 a4 -/ rfl)
theorem cache6 (f : ℕ → ℕ → ℕ → ℕ → ℕ → ℕ → ℝ) {a0 a1 a2 a3 a4 a5 b0 b1 b2 b3 b4 b5 : ℕ} : (if a0 = b0 ∧ a1 = b1 ∧ a2 = b2 ∧ a3 = b3 ∧ a4 = b4 ∧ a5 = b5 then f a0 a1 a2 a3 a4 a5 else f b0 b1 b2 b3 b4 b5) = f b0 b1 b2 b3 b4 b5 :=
  ite_eq_right_iff.2 (by rintro ⟨rfl, rfl, rfl, rfl, rfl, rfl⟩; /-> ⊢ f a0 a1 a2 a3 a4 a5 = f a0 a1 a2 a3 a4 a5 -/ rfl)
theorem cache7 (f : ℕ → ℕ → ℕ → ℕ → ℕ → ℕ → ℕ → ℝ) {a0 a1 a2 a3 a4 a5 a6 b0 b1 b2 b3 b4 b5 b6 : ℕ} : (if a0 = b0 ∧ a1 = b1 ∧ a2 = b2 ∧ a3 = b3 ∧ a4 = b4 ∧ a5 = b5 ∧ a6 = b6 then f a0 a1 a2 a3 a4 a5 a6 else f b0 b1 b2 b3 b4 b5 b6) = f b0 b1 b2 b3 b4 b5 b6 :=
  ite_eq_right_iff.2 (by rintro ⟨rfl, rfl, rfl, rfl, rfl, rfl, rfl⟩; /-> ⊢ f a0 a1 a2 a3 a4 a5 a6 = f a0 a1 a2 a3 a4 a5 a6 -/ rfl)
theorem cache8 (f : ℕ → ℕ → ℕ → ℕ → ℕ → ℕ → ℕ → ℕ → ℝ) {a0 a1 a2 a3 a4 a5 a6 a7 b0 b1 b2 b3 b4 b5 b6 b7 : ℕ} : (if a0 = b0 ∧ a1 = b1 ∧ a2 = b2 ∧ a3 = b3 ∧ a4 = b4 ∧ a5 = b5 ∧ a6 = b6 ∧ a7 = b7 then f a0 a1 a2 a3 a4 a5 a6 a7 else f b0 b1 b2 b3 b4 b5 b6 b7) = f b0 b1 b2 b3 b4 b5 b6 b7 :=
  ite_eq_right_iff.2 (by rintro ⟨rfl, rfl, rfl, rfl, rfl, rfl, rfl, rfl⟩; /-> ⊢ f a0 a1 a2 a3 a4 a5 a6 a7 = f a0 a1 a2 a3 a4 a5 a6 a7 -/ rfl)
theorem pE_ce : pE_c = pE := by
  funext s r k i j t; /-> s r k i j t : ℕ  ⊢ pE_c s r k i j t = pE s r k i j t -/ exact cache6 pE
theorem pO_ce : pO_c = pO := by
  funext s r k i j; /-> s r k i j : ℕ  ⊢ pO_c s r k i j = pO s r k i j -/ exact cache5 pO
open MeasureTheory QM.HermiteGaussian QM.Gaussian
theorem pos_pos (x) : 0 < pos x := by unfold pos; split_ifs with h; exacts [h, one_pos]
theorem sex_pos (s) : 0 < sex s := pos_pos _
theorem pp_pos (s r) : 0 < pp s r := add_pos (sex_pos s) (sex_pos r)
theorem sgn_eq (n x) : sgn n x = (-1) ^ n * x := …  -- left out, as it's much like another proof
theorem cc_eq (t n x) : qm_gauss_coefficient t n x = cc1 t n * x ^ (2 * n - t) := …  -- left out, as it's proved elsewhere
theorem gz_eq (z t i x y) : (if gz z t i x = 1 then 0 else gm t i x y) = qm_gauss_coefficient t i x * y := by
  by_cases h : 2 * i < t ∨ z = 0 ∧ t < 2 * i ∧ x = 0
  --> h : 2 * i < t ∨ z = 0 ∧ t < 2 * i ∧ x = 0
  · rw [if_pos (by rw [gz, if_pos h])]
    --> ⊢ 0 = qm_gauss_coefficient t i x * y
    rcases h with h | ⟨-, h, rfl⟩
    --> h : 2 * i < t
    · simp [coefficient_eq_zero (.inr h)]
    --> h : t < 2 * i  ⊢ 0 = qm_gauss_coefficient t i 0 * y
    · rw [cc_eq, zero_pow (by omega)]; /-> ⊢ 0 = cc1 t i * 0 * y -/ simp
  --> h : ¬(2 * i < t ∨ z = 0 ∧ t < 2 * i ∧ x = 0)
  rw [if_neg (by rw [gz, if_neg h]; simp), gm]
  --> ⊢ (if t = 0 ∧ i = 0 then y else if 2 * i = t then cc1 t i * y else cc1 t i * x ^ (2 * i - t) * y) = qm_gauss_coefficient t i x * y
  split_ifs with a b
  --> a : t = 0 ∧ i = 0  ⊢ y = qm_gauss_coefficient t i x * y
  · rw [a.1, a.2, qm_gauss_coefficient]; /-> ⊢ y = (if 0 < 0 ∨ 2 * 0 < 0 then 0 else if 0 = 0 then 1 else x * qm_gauss_coefficient (0 - 1) (0 - 1) x + ↑(0 - 1) * qm_gauss_coefficient (0 - 2) (0 - 1) x) * y -/ simp
  --> a : ¬(t = 0 ∧ i = 0);  b : 2 * i = t  ⊢ cc1 t i * y = qm_gauss_coefficient t i x * y
  · rw [cc_eq, b]; /-> ⊢ cc1 t i * y = cc1 t i * x ^ (t - t) * y -/ simp
  --> a : ¬(t = 0 ∧ i = 0);  b : ¬2 * i = t
  --> ⊢ cc1 t i * x ^ (2 * i - t) * y = qm_gauss_coefficient t i x * y
  · rw [cc_eq]
theorem ex_scale (c h : ℝ) (i j t) : qm_expansion i j t (c ^ 2 * h) 0 0 = c ^ (i + j + t) * qm_expansion i j t h 0 0 := by
  induction i generalizing t with
  | zero =>
    --> ⊢ qm_expansion 0 j t (c ^ 2 * h) 0 0 = c ^ (0 + j + t) * qm_expansion 0 j t h 0 0
    induction j generalizing t with
    --> ⊢ qm_expansion 0 0 t (c ^ 2 * h) 0 0 = c ^ (0 + 0 + t) * qm_expansion 0 0 t h 0 0
    | zero => rw [qm_expansion, qm_expansion.eq_1 0 0 t h]; rcases t with _ | t <;> simp
    --> ih : ∀ (t : ℕ), qm_expansion 0 j t (c ^ 2 * h) 0 0 = c ^ (0 + j + t) * qm_expansion 0 j t h 0 0
    --> ⊢ qm_expansion 0 (j + 1) t (c ^ 2 * h) 0 0 = c ^ (0 + (j + 1) + t) * qm_expansion 0 (j + 1) t h 0 0
    | succ j ih => simp only [expansion_right, raise, ih]; /-> ⊢ (if t = 0 then 0 else c ^ 2 * h * (c ^ (0 + j + (t - 1)) * qm_expansion 0 j (t - 1) h 0 0)) + 0 * (c ^ (0 + j + t) * qm_expansion 0 j t h 0 0) + (↑t + 1) * (c ^ (0 + j + (t + 1)) * qm_expansion 0 j (t + 1) h 0 0) = c ^ (0 + (j + 1) + t) * ((if t = 0 then 0 else h * qm_expansion 0 j (t - 1) h 0 0) + 0 * qm_expansion 0 j t h 0 0 + (↑t + 1) * qm_expansion 0 j (t + 1) h 0 0) -/ rcases t with _ | t <;> simp <;> ring
  --> ih : ∀ (t : ℕ), qm_expansion i j t (c ^ 2 * h) 0 0 = c ^ (i + j + t) * qm_expansion i j t h 0 0
  --> ⊢ qm_expansion (i + 1) j t (c ^ 2 * h) 0 0 = c ^ (i + 1 + j + t) * qm_expansion (i + 1) j t h 0 0
  | succ i ih => simp only [expansion_left, raise, ih]; /-> ⊢ (if t = 0 then 0 else c ^ 2 * h * (c ^ (i + j + (t - 1)) * qm_expansion i j (t - 1) h 0 0)) + 0 * (c ^ (i + j + t) * qm_expansion i j t h 0 0) + (↑t + 1) * (c ^ (i + j + (t + 1)) * qm_expansion i j (t + 1) h 0 0) = c ^ (i + 1 + j + t) * ((if t = 0 then 0 else h * qm_expansion i j (t - 1) h 0 0) + 0 * qm_expansion i j t h 0 0 + (↑t + 1) * qm_expansion i j (t + 1) h 0 0) -/ rcases t with _ | t <;> simp [-mul_eq_mul_right_iff, -mul_eq_mul_left_iff] <;> ring
theorem same_eq {a b k} (h : same a b k = 1) : nX a k = nX b k := by
  unfold same at h; split_ifs at h with c
  --> c : a = b ∨ nX a k = 0 ∧ nX b k = 0;  h : 1 = 1
  rcases c with rfl | c; /-> ⊢ nX a k = nX a k -/ exacts [rfl, c.1.trans c.2.symm]
theorem pE_eq (s r k i j t) : pE_c s r k i j t = qm_product (sex s) (nX (sat s) k) i (sex r) (nX (sat r) k) j t := by
  rw [pE_ce, pE]; refine ite_eq_right_iff.2 fun h => ?_
  --> h : same (sat s) (sat r) k = 1
  --> ⊢ √(1 / (2 * pp s r)) ^ (i + j + t) * ex1 i j t = qm_product (sex s) (nXt (sat s) k) i (sex r) (nXt (sat r) k) j t
  have := pp_pos s r
  --> this : 0 < pp s r
  rw [ex1, ← ex_scale, Real.sq_sqrt (by positivity)]
  --> ⊢ qm_expansion i j t (1 / (2 * pp s r) * 1) 0 0 = …
  simp [qm_product, nXt, same_eq h, pp]
theorem pz_eq (s r k i j t y) : (if pz s r k (i + j + t) = 1 then 0 else pE_c s r k i j t * y) = pE_c s r k i j t * y := by
  refine ite_eq_right_iff.2 fun h => ?_
  --> h : pz s r k (i + j + t) = 1  ⊢ 0 = pE_c s r k i j t * y
  unfold pz at h; split_ifs at h with c
  --> c : (i + j + t) % 2 = 1 ∧ same (sat s) (sat r) k = 1;  h : 1 = 1
  have := ex_scale (-1) 1 i j t
  --> this : qm_expansion i j t ((-1) ^ 2 * 1) 0 0 = (-1) ^ (i + j + t) * qm_expansion i j t 1 0 0
  rw [(Nat.odd_iff.2 c.1).neg_one_pow] at this; norm_num at this
  --> this : qm_expansion i j t 1 0 0 = -qm_expansion i j t 1 0 0
  rw [pE_ce, pE, if_pos c.2, show ex1 i j t = 0 by rw [ex1]; linarith]; /-> ⊢ 0 = √(1 / (2 * pp s r)) ^ (i + j + t) * 0 * y -/ simp

def pt (P : ℕ → ℝ) : Space := .toLp 2 fun k => P k
theorem pt_ap (P) (k : Fin 3) : pt P k = P k := rfl
theorem nuc_pt (a) : nuc a = pt (nX a) := by ext k; /-> k : Fin 3  ⊢ (nuc a).ofLp k = (pt (nX a)).ofLp k -/ exact nuc_ap a k
def hg (p : ℝ) (P : ℕ → ℝ) (t u v : ℕ) : Orb :=
  if h : 0 < p then tr (fun x => hermiteGauss p ![t, u, v] (pt P - x)) (trial_hermiteGauss h (Proper.id.const_sub _)) else 0
theorem hg_ap {p} (h : 0 < p) (P t u v x) : hg p P t u v x = hermiteGauss p ![t, u, v] (pt P - x) := by
  rw [hg, dif_pos h]; /-> ⊢ Sp.f (tr (fun x => hermiteGauss p ![t, u, v] (pt P - x)) ⋯) x = hermiteGauss p ![t, u, v] (pt P - x) -/ rfl
def gau (e : ℝ) (x : Space) : ℝ := Real.exp (-e * ‖x‖ ^ 2)
theorem weight_gau {e} (h : 0 ≤ e) : Weight (gau e) :=
  (Weight.const 1).mono (Continuous.aestronglyMeasurable (by unfold gau; fun_prop)) fun x => by
    --> ⊢ |gau e x| ≤ 1
    rw [gau, Real.abs_exp, Real.exp_le_one_iff]; /-> ⊢ -e * ‖x‖ ^ 2 ≤ 0 -/ nlinarith [sq_nonneg ‖x‖]
def ker (K : ℕ) (x : Space) : ℝ := kz K * cou x + ∑ g ∈ range (kn K), kc K g * gau |ke K g| x
theorem weight_ker (K) : Weight (ker K) :=
  (weight_cou.const_mul _).add (Weight.sum _ fun g _ => (weight_gau (abs_nonneg _)).const_mul _)
theorem ker_comm (K f g) : itf (ker K) f g = itf (ker K) g f :=
  itf_comm (weight_ker K) (by simp [ker, cou, gau]) f g
def Rs (F X : ℕ → ℝ) (t u v : ℕ) : ℝ := ∑ i ∈ range (t + 1), qm_gauss_coefficient t i (X 0) *
  ∑ j ∈ range (u + 1), qm_gauss_coefficient u j (X 1) * ∑ k ∈ range (v + 1), qm_gauss_coefficient v k (X 2) * F (i + j + k)
theorem Rs_congr {F G X Y t u v} (h : ∀ n, F n = G n) (k : ∀ n, X n = Y n) : Rs F X t u v = Rs G Y t u v := by
  rw [funext h, funext k]
theorem Rs_mul (c F X t u v) : Rs (fun n => c * F n) X t u v = c * Rs F X t u v := by
  simp only [Rs, mul_left_comm _ c, ← mul_sum]
theorem Rs_add (F G X t u v) : Rs (fun n => F n + G n) X t u v = Rs F X t u v + Rs G X t u v := by
  simp only [Rs, mul_add, sum_add_distrib]
theorem Rs_sum (m) (F : ℕ → ℕ → ℝ) (X t u v) : Rs (fun n => ∑ g ∈ range m, F g n) X t u v = ∑ g ∈ range m, Rs (F g) X t u v := by
  induction m with
  --> ⊢ Rs (fun n => ∑ g ∈ range 0, F g n) X t u v = ∑ g ∈ range 0, Rs (F g) X t u v
  | zero => simp [Rs]
  --> ih : Rs (fun n => ∑ g ∈ range m, F g n) X t u v = ∑ g ∈ range m, Rs (F g) X t u v
  --> ⊢ Rs (fun n => ∑ g ∈ range (m + 1), F g n) X t u v = ∑ g ∈ range (m + 1), Rs (F g) X t u v
  | succ m ih => simp only [sum_range_succ _ m, Rs_add, ih]
def sq3 (X : ℕ → ℝ) : ℝ := X 0 ^ 2 + X 1 ^ 2 + X 2 ^ 2
theorem hG_rs (p X t u v) : hermiteGauss p ![t, u, v] (pt X) = Rs (fun n => (-2 * p) ^ n * Real.exp (-p * sq3 X)) X t u v := by
  rw [hermiteGauss_eq_prod, Fin.prod_univ_three, mul_assoc]
  --> ⊢ D (![t, u, v] 0) p ((pt X).ofLp 0) * (D (![t, u, v] 1) p ((pt X).ofLp 1) * D (![t, u, v] 2) p ((pt X).ofLp 2)) = …
  change D t p (X 0) * (D u p (X 1) * D v p (X 2)) = _
  --> ⊢ D t p (X 0) * (D u p (X 1) * D v p (X 2)) = Rs (fun n => (-2 * p) ^ n * rexp (-p * sq3 X)) X t u v
  rw [D_eq_sum t.lt_succ_self, sum_mul]; refine sum_congr rfl fun i _ => ?_
  --> i : ℕ;  x✝ : i ∈ range (t + 1)
  --> ⊢ qm_gauss_coefficient t i (X 0) * ((-2 * p) ^ i * rexp (-p * X 0 ^ 2)) * (D u p (X 1) * D v p (X 2)) = qm_gauss_coefficient t i (X 0) * ∑ j ∈ range (u + 1), qm_gauss_coefficient u j (X 1) * ∑ k ∈ range (v + 1), qm_gauss_coefficient v k (X 2) * … (i + j + k)
  rw [D_eq_sum u.lt_succ_self, sum_mul, mul_sum, mul_sum]; refine sum_congr rfl fun j _ => ?_
  --> j : ℕ;  x✝ : j ∈ range (u + 1)
  --> ⊢ … * (qm_gauss_coefficient u j (X 1) * ((-2 * p) ^ j * rexp (-p * X 1 ^ 2)) * D v p (X 2)) = qm_gauss_coefficient t i (X 0) * (qm_gauss_coefficient u j (X 1) * …)
  rw [D_eq_sum v.lt_succ_self]; simp only [mul_sum]; refine sum_congr rfl fun k _ => ?_
  --> k : ℕ;  x✝ : k ∈ range (v + 1)
  --> ⊢ … * (… * (qm_gauss_coefficient v k (X 2) * ((-2 * p) ^ k * rexp (-p * X 2 ^ 2)))) = qm_gauss_coefficient t i (X 0) * (qm_gauss_coefficient u j (X 1) * (qm_gauss_coefficient v k (X 2) * ((-2 * p) ^ (i + j + k) * rexp (-p * sq3 X))))
  simp only [sq3, mul_add, Real.exp_add, pow_add]; /-> ⊢ … = qm_gauss_coefficient t i (X 0) * (qm_gauss_coefficient u j (X 1) * (qm_gauss_coefficient v k (X 2) * ((-2 * p) ^ i * (-2 * p) ^ j * (-2 * p) ^ k * (rexp (-p * X 0 ^ 2) * rexp (-p * X 1 ^ 2) * rexp (-p * X 2 ^ 2))))) -/ ac_rfl
def kB (K : ℕ) (p r : ℝ) (n : ℕ) : ℝ :=
  kz K * (2 * π / p * ((-2 * p) ^ n * boys n (p * r))) + ∑ g ∈ range (kn K), kc K g * kg |ke K g| p r n
theorem kF_eq (K p r n L) : kF K p r n L (kT K L (p * r)) = kB K p r n := by
  unfold kF kT kB; dsimp only; congr 1
  --> ⊢ (if kz K = 0 then 0 else ↑(kz K) * (2 * π / p * ((-2 * p) ^ n * if n = L then if kz K = 0 then 0 else boys L (p * r) else if n ≤ L then qm_boys_down n (L - n) (p * r) (rexp (-(p * r))) (if kz K = 0 then 0 else boys L (p * r)) else boys n (p * r)))) = ↑(kz K) * (2 * π / p * ((-2 * p) ^ n * boys n (p * r)))
  split_ifs with a b c
  --> a : kz K = 0  ⊢ 0 = ↑(kz K) * (2 * π / p * ((-2 * p) ^ n * boys n (p * r)))
  exacts [by simp [a], by rw [b], by rw [boys_down c], rfl]
theorem pot_eq0 (K) {p} (hp : 0 < p) (P C : ℕ → ℝ) (t u v) : ∫ x, ker K (x - pt C) * hermiteGauss p ![t, u, v] (pt P - x) =
    Rs (kB K p (sq3 fun k => P k - C k)) (fun k => P k - C k) t u v := by
  have hi {k : Space → ℝ} (h : Weight k) : Integrable fun x => k (x - pt C) * hermiteGauss p ![t, u, v] (pt P - x) := by
    simpa only [hg_ap hp] using ((weight_at h (pt C)).mul_rapid (hg p P t u v).rapid).integrable
  have e : pt P - pt C = pt fun k => P k - C k := rfl
  have h2 := fun g (_ : g ∈ range (kn K)) => (hi (weight_gau (abs_nonneg (ke K g)))).const_mul (kc K g)
  --> h2 : ∀ g ∈ range (kn K), Integrable (fun x => kc K g * (gau |ke K g| (x - pt C) * hermiteGauss p ![t, u, v] (pt P - x))) volume
  unfold kB
  --> ⊢ … = Rs (fun n => ↑(kz K) * (2 * π / p * ((-2 * p) ^ n * boys n (p * sq3 fun k => P k - C k))) + ∑ g ∈ range (kn K), kc K g * kg |ke K g| p (sq3 fun k => P k - C k) n) (fun k => P k - C k) t u v
  simp only [ker, add_mul, sum_mul, mul_assoc (kz K : ℝ), mul_assoc (kc K _), Rs_add, Rs_sum]
  --> ⊢ ∫ (x : Space), ↑(kz K) * (cou (x - pt C) * …) + ∑ x_1 ∈ range (kn K), kc K x_1 * (gau |ke K x_1| (x - pt C) * hermiteGauss p ![t, u, v] (pt P - x)) = Rs (fun n => …) (fun k => P k - C k) t u v + ∑ g ∈ range (kn K), Rs (fun n => …) (fun k => P k - C k) t u v
  rw [integral_add ((hi weight_cou).const_mul _) (integrable_finsetSum _ h2), integral_finsetSum _ h2]
  --> ⊢ (∫ (a : Space), ↑(kz K) * (cou (a - pt C) * hermiteGauss p ![t, u, v] (pt P - a))) + ∑ i ∈ range (kn K), ∫ (a : Space), kc K i * (gau |ke K i| (a - pt C) * hermiteGauss p ![t, u, v] (pt P - a)) = …
  congr 1
  --> ⊢ ∫ (a : Space), … = …
  · rw [integral_const_mul, Rs_mul, Rs_mul]
    --> ⊢ ↑(kz K) * ∫ (a : Space), cou (a - pt C) * … = ↑(kz K) * (2 * π / p * Rs (fun n => (-2 * p) ^ n * boys n (p * sq3 fun k => P k - C k)) (fun k => P k - C k) t u v)
    simp only [cou, ← one_div]
    --> ⊢ ↑(kz K) * ∫ (a : Space), 1 / ‖a - pt C‖ * … = …
    rw [hermiteGauss_coulomb hp, hermiteCoulomb_eq_sum, e]; simp only [zero_add]; rfl
  --> ⊢ ∑ i ∈ range (kn K), ∫ (a : Space), kc K i * (gau |ke K i| (a - pt C) * hermiteGauss p ![t, u, v] (pt P - a)) = ∑ g ∈ range (kn K), Rs (fun n => kc K g * kg |ke K g| p (sq3 fun k => P k - C k) n) (fun k => P k - C k) t u v
  · refine sum_congr rfl fun g _ => ?_
    --> g : ℕ;  x✝ : g ∈ range (kn K)  ⊢ ∫ (a : Space), kc K g * (gau |ke K g| (a - pt C) * …) = …
    simp only [gau, kg]
    --> ⊢ ∫ (a : Space), kc K g * (rexp (-|ke K g| * ‖a - pt C‖ ^ 2) * …) = Rs (fun n => kc K g * (√(π / (p + |ke K g|)) ^ 3 * ((-2 * (p * |ke K g| / (p + |ke K g|))) ^ n * rexp (-(p * |ke K g| / (p + |ke K g|)) * sq3 fun k => P k - C k)))) (fun k => P k - C k) t u v
    rw [integral_const_mul, Rs_mul, Rs_mul, hermiteGauss_gaussian hp (abs_nonneg _), e, hG_rs]
theorem itf_iter {k} (h : Weight k) (f g : Orb) : itf k f g = ∫ x, ∫ y, f x * g y * k (x - y) := by
  rw [itf_apply h]
  --> ⊢ ∫ (p : Space × Space), k (p.1 - p.2) * (Sp.f f p.1 * Sp.f g p.2) = …
  refine (integral_prod _ ((weight_sub h).mul_rapid (tens f g).rapid).integrable).trans ?_
  --> ⊢ ∫ (x : Space) (y : Space), k ((x, y).1 - (x, y).2) * Sp.f ((tens f) g) (x, y) = …
  simp only [tens_ap, mul_comm (k _)]
theorem int_eq (K) {p q} (hp : 0 < p) (hq : 0 < q) (P Q t u v x y z) : itf (ker K) (hg p P t u v) (hg q Q x y z) =
    (-1) ^ (x + y + z) * Rs (fun n => √(π / (p + q)) ^ 3 * kB K (p * q / (p + q)) (sq3 fun k => P k - Q k) n) (fun k => P k - Q k) (t + x) (u + y) (v + z) := by
  simp only [itf_iter (weight_ker K), hg_ap hp, hg_ap hq]
  --> ⊢ ∫ (x_1 : Space) (y_1 : Space), hermiteGauss p ![t, u, v] (pt P - x_1) * hermiteGauss q ![x, y, z] (pt Q - y_1) * ker K (x_1 - y_1) = …
  rw [hermiteGauss_interaction hp hq (weight_ker K), Rs_mul, ← pot_eq0 K (by positivity), mul_assoc]
  --> ⊢ (-1) ^ (![x, y, z] 0 + ![x, y, z] 1 + ![x, y, z] 2) * (√(π / (p + q)) ^ 3 * ∫ (x_1 : Space), ker K (x_1 - pt Q) * hermiteGauss (p * q / (p + q)) (![t, u, v] + ![x, y, z]) (pt P - x_1)) = (-1) ^ (x + y + z) * (√(π / (p + q)) ^ 3 * ∫ (x_1 : Space), ker K (x_1 - pt Q) * hermiteGauss (p * q / (p + q)) ![t + x, u + y, v + z] (pt P - x_1))
  simp
theorem lin3 {p} (hp : 0 < p) (P : ℕ → ℝ) (n : ℕ → ℕ) (e : ℕ → ℕ → ℝ) (f : Orb)
    (h : ∀ x, f x = ∏ k : Fin 3, ∑ t ∈ range (n k), e k t * D t p (P k - x k)) (L : Orb →ₗ[ℝ] ℝ) :
    ∑ t ∈ range (n 0), e 0 t * ∑ u ∈ range (n 1), e 1 u * ∑ v ∈ range (n 2), e 2 v * L (hg p P t u v) = L f := by
  have : f = ∑ t ∈ range (n 0), e 0 t • ∑ u ∈ range (n 1), e 1 u • ∑ v ∈ range (n 2), e 2 v • hg p P t u v := by
    refine Sp.ext fun x => ?_
    --> x : Space  ⊢ Sp.f f x = Sp.f (∑ t ∈ range (n 0), …) x
    simp only [h, Sp.sum_apply, Sp.smul_apply, hg_ap hp, hermiteGauss_eq_prod, Fin.prod_univ_three]
    --> ⊢ ((∑ x_1 ∈ range (n ↑0), e (↑0) x_1 * D x_1 p (P ↑0 - x.ofLp 0)) * ∑ x_1 ∈ range (n ↑1), e (↑1) x_1 * D x_1 p (P ↑1 - x.ofLp 1)) * ∑ x_1 ∈ range (n ↑2), e (↑2) x_1 * D x_1 p (P ↑2 - x.ofLp 2) = ∑ i ∈ range (n 0), e 0 i * ∑ i_1 ∈ range (n 1), e 1 i_1 * ∑ i_2 ∈ range (n 2), e 2 i_2 * (D (![i, i_1, i_2] 0) p ((pt P - x).ofLp 0) * D (![i, i_1, i_2] 1) p ((pt P - x).ofLp 1) * D (![i, i_1, i_2] 2) p ((pt P - x).ofLp 2))
    rw [mul_assoc, sum_mul]; refine sum_congr rfl fun i _ => ?_
    --> i : ℕ;  x✝ : i ∈ range (n 0)
    --> ⊢ e (↑0) i * D i p (P ↑0 - x.ofLp 0) * ((∑ x_1 ∈ range (n ↑1), …) * …) = …
    rw [sum_mul, mul_sum, mul_sum]; refine sum_congr rfl fun j _ => ?_
    --> j : ℕ;  x✝ : j ∈ range (n 1)
    --> ⊢ e (↑0) i * D i p (P ↑0 - x.ofLp 0) * (e (↑1) j * D j p (P ↑1 - x.ofLp 1) * …) = e 0 i * (e 1 j * ∑ i_1 ∈ range (n 2), e 2 i_1 * (D (![i, j, i_1] 0) p ((pt P - x).ofLp 0) * D (![i, j, i_1] 1) p ((pt P - x).ofLp 1) * D (![i, j, i_1] 2) p ((pt P - x).ofLp 2)))
    simp only [mul_sum]; refine sum_congr rfl fun k _ => ?_
    --> k : ℕ;  x✝ : k ∈ range (n 2)
    --> ⊢ e (↑0) i * D i p (P ↑0 - x.ofLp 0) * (e (↑1) j * D j p (P ↑1 - x.ofLp 1) * (e (↑2) k * D k p (P ↑2 - x.ofLp 2))) = e 0 i * (e 1 j * (e 2 k * (D (![i, j, k] 0) p ((pt P - x).ofLp 0) * D (![i, j, k] 1) p ((pt P - x).ofLp 1) * D (![i, j, k] 2) p ((pt P - x).ofLp 2))))
    simp [pt_ap]; /-> ⊢ e 0 i * D i p (P 0 - x.ofLp 0) * (e 1 j * D j p (P 1 - x.ofLp 1) * (e 2 k * D k p (P 2 - x.ofLp 2))) = e 0 i * (e 1 j * (e 2 k * (D i p (P 0 - x.ofLp 0) * D j p (P 1 - x.ofLp 1) * D k p (P 2 - x.ofLp 2)))) -/ ring
  rw [this]; /-> ⊢ … = L (∑ t ∈ range (n 0), e 0 t • ∑ u ∈ range (n 1), e 1 u • ∑ v ∈ range (n 2), e 2 v • hg p P t u v) -/ simp only [map_sum, map_smul, smul_eq_mul]

def gt (s : ℕ) (l : ℕ → ℕ) : Orb := tr (gto (sex s) (nuc (sat s)) fun k => l k) (trial_gto (sex_pos s))
theorem gt_f (s l) : (gt s l).f = gto (sex s) (nuc (sat s)) fun k => l k := rfl
theorem gt_ap (s l x) : gt s l x = ∏ k : Fin 3, line (sex s) (nX (sat s) k) (l k) (x k) := by
  simp only [gt_f, gto_eq_prod, nuc_ap]
def ao (m : ℕ) : Orb := ∑ x ∈ range (tn m), tco m x • gt (tsh m x) (tpw m x)
theorem bil_sum {V W} [AddCommGroup V] [Module ℝ V] [AddCommGroup W] [Module ℝ W] (B : V →ₗ[ℝ] W →ₗ[ℝ] ℝ) (n m) (a b : ℕ → ℝ) (f : ℕ → V) (g : ℕ → W) :
    B (∑ i ∈ range n, a i • f i) (∑ j ∈ range m, b j • g j) = ∑ i ∈ range n, a i * ∑ j ∈ range m, b j * B (f i) (g j) := …  -- left out, as it's much like another proof
def pden (m n : ℕ) : Orb := mul (ao m) (ao n)
def pin (F : ℕ → ℕ → ℕ → ℕ → ℕ → ℝ) (s r : ℕ) (i j : ℕ → ℕ) : ℝ :=
  ∑ t ∈ range (i 0 + j 0 + 1), if pz s r 0 (i 0 + j 0 + t) = 1 then 0 else pE_c s r 0 (i 0) (j 0) t *
  ∑ u ∈ range (i 1 + j 1 + 1), if pz s r 1 (i 1 + j 1 + u) = 1 then 0 else pE_c s r 1 (i 1) (j 1) u *
  ∑ v ∈ range (i 2 + j 2 + 1), if pz s r 2 (i 2 + j 2 + v) = 1 then 0 else pE_c s r 2 (i 2) (j 2) v * F (max s r) (min s r) t u v
theorem plam (L : Orb →ₗ[ℝ] ℝ) (F : ℕ → ℕ → ℕ → ℕ → ℕ → ℝ) (h : ∀ a b t u v, F a b t u v = L (hg (pp a b) (pP a b) t u v)) (m n) :
    ∑ x ∈ range (tn m), tco m x * ∑ y ∈ range (tn n), tco n y * pin F (tsh m x) (tsh n y) (tpw m x) (tpw n y) = L (pden m n) := by
  have e (s r i j) : pin F s r i j = L (mul (gt s i) (gt r j)) := by
    have a : hg (pp (max s r) (min s r)) (pP (max s r) (min s r)) = hg (pp s r) (pP s r) := by
      rcases le_total s r with c | c
      --> c : s ≤ r
      · rw [max_eq_right c, min_eq_left c]; unfold pp pP; /-> ⊢ (hg (sex r + sex s) fun k => (sex r * nX (sat r) k + sex s * nX (sat s) k) / (sex r + sex s)) = hg (sex s + sex r) fun k => (sex s * nX (sat s) k + sex r * nX (sat r) k) / (sex s + sex r) -/ simp only [add_comm]
      --> c : r ≤ s
      · rw [max_eq_left c, min_eq_right c]
    simp only [pin, pz_eq, h, a]
    --> ⊢ ∑ x ∈ range (i 0 + j 0 + 1), pE_c s r 0 (i 0) (j 0) x * ∑ x_1 ∈ range (i 1 + j 1 + 1), pE_c s r 1 (i 1) (j 1) x_1 * ∑ x_2 ∈ range (i 2 + j 2 + 1), pE_c s r 2 (i 2) (j 2) x_2 * L (hg (pp s r) (pP s r) x x_1 x_2) = L ((mul (gt s i)) (gt r j))
    refine lin3 (pp_pos s r) _ (fun k => i k + j k + 1) (fun k => pE_c s r k (i k) (j k)) _ (fun x => ?_) L
    --> x : Space
    --> ⊢ Sp.f ((mul (gt s i)) (gt r j)) x = ∏ k, ∑ t ∈ range (i ↑k + j ↑k + 1), pE_c s r (↑k) (i ↑k) (j ↑k) t * D t (pp s r) (pP s r ↑k - x.ofLp k)
    simp only [mul_ap, gt_ap, ← prod_mul_distrib, pE_eq]
    --> ⊢ ∏ x_1, line (sex s) (nX (sat s) ↑x_1) (i ↑x_1) (x.ofLp x_1) * line (sex r) (nX (sat r) ↑x_1) (j ↑x_1) (x.ofLp x_1) = ∏ x_1, ∑ x_2 ∈ range (i ↑x_1 + j ↑x_1 + 1), qm_product (sex s) (nX (sat s) ↑x_1) (i ↑x_1) (sex r) (nX (sat r) ↑x_1) (j ↑x_1) x_2 * D x_2 (pp s r) (pP s r ↑x_1 - x.ofLp x_1)
    exact prod_congr rfl fun k _ => line_mul (pp_pos s r).ne' _
  simp only [e]
  --> ⊢ ∑ x ∈ range (tn m), tco m x * ∑ x_1 ∈ range (tn n), tco n x_1 * L ((mul (gt (tsh m x) (tpw m x))) (gt (tsh n x_1) (tpw n x_1))) = L (pden m n)
  exact (bil_sum ((mul (E := Space)).compr₂ L) _ _ _ _ _ _).symm
theorem aoT_eq (m n) : aoT m n = kin (ao m) (ao n) := by
  rw [ao, ao, bil_sum, aoT]
  --> ⊢ ∑ x ∈ range (tn m), tco m x * ∑ y ∈ range (tn n), tco n y * ((∑ k ∈ range 3, ∏ j ∈ range 3, if j = k then pS2 (tsh m x) (tsh n y) j (tpw m x j) (tpw n y j) else pO_c (tsh m x) (tsh n y) j (tpw m x j) (tpw n y j)) / 2) = ∑ i ∈ range (tn m), tco m i * ∑ j ∈ range (tn n), tco n j * (kin (gt (tsh m i) (tpw m i))) (gt (tsh n j) (tpw n j))
  refine sum_congr rfl fun x _ => congrArg _ (sum_congr rfl fun y _ => congrArg _ ?_)
  --> x : ℕ;  x✝¹ : x ∈ range (tn m);  y : ℕ;  x✝ : y ∈ range (tn n)
  --> ⊢ … / 2 = (kin (gt (tsh m x) (tpw m x))) (gt (tsh n y) (tpw n y))
  rw [kin_apply, sum_range]
  --> ⊢ (∑ i, ∏ j ∈ range 3, if j = ↑i then … else …) / 2 = (∑ k, ∫ (x_1 : Space), pd (unit k) (Sp.f (gt (tsh m x) (tpw m x))) x_1 * pd (unit k) (Sp.f (gt (tsh n y) (tpw n y))) x_1) / 2
  simp only [gt_f, gto_slopes (pp_pos _ _), prod_range, Fin.val_inj, nuc_ap, pS2, pS1, pO_ce, pO, pE_eq, qm_slopes, qm_overlap, pp]
end BB
end
end

-- Module Bas
def Bas.Facts : Prop :=
  (∀ «r» : ℕ, «r» < (8 : ℕ) → (∀ «a» : ℕ, «a» < (Numerics.«nP» «r») → (∀ «k» : ℕ, «k» < (2 : ℕ) → (∀ «x» : ℕ, «x» < (Numerics.«tn» (Numerics.«aL» «r» «a»)) → (((Numerics.«mi» «k» (Numerics.«aL» «r» «a») «x») < (Numerics.«tn» (Numerics.«aL» «r» «a»))) ∧ (((Numerics.«mi» «k» … (the rest restates the numerics in Lean)
section
noncomputable section
namespace BB
open QM Finset Numerics
open scoped RealInnerProductSpace Real
theorem wT_ce : wT_c = wT := by
  funext a b c d; /-> a b c d : ℕ  ⊢ wT_c a b c d = wT a b c d -/ exact cache4 wT
theorem wF_ce : wF_c = wF := by
  funext a b c d n; /-> a b c d n : ℕ  ⊢ wF_c a b c d n = wF a b c d n -/ exact cache5 wF
theorem wR_ce : wR_c = wR := by
  funext a b c d t u v; /-> a b c d t u v : ℕ  ⊢ wR_c a b c d t u v = wR a b c d t u v -/ exact cache7 wR
theorem wR_rs (a b c d t u v) : wR_c a b c d t u v = Rs (wF a b c d) (wX a b c d) t u v := by
  simp only [wR_ce, wR, wF_ce, gz_eq, Rs]
open MeasureTheory QM.Gaussian
theorem aoV_eq (K A m n) : aoV K A m n = pf (fun x => ker K (x - nuc A)) (ao m) (ao n) := by
  rw [pf_lf]
  --> ⊢ aoV K A m n = (lf fun x => ker K (x - nuc A)) ((mul (ao m)) (ao n))
  refine plam _ (wR_c K A) (fun c d t u v => ?_) m n
  --> c d t u v : ℕ  ⊢ wR_c K A c d t u v = (lf fun x => ker K (x - nuc A)) (hg (pp c d) (pP c d) t u v)
  rw [wR_rs, lf_apply (weight_at (weight_ker K) _)]
  --> ⊢ Rs (wF K A c d) (wX K A c d) t u v = ∫ (x : Space), ker K (x - nuc A) * Sp.f (hg (pp c d) (pP c d) t u v) x
  simp only [hg_ap (pp_pos c d), nuc_pt]
  --> ⊢ Rs (wF K A c d) (wX K A c d) t u v = ∫ (x : Space), ker K (x - pt (nX A)) * hermiteGauss (pp c d) ![t, u, v] (pt (pP c d) - x)
  rw [pot_eq0 K (pp_pos c d)]
  --> ⊢ Rs (wF K A c d) (wX K A c d) t u v = Rs (kB K (pp c d) (sq3 fun k => pP c d k - nX A k)) (fun k => pP c d k - nX A k) t u v
  refine Rs_congr (fun n => ?_) fun k => rfl
  --> ⊢ wF K A c d n = kB K (pp c d) (sq3 fun k => pP c d k - nX A k) n
  rw [wF, wT_ce, wT, kF_eq, one_mul]; /-> ⊢ kB K (wA K A c d) (wQ K A c d) n = kB K (pp c d) (sq3 fun k => pP c d k - nX A k) n -/ rfl
def ov : Frm := innerₗ Orb
theorem ov_ap (f g) : ov f g = ⟪f, g⟫ := rfl
theorem aoS_eq (m n) : aoS m n = ov (ao m) (ao n) := by
  rw [ao, ao, bil_sum, aoS]
  --> ⊢ ∑ x ∈ range (tn m), tco m x * ∑ y ∈ range (tn n), tco n y * ∏ j ∈ range 3, pO_c (tsh m x) (tsh n y) j (tpw m x j) (tpw n y j) = ∑ i ∈ range (tn m), tco m i * ∑ j ∈ range (tn n), tco n j * (ov (gt (tsh m i) (tpw m i))) (gt (tsh n j) (tpw n j))
  refine sum_congr rfl fun x _ => congrArg _ (sum_congr rfl fun y _ => congrArg _ ?_)
  --> x : ℕ;  x✝¹ : x ∈ range (tn m);  y : ℕ;  x✝ : y ∈ range (tn n)
  --> ⊢ … = (ov (gt (tsh m x) (tpw m x))) (gt (tsh n y) (tpw n y))
  rw [ov_ap, inner_tr]
  --> ⊢ … = ∫ (x_1 : Space), Sp.f (gt (tsh m x) (tpw m x)) x_1 * Sp.f (gt (tsh n y) (tpw n y)) x_1
  simp only [gt_f, gto_overlap (pp_pos _ _), prod_range, nuc_ap, pO_ce, pO, pE_eq, qm_overlap, pp]
theorem pden_max (m n) : pden (max m n) (min m n) = mul (ao m) (ao n) := by
  rcases le_total m n with c | c
  --> c : m ≤ n
  · rw [max_eq_right c, min_eq_left c, mul_cm]; /-> ⊢ pden n m = (mul (ao n)) (ao m) -/ rfl
  --> c : n ≤ m
  · rw [max_eq_left c, min_eq_right c]; /-> ⊢ pden m n = (mul (ao m)) (ao n) -/ rfl
def lc (r n : ℕ) (c : ℕ → ℝ) : Orb := ∑ a ∈ range n, c a • ao (aL r a)
def Phi (r x : ℕ) : Orb := lc r (gN r x) (gC x r)
def phi (i : ℕ) : Orb := Phi (oI i) (oP i)
theorem phi_eq (i) : phi i = lc (oI i) (oN i) (oC i) := rfl
theorem lin_lc (L : Orb →ₗ[ℝ] ℝ) (r n c) : ∑ a ∈ range n, c a * L (ao (aL r a)) = L (lc r n c) := by
  simp only [lc, map_sum, map_smul, smul_eq_mul]
theorem lin_phi (L : Orb →ₗ[ℝ] ℝ) (i) : ∑ a ∈ range (oN i), oC i a * L (ao (oA i a)) = L (phi i) := lin_lc L _ _ _
theorem lc_ext {r n m c} (h : n ≤ m) (k : ∀ a, n ≤ a → c a = 0) : lc r m c = lc r n c :=
  (sum_subset (range_mono h) fun a _ b => by rw [k a (by simpa using b), zero_smul]).symm
theorem lc_congr {r n c d} (k : ∀ a < n, c a = d a) : lc r n c = lc r n d :=
  sum_congr rfl fun a h => by rw [k a (mem_range.1 h)]
theorem lc_ite {r n m} {c : ℕ → ℝ} (h : n ≤ m) : lc r m (fun a => if a < n then c a else 0) = lc r n c :=
  (lc_ext h fun _ k => if_neg k.not_gt).trans (lc_congr fun _ k => if_pos k)
theorem lc_add (r n) (c d : ℕ → ℝ) : lc r n (fun a => c a + d a) = lc r n c + lc r n d := by
  simp only [lc, add_smul, sum_add_distrib]
theorem lc_sub (r n) (c d : ℕ → ℝ) : lc r n (fun a => c a - d a) = lc r n c - lc r n d := by
  simp only [lc, sub_smul, sum_sub_distrib]
theorem lc_mul (r n t) (c : ℕ → ℝ) : lc r n (fun a => t * c a) = t • lc r n c := by
  simp only [lc, mul_smul, smul_sum]
theorem lc_sum (r n m) (c : ℕ → ℕ → ℝ) : lc r n (fun a => ∑ y ∈ range m, c y a) = ∑ y ∈ range m, lc r n (c y) := by
  simp only [lc, sum_smul]; /-> ⊢ ∑ x ∈ range n, ∑ i ∈ range m, c i x • ao (aL r x) = ∑ y ∈ range m, ∑ a ∈ range n, c y a • ao (aL r a) -/ exact sum_comm
theorem gram_on {v Φ : ℕ → Orb} {L : ℕ → ℕ → ℝ} {d : ℕ → ℝ} {N : ℕ}
    (hΦ : ∀ x < N, Φ x = (d x)⁻¹ • (v x - ∑ y ∈ range x, L y x • Φ y))
    (hL : ∀ y < N, ∀ x, L y x = (⟪v y, v x⟫ - ∑ z ∈ range y, L z y * L z x) / d y)
    (hd : ∀ y < N, d y ≠ 0 ∧ d y ^ 2 = ⟪v y, v y⟫ - ∑ z ∈ range y, L z y * L z y) : ON N Φ := by
  have a (y) : y < N → ∀ x, ⟪Φ y, v x⟫ = L y x := by
    induction y using Nat.strong_induction_on with | _ y ih
    --> ih : ∀ m < y, m < N → ∀ (x : ℕ), ⟪Φ m, v x⟫ = L m x
    intro h x
    --> h : y < N;  x : ℕ
    rw [hΦ y h, hL y h, real_inner_smul_left, inner_sub_left, sum_inner, inv_mul_eq_div]
    --> ⊢ (⟪v y, v x⟫ - ∑ i ∈ range y, ⟪L i y • Φ i, v x⟫) / d y = (⟪v y, v x⟫ - ∑ z ∈ range y, L z y * L z x) / d y
    congr 2; refine sum_congr rfl fun z k => ?_
    --> z : ℕ;  k : z ∈ range y  ⊢ ⟪L z y • Φ z, v x⟫ = L z y * L z x
    rw [real_inner_smul_left, ih z (mem_range.1 k) ((mem_range.1 k).trans h)]
  suffices ∀ n ≤ N, ON n Φ from this N le_rfl
  intro n
  --> n : ℕ  ⊢ n ≤ N → ON n Φ
  induction n with
  --> ⊢ 0 ≤ N → ON 0 Φ
  | zero => intro _ i h; /-> a✝ : 0 ≤ N;  i : ℕ;  h : i < 0  ⊢ ∀ j < 0, ⟪Φ i, Φ j⟫ = if i = j then 1 else 0 -/ omega
  | succ n ih =>
    --> ih : n ≤ N → ON n Φ  ⊢ n + 1 ≤ N → ON (n + 1) Φ
    intro h
    --> h : n + 1 ≤ N
    have ih := ih (by omega)
    --> ih : ON n Φ
    have b (y) (k : y < n) : ⟪Φ y, Φ n⟫ = 0 := by
      rw [hΦ n h, real_inner_smul_right, inner_sub_right, ih.inner_sum (fun y => L y n) k, a y (by omega), sub_self, mul_zero]
    have c : ⟪Φ n, Φ n⟫ = 1 := by
      nth_rw 2 [hΦ n h]
      --> ⊢ ⟪Φ n, (d n)⁻¹ • (v n - ∑ y ∈ range n, L y n • Φ y)⟫ = 1
      rw [real_inner_smul_right, inner_sub_right, inner_sum, sum_eq_zero fun y k => by
        --> y : ℕ;  k : y ∈ range n  ⊢ ⟪Φ n, L y n • Φ y⟫ = 0
        rw [real_inner_smul_right, real_inner_comm, b y (mem_range.1 k), mul_zero], a n h, hL n h, ← (hd n h).2, sub_zero]
      --> ⊢ (d n)⁻¹ * (d n ^ 2 / d n) = 1
      have := (hd n h).1; /-> this : d n ≠ 0 -/ field_simp
    intro i hi j hj
    --> i : ℕ;  hi : i < n + 1;  j : ℕ;  hj : j < n + 1  ⊢ ⟪Φ i, Φ j⟫ = if i = j then 1 else 0
    rcases Nat.lt_succ_iff_lt_or_eq.1 hi with p | p <;> rcases Nat.lt_succ_iff_lt_or_eq.1 hj with q | q
    --> p : i < n;  q : j < n
    · exact ih i p j q
    --> p : i < n;  q : j = n
    · rw [q, b i p, if_neg p.ne]
    --> p : i = n;  q : j < n
    · rw [p, real_inner_comm, b j q, if_neg q.ne']
    --> p : i = n;  q : j = n
    · rw [p, q, c, if_pos rfl]
theorem gt_rfx (k : Bool) {s r l} (e : shx r = shx s) (h : nuc (sat s) = rfx k (nuc (sat r))) (x) :
    gt s l (rfx k x) = (-1) ^ l (if k then 0 else 1) * gt r l x := by
  have a (u v : ℝ) (i) : line (sex r) (-1 * u) i (-1 * v) = (-1) ^ i * line (sex r) u i v := by
    simp only [line, ← mul_sub, mul_pow]; /-> ⊢ (-1) ^ i * (v - u) ^ i * rexp (-sex r * ((-1) ^ 2 * (v - u) ^ 2)) = (-1) ^ i * ((v - u) ^ i * rexp (-sex r * (v - u) ^ 2)) -/ simp [mul_assoc]
  simp only [gt_f, gto_eq_prod, h, rfx_ap, Fin.prod_univ_three, show sex s = sex r by simp only [sex, e]]
  cases k <;> simp only [Bool.false_eq_true, if_true, if_false, Fin.reduceEq, one_mul, a, Fin.val_zero, Fin.val_one] <;> ring
variable (h : Bas.Facts)
include h
theorem ker_cou : ker 12 = cou := by
  funext x; /-> x : Space  ⊢ ker 12 x = cou x -/ simp [ker, h.2.2.2.2.1]
theorem ao_irr {r a} (hr : r < 8) (ha : a < nP r) : Irr (r % 4) (ao (aL r a)) := by
  refine ⟨by omega, fun k x => ?_⟩
  --> k : Bool;  x : Space  ⊢ Sp.f (ao (aL r a)) ((rfx k) x) = sg k (r % 4) * Sp.f (ao (aL r a)) x
  have H := fun x (hx : x ∈ range _) => h.1 r hr a ha (if k then 0 else 1) (by split_ifs <;> omega) x (mem_range.1 hx)
  generalize aL r a = m at H
  --> m : ℕ  ⊢ Sp.f (ao m) ((rfx k) x) = sg k (r % 4) * Sp.f (ao m) x
  simp only [ao, Sp.sum_apply, Sp.smul_apply, mul_sum]
  --> ⊢ ∑ i ∈ range (tn m), tco m i * Sp.f (gt (tsh m i) (tpw m i)) ((rfx k) x) = ∑ i ∈ range (tn m), sg k (r % 4) * (tco m i * Sp.f (gt (tsh m i) (tpw m i)) x)
  refine sum_nbij' _ _ (fun x hx => mem_range.2 (H x hx).1) (fun x hx => mem_range.2 (H x hx).1) (fun x hx => (H x hx).2.1) (fun x hx => (H x hx).2.1) fun t ht => ?_
  --> t : ℕ;  ht : t ∈ range (tn m)
  --> ⊢ tco m t * Sp.f (gt (tsh m t) (tpw m t)) ((rfx k) x) = sg k (r % 4) * (tco m (mi (if k = true then 0 else 1) m t) * Sp.f (gt (tsh m (mi (if k = true then 0 else 1) m t)) (tpw m (mi (if k = true then 0 else 1) m t))) x)
  obtain ⟨-, -, a, b, c, d, e⟩ := H t ht
  --> ha : a✝ < nP r;  a : shx (tsh m (mi (if k = true then 0 else 1) m t)) = shx (tsh m t)
  --> b : sat (tsh m (mi (if k = true then 0 else 1) m t)) < 6
  --> c : sat (tsh m t) = rfa (if k = true then 0 else 1) (sat (tsh m (mi (if k = true then 0 else 1) m t)))
  --> d : sgn (tpw m t (if k = true then 0 else 1)) (tco m t) = sgn (r % 4 / ((if k = true then 0 else 1) + 1)) (tco m (mi (if k = true then 0 else 1) m t))
  --> e : ∀ j < 3, tpw m (mi (if k = true then 0 else 1) m t) j = tpw m t j
  generalize mi _ m t = u at a b c d e
  --> u : ℕ;  a : shx (tsh m u) = shx (tsh m t);  b : sat (tsh m u) < 6
  --> c : sat (tsh m t) = rfa (if k = true then 0 else 1) (sat (tsh m u));  d : … = sgn … (tco m u)
  --> e : ∀ j < 3, tpw m u j = tpw m t j  ⊢ … = sg k (r % 4) * (tco m u * Sp.f (gt (tsh m u) (tpw m u)) x)
  have f : gt (tsh m u) (tpw m u) x = gt (tsh m u) (tpw m t) x := by simp only [gt_ap, e _ (Fin.is_lt _)]
  have g : sg k (r % 4) * tco m u = sgn (r % 4 / ((if k then 0 else 1) + 1)) (tco m u) := by cases k <;> simp [sg, sgn]
  rw [gt_rfx k a (by rw [rfx_nuc, c]; cases k <;> rfl), f, ← mul_assoc (sg _ _), g, ← d, sgn_eq]; /-> ⊢ tco m t * ((-1) ^ tpw m t (if k = true then 0 else 1) * Sp.f (gt (tsh m u) (tpw m t)) x) = (-1) ^ tpw m t (if k = true then 0 else 1) * tco m t * Sp.f (gt (tsh m u) (tpw m t)) x -/ ring
theorem Phi_on {r} (hr : r < 8) : ON (nP r) (Phi r) := by
  have e (x y) : gG r x y = ⟪lc r (gN r x) (oc r x), lc r (gN r y) (oc r y)⟫ := by
    simp only [gG, gU, gS, aoS_eq]; /-> ⊢ ∑ x_1 ∈ range (gN r x), oc r x x_1 * ∑ x ∈ range (gN r y), oc r y x * (ov (ao (aL r x_1))) (ao (aL r x)) = … -/ exact (bil_sum ov _ _ _ _ _ _).symm
  refine gram_on (v := fun x => lc r (gN r x) (oc r x)) (L := fun y x => gL y r x) (d := fun y => √(pos (gD r y))) (fun x hx => ?_) (fun y hy x => ?_) fun y hy => ?_
  --> x : ℕ;  hx : x < nP r
  --> ⊢ Phi r x = (√(pos (gD r x)))⁻¹ • (lc r (gN r x) (oc r x) - ∑ y ∈ range x, gL y r x • Phi r y)
  · rw [Phi, lc_congr (d := fun a => (√(pos (gD r x)))⁻¹ * (oc r x a - ∑ y ∈ range x, gL y r x * gC y r a)) fun a k => by
      --> a : ℕ;  k : a < gN r x
      --> ⊢ gC x r a = (√(pos (gD r x)))⁻¹ * (oc r x a - ∑ y ∈ range x, gL y r x * gC y r a)
      rw [gC, if_pos ⟨k, hx⟩, inv_mul_eq_div], lc_mul, lc_sub, lc_sum]
    --> ⊢ (√(pos (gD r x)))⁻¹ • (lc r (gN r x) (oc r x) - ∑ y ∈ range x, lc r (gN r x) fun a => gL y r x * gC y r a) = …
    congr 2; refine sum_congr rfl fun y k => ?_
    --> y : ℕ;  k : y ∈ range x  ⊢ (lc r (gN r x) fun a => gL y r x * gC y r a) = gL y r x • Phi r y
    rw [lc_mul, lc_ext (n := gN r y) (by have := mem_range.1 k; unfold gN; omega) fun a k => by rw [gC, if_neg (by omega)]]; /-> ⊢ gL y r x • lc r (gN r y) (gC y r) = gL y r x • Phi r y -/ rfl
  --> y : ℕ;  hy : y < nP r;  x : ℕ
  --> ⊢ gL y r x = (⟪lc r (gN r y) (oc r y), lc r (gN r x) (oc r x)⟫ - ∑ z ∈ range y, gL z r y * gL z r x) / √(pos (gD r y))
  · rw [gL, if_pos hy, ← e]; /-> ⊢ (gG r y x - ∑ z ∈ range y, gL z r y * gL z r x) / √(pos (gG r y y - ∑ z ∈ range y, gL z r y * gL z r y)) = (gG r y x - ∑ z ∈ range y, gL z r y * gL z r x) / √(pos (gD r y)) -/ rfl
  --> y : ℕ;  hy : y < nP r
  --> ⊢ √(pos (gD r y)) ≠ 0 ∧ √(pos (gD r y)) ^ 2 = ⟪lc r (gN r y) (oc r y), lc r (gN r y) (oc r y)⟫ - ∑ z ∈ range y, gL z r y * gL z r y
  · refine ⟨(Real.sqrt_pos.2 (pos_pos _)).ne', ?_⟩
    --> ⊢ √(pos (gD r y)) ^ 2 = ⟪lc r (gN r y) (oc r y), lc r (gN r y) (oc r y)⟫ - ∑ z ∈ range y, gL z r y * gL z r y
    rw [Real.sq_sqrt (pos_pos _).le, pos, if_pos (h.2.1 r hr y hy).2, gD, e]
theorem phi_irr {i} (hi : i < nO) : Irr (oI i % 4) (phi i) := by
  obtain ⟨a, b⟩ := h.2.2.1 i hi
  --> a : oI i < 8;  b : oP i < nP (oI i)
  have := (h.2.1 _ a _ b).1
  --> this : nA (oI i) ≤ nP (oI i)
  exact Irr.sum (by omega) _ fun x k _ => ao_irr h a (by unfold gN at k; /-> x : ℕ;  k : x < max (oP i + 1) (nA (oI i));  x✝ : gC (oP i) (oI i) x ≠ 0  ⊢ x < nP (oI i) -/ omega)
theorem phi_on {i j} (hi : i < nO) (hj : j < nO) (e : oI i / 4 = oI j / 4) : ⟪phi i, phi j⟫ = if i = j then 1 else 0 := by
  by_cases c : oI i = oI j
  --> c : oI i = oI j
  · obtain ⟨a, b⟩ := h.2.2.1 i hi
    --> a : oI i < 8;  b : oP i < nP (oI i)
    have d := h.2.2.2.1 i hi j hj
    --> d : oI i ≠ oI j ∨ oP i ≠ oP j ∨ i = j
    rw [phi, phi, ← c, Phi_on h a _ b _ (c ▸ (h.2.2.1 j hj).2)]
    --> ⊢ (if oP i = oP j then 1 else 0) = if i = j then 1 else 0
    exact if_congr ⟨by omega, congrArg _⟩ rfl rfl
  --> c : ¬oI i = oI j
  · rw [(phi_irr h hi).inner (phi_irr h hj) (by omega), if_neg (mt (congrArg _) c)]
end BB
end
end

-- Module Dua
section
noncomputable section
namespace BB
open QM Finset Numerics
open scoped RealInnerProductSpace Real
open MeasureTheory
theorem wd_cou (k : Fin 3) : WeakDeriv (unit k) cou fun x => -1 * ((‖x‖ ^ 2)⁻¹ * (x k / ‖x‖)) := by
  have hs : Slow fun x : Space => x k / ‖x‖ := .of_bounded (by fun_prop) 1 fun x => by
    --> x : Space  ⊢ |x.ofLp k / ‖x‖| ≤ 1
    rw [abs_div, abs_norm]
    --> ⊢ |x.ofLp k| / ‖x‖ ≤ 1
    exact div_le_one_of_le₀ (PiLp.norm_apply_le x k) (norm_nonneg _)
  refine .of_lines weight_cou (((Weight.inv_norm_sq (Onto.id (E := Space))).mul_slow hs).const_mul _) ?_
  --> ⊢ ∀ᵐ (x : Space), (Continuous fun t => cou (x + t • unit k)) ∧ {t | ¬HasDerivAt (fun t => cou (x + t • unit k)) (-1 * ((‖x + t • unit k‖ ^ 2)⁻¹ * ((x + t • unit k).ofLp k / ‖x + t • unit k‖))) t}.Countable
  filter_upwards [ae_line_misses (.id ℝ Space) Function.surjective_id (0 : Space) (unit k)] with y hx
  --> y : Space;  hx : ∀ (t : ℝ), (ContinuousLinearMap.id ℝ Space) (y + t • unit k) ≠ 0
  --> ⊢ (Continuous fun t => cou (y + t • unit k)) ∧ {t | ¬HasDerivAt (fun t => cou (y + t • unit k)) (-1 * ((‖y + t • unit k‖ ^ 2)⁻¹ * ((y + t • unit k).ofLp k / ‖y + t • unit k‖))) t}.Countable
  have hr (t : ℝ) : 0 < ‖y + t • unit k‖ := norm_pos_iff.2 (hx t)
  have hk (t : ℝ) : (y + t • unit k) k = y k + t := by simp [unit]
  refine ⟨Continuous.inv₀ (by fun_prop) fun t => (hr t).ne', Set.countable_empty.mono fun t ht => ?_⟩
  --> t : ℝ
  --> ht : t ∈ {t | ¬HasDerivAt (fun t => cou (y + t • unit k)) (-1 * ((‖y + t • unit k‖ ^ 2)⁻¹ * ((y + t • unit k).ofLp k / ‖y + t • unit k‖))) t}
  --> ⊢ t ∈ ∅
  have hl := (hasDerivAt_id' t).const_add (y k)
  --> hl : HasDerivAt (fun x => y.ofLp k + x) 1 t
  have hn := ((hl.fun_pow 2).add_const (‖y‖ ^ 2 - y k ^ 2)).sqrt
    (Hardy.norm_line y k t ▸ (pow_pos (hr t) 2).ne')
  --> hn : HasDerivAt (fun y_1 => √((y.ofLp k + y_1) ^ 2 + (‖y‖ ^ 2 - y.ofLp k ^ 2))) (↑2 * (y.ofLp k + t) ^ (2 - 1) * 1 / (2 * √((y.ofLp k + t) ^ 2 + (‖y‖ ^ 2 - y.ofLp k ^ 2)))) t
  simp only [← Hardy.norm_line, Real.sqrt_sq (norm_nonneg _)] at hn
  --> hn : HasDerivAt (fun y_1 => ‖y + y_1 • unit k‖) (↑2 * (y.ofLp k + t) ^ (2 - 1) * 1 / (2 * ‖y + t • unit k‖)) t
  refine (ht ((hn.fun_inv (hr t).ne').congr_deriv ?_)).elim
  --> ⊢ -(↑2 * (y.ofLp k + t) ^ (2 - 1) * 1 / (2 * ‖y + t • unit k‖)) / ‖y + t • unit k‖ ^ 2 = -1 * ((‖y + t • unit k‖ ^ 2)⁻¹ * ((y + t • unit k).ofLp k / ‖y + t • unit k‖))
  have := (hr t).ne'
  --> this : ‖y + t • unit k‖ ≠ 0
  rw [hk]
  --> ⊢ … = -1 * ((‖y + t • unit k‖ ^ 2)⁻¹ * ((y.ofLp k + t) / ‖y + t • unit k‖))
  field

theorem four_pi : solidAngle.real Set.univ = 4 * π := by
  have := integral_solidAngle (f := fun _ => 1) continuous_const
  simp only [integral_const, smul_eq_mul, mul_one, intervalIntegral.integral_const, intervalIntegral.integral_const_mul, integral_sin] at this
  rw [this]; simp; ring

theorem poisson0 {f : Space → ℝ} (hf : Test f) : ∫ x, cou x * lap f x = -(4 * π) * f 0 := by
  have hi (k : Fin 3) := ((wd_cou k).weight'.mul_rapid (hf.pd (unit k)).rapid).integrable
  --> hi : ∀ (k : Fin 3), Integrable (fun x => -1 * ((‖x‖ ^ 2)⁻¹ * (x.ofLp k / ‖x‖)) * pd (unit k) f x) volume
  have e1 : ∫ x, cou x * lap f x = -∫ x : Space, ∑ k, -1 * ((‖x‖ ^ 2)⁻¹ * (x k / ‖x‖)) * pd (unit k) f x := by
    simp only [lap, mul_sum]
    --> ⊢ ∫ (x : Space), ∑ i, cou x * pd (unit i) (pd (unit i) f) x = -∫ (x : Space), ∑ x_1, -1 * ((‖x‖ ^ 2)⁻¹ * (x.ofLp x_1 / ‖x‖)) * pd (unit x_1) f x
    rw [integral_finsetSum _ fun k _ => (weight_cou.mul_rapid ((hf.pd (unit k)).pd (unit k)).rapid).integrable,
      integral_finsetSum _ fun k _ => hi k, ← sum_neg_distrib]
    --> ⊢ ∑ i, ∫ (a : Space), cou a * pd (unit i) (pd (unit i) f) a = ∑ x, -∫ (a : Space), -1 * ((‖a‖ ^ 2)⁻¹ * (a.ofLp x / ‖a‖)) * pd (unit x) f a
    exact sum_congr rfl fun k _ => (wd_cou k).by_parts _ (hf.pd _)
  have hI := integrable_finsetSum univ fun k _ => hi k
  --> hI : Integrable (fun a => ∑ i, -1 * ((‖a‖ ^ 2)⁻¹ * (a.ofLp i / ‖a‖)) * pd (unit i) f a) volume
  have e2 (x : Space) : ∑ k, -1 * ((‖x‖ ^ 2)⁻¹ * (x k / ‖x‖)) * pd (unit k) f x = -(fderiv ℝ f x x / ‖x‖ ^ 3) := by
    have : x = ∑ k, x k • unit k := by
      ext j; /-> j : Fin 3  ⊢ x.ofLp j = (∑ k, x.ofLp k • unit k).ofLp j -/ fin_cases j <;> simp [unit, Fin.sum_univ_three]
    have h2 : fderiv ℝ f x x = ∑ k, x k * pd (unit k) f x := by
      nth_rw 2 [this]; /-> ⊢ (fderiv ℝ f x) (∑ k, x.ofLp k • unit k) = ∑ k, x.ofLp k * pd (unit k) f x -/ simp [pd]
    rw [h2]; simp only [Fin.sum_univ_three]; /-> ⊢ -1 * ((‖x‖ ^ 2)⁻¹ * (x.ofLp 0 / ‖x‖)) * pd (unit 0) f x + -1 * ((‖x‖ ^ 2)⁻¹ * (x.ofLp 1 / ‖x‖)) * pd (unit 1) f x + -1 * ((‖x‖ ^ 2)⁻¹ * (x.ofLp 2 / ‖x‖)) * pd (unit 2) f x = -((x.ofLp 0 * pd (unit 0) f x + x.ofLp 1 * pd (unit 1) f x + x.ofLp 2 * pd (unit 2) f x) / ‖x‖ ^ 3) -/ ring
  simp only [e2] at hI e1
  --> hI : Integrable (fun a => -((fderiv ℝ f a) a / ‖a‖ ^ 3)) volume
  --> e1 : ∫ (x : Space), cou x * lap f x = -∫ (x : Space), -((fderiv ℝ f x) x / ‖x‖ ^ 3)
  rw [e1, Sphere.integral_eq hI.1]
  --> ⊢ -∫ (p : ℝ × Space), p.1 ^ 2 * -((fderiv ℝ f (p.1 • p.2)) (p.1 • p.2) / ‖p.1 • p.2‖ ^ 3) ∂Sphere.polar = -(4 * π) * f 0
  have hP : Integrable (fun p : ℝ × Space => p.1 ^ 2 * (fun x : Space => -(fderiv ℝ f x x / ‖x‖ ^ 3)) (p.1 • p.2)) Sphere.polar := by
    generalize (fun x : Space => -(fderiv ℝ f x x / ‖x‖ ^ 3)) = F at hI
    --> F : Space → ℝ;  hI : Integrable F volume
    --> ⊢ Integrable (fun p => p.1 ^ 2 * F (p.1 • p.2)) Sphere.polar
    rw [Sphere.volume_eq] at hI
    --> hI : Integrable F (Measure.map (fun p => p.1 • p.2) (Sphere.polar.withDensity fun p => ENNReal.ofReal (p.1 ^ 2)))
    simpa [sq_nonneg] using (integrable_withDensity_iff_integrable_smul' (by fun_prop) (by simp)).1 (hI.comp_measurable (by fun_prop))
  rw [integral_prod_symm _ hP, integral_congr_ae (g := fun _ => f 0)]
  --> ⊢ -∫ (a : Space), f 0 ∂solidAngle = -(4 * π) * f 0
  · simp [four_pi]
  --> ⊢ (fun y => ∫ (x : ℝ) in Set.Ioi 0, (x, y).1 ^ 2 * (fun x => -((fderiv ℝ f x) x / ‖x‖ ^ 3)) ((x, y).1 • (x, y).2)) =ᵐ[solidAngle] fun x => f 0
  filter_upwards [Sphere.ae_norm] with w hw
  --> w : Space;  hw : ‖w‖ = 1
  --> ⊢ ∫ (x : ℝ) in Set.Ioi 0, x ^ 2 * -((fderiv ℝ f (x • w)) (x • w) / ‖x • w‖ ^ 3) = f 0
  have hc : HasCompactSupport fun r : ℝ => f (r • w) :=
    hf.2.comp_isClosedEmbedding (isClosedEmbedding_smul_left (by rintro rfl; /-> hw : ‖0‖ = 1  ⊢ False -/ simp at hw))
  have h3 := hc.integral_Ioi_deriv_eq ((hf.1.of_le (by simp)).comp (by fun_prop)) 0
  --> h3 : ∫ (x : ℝ) in Set.Ioi 0, deriv (f ∘ fun r => r • w) x = -(f ∘ fun r => r • w) 0
  rw [← neg_eq_iff_eq_neg, ← integral_neg] at h3
  --> h3 : ∫ (a : ℝ) in Set.Ioi 0, -deriv (f ∘ fun r => r • w) a = (f ∘ fun r => r • w) 0
  refine Eq.trans ?_ (h3.trans (by simp))
  --> ⊢ … = ∫ (a : ℝ) in Set.Ioi 0, -deriv (f ∘ fun r => r • w) a
  refine setIntegral_congr_fun measurableSet_Ioi fun r (hr : 0 < r) => ?_
  --> r : ℝ;  hr : 0 < r
  --> ⊢ r ^ 2 * -((fderiv ℝ f (r • w)) (r • w) / ‖r • w‖ ^ 3) = -deriv (f ∘ fun r => r • w) r
  have : deriv (fun r : ℝ => f (r • w)) r = fderiv ℝ f (r • w) w := by
    have := (hf.differentiable (r • w)).hasFDerivAt.comp_hasDerivAt r ((hasDerivAt_id' r).smul_const w)
    --> this : HasDerivAt (f ∘ fun y => y • w) ((fderiv ℝ f (r • w)) (1 • w)) r
    rw [one_smul] at this
    --> this : HasDerivAt (f ∘ fun y => y • w) ((fderiv ℝ f (r • w)) w) r
    exact this.deriv
  simp only [Function.comp_def, this, map_smul, norm_smul, hw, Real.norm_eq_abs, abs_of_pos hr, smul_eq_mul]
  --> ⊢ r ^ 2 * -(r * (fderiv ℝ f (r • w)) w / (r * 1) ^ 3) = -(fderiv ℝ f (r • w)) w
  field_simp

theorem poisson {f : Space → ℝ} (hf : Test f) (x : Space) : ∫ y, lap f y / ‖x - y‖ = -(4 * π) * f x := …  -- left out, as it's proved elsewhere

theorem itf_cou (f g : Orb) : itf cou f g = ∫ x, ∫ y, f x * g y / ‖x - y‖ := by
  rw [itf_apply weight_cou, ← integral_prod _ (Electrostatics.integrable f.rapid g.rapid)]
  --> ⊢ ∫ (p : Space × Space), cou (p.1 - p.2) * (Sp.f f p.1 * Sp.f g p.2) = ∫ (z : Space × Space), Sp.f f z.1 * Sp.f g z.2 / ‖z.1 - z.2‖ ∂volume.prod volume
  congr 1; ext p; simp only [cou]; /-> p : Space × Space  ⊢ ‖p.1 - p.2‖⁻¹ * (Sp.f f p.1 * Sp.f g p.2) = Sp.f f p.1 * Sp.f g p.2 / ‖p.1 - p.2‖ -/ ring

theorem cou_nonneg (f : Orb) : 0 ≤ itf cou f f := by
  rw [itf_cou]; /-> ⊢ 0 ≤ ∫ (x : Space) (y : Space), Sp.f f x * Sp.f f y / ‖x - y‖ -/ exact coulomb_self_nonneg f.rapid.integrable (Electrostatics.integrable f.rapid f.rapid)

theorem dual0 {f : Space → ℝ} (hf : Test f) (r : Orb) (t : ℝ) :
    2 * t * (∫ x, r x * f x) ≤ (∫ x, gradSq f x) / 2 + t ^ 2 * (itf cou r r / (2 * π)) := by
  have hk (k : Fin 3) := (hf.pd (unit k)).pd (unit k)
  --> hk : ∀ (k : Fin 3), Test (pd (unit k) (pd (unit k) f))
  have hl : Rapid fun x => -2⁻¹ * lap f x := by
    simp only [lap, Fin.sum_univ_three]
    --> ⊢ Rapid fun x => -2⁻¹ * (pd (unit 0) (pd (unit 0) f) x + pd (unit 1) (pd (unit 1) f) x + pd (unit 2) (pd (unit 2) f) x)
    exact (((hk 0).rapid.add (hk 1).rapid).add (hk 2).rapid).const_mul _
  have h := coulomb_tangent_le (t • r).rapid hl
  --> h : (2 * ∫ (x : Space) (y : Space), Sp.f (t • r) x * (-2⁻¹ * lap f y) / ‖x - y‖) - ∫ (x : Space) (y : Space), -2⁻¹ * lap f x * (-2⁻¹ * lap f y) / ‖x - y‖ ≤ ∫ (x : Space) (y : Space), Sp.f (t • r) x * Sp.f (t • r) y / ‖x - y‖
  have e (c : ℝ) (x : Space) : ∫ y, c * (-2⁻¹ * lap f y) / ‖x - y‖ = 2 * π * (c * f x) := by
    simp only [mul_div_assoc, integral_const_mul, poisson hf]; /-> ⊢ c * (-2⁻¹ * (-(4 * π) * f x)) = 2 * π * (c * f x) -/ ring
  have e2 : ∫ x, lap f x * f x = -∫ x, gradSq f x := by
    simp only [lap, gradSq, sum_mul]
    --> ⊢ ∫ (x : Space), ∑ i, pd (unit i) (pd (unit i) f) x * f x = -∫ (x : Space), ∑ k, pd (unit k) f x ^ 2
    rw [integral_finsetSum _ fun k _ => ((hk k).rapid.weight.mul_rapid hf.rapid).integrable,
      integral_finsetSum _ fun k _ => ((hf.pd (unit k)).rapid.pow 2).integrable, ← sum_neg_distrib]
    --> ⊢ ∑ i, ∫ (a : Space), pd (unit i) (pd (unit i) f) a * f a = ∑ x, -∫ (a : Space), pd (unit x) f a ^ 2
    refine sum_congr rfl fun k _ => ?_
    --> k : Fin 3;  x✝ : k ∈ univ
    --> ⊢ ∫ (a : Space), pd (unit k) (pd (unit k) f) a * f a = -∫ (a : Space), pd (unit k) f a ^ 2
    simp only [mul_comm _ (f _), sq]
    --> ⊢ ∫ (a : Space), f a * pd (unit k) (pd (unit k) f) a = -∫ (a : Space), pd (unit k) f a * pd (unit k) f a
    exact by_parts hf.tempered (hf.pd _).trial _
  rw [← itf_cou] at h
  --> h : … ≤ ((itf cou) (t • r)) (t • r)
  simp only [e, integral_const_mul] at h
  --> h : 2 * (2 * π * ∫ (a : Space), Sp.f (t • r) a * f a) - 2 * π * ∫ (a : Space), -2⁻¹ * lap f a * f a ≤ ((itf cou) (t • r)) (t • r)
  simp only [map_smul, LinearMap.smul_apply, smul_eq_mul, Sp.smul_apply, mul_assoc, integral_const_mul, e2] at h
  --> h : 2 * (2 * (π * (t * ∫ (a : Space), Sp.f r a * f a))) - 2 * (π * (-2⁻¹ * -∫ (x : Space), gradSq f x)) ≤ t * (t * ((itf cou) r) r)
  have := Real.pi_pos
  --> this : 0 < π
  rw [← sub_le_iff_le_add', ← mul_div_assoc, le_div_iff₀ (by positivity)]
  --> ⊢ ((2 * t * ∫ (x : Space), Sp.f r x * f x) - (∫ (x : Space), gradSq f x) / 2) * (2 * π) ≤ t ^ 2 * ((itf cou) r) r
  nlinarith

theorem form_zero (g : Space → ℝ) : form₁ (fun _ => 0) g g = (∫ x, gradSq g x) / 2 := by
  simp [form₁, gradSq, ← integral_div, sum_div, sq]

theorem dual (f r : Orb) : 2 * ⟪f, r⟫ ≤ kin f f + itf cou r r / (2 * π) := by
  refine le_of_forall_pos_le_add fun e he => ?_
  --> e : ℝ;  he : 0 < e  ⊢ 2 * ⟪f, r⟫ ≤ (kin f) f + ((itf cou) r) r / (2 * π) + e
  have h0 : 0 ≤ itf cou r r / (2 * π) := div_nonneg (cou_nonneg r) (by positivity)
  obtain ⟨D, hD⟩ : ∃ D, D = itf cou r r / (2 * π) + e := ⟨_, rfl⟩
  have hp : 0 < D := by linarith
  have h := Trial.le_form₁ (s := {()}) (u := fun _ => r.f) (c := fun _ => -D⁻¹) (e := 0) f.trial (.const 0)
    (fun _ _ => ⟨0, by simpa using r.rapid.integrable⟩) fun g hg => by
      --> g : Space → ℝ;  hg : Test g
      --> ⊢ (0 * ∫ (x : Space), g x ^ 2) - ∑ a ∈ {()}, -D⁻¹ * (∫ (x : Space), Sp.f r x * g x) ^ 2 ≤ form₁ (fun x => 0) g g
      have := dual0 hg r ((∫ x, r x * g x) / D)
      --> this : 2 * ((∫ (x : Space), Sp.f r x * g x) / D) * ∫ (x : Space), Sp.f r x * g x ≤ (∫ (x : Space), gradSq g x) / 2 + ((∫ (x : Space), Sp.f r x * g x) / D) ^ 2 * (((itf cou) r) r / (2 * π))
      rw [form_zero, sum_singleton]
      --> ⊢ (0 * ∫ (x : Space), g x ^ 2) - -D⁻¹ * (∫ (x : Space), Sp.f r x * g x) ^ 2 ≤ (∫ (x : Space), gradSq g x) / 2
      generalize (∫ x, r x * g x) = a at *
      --> a : ℝ
      --> this : 2 * (a / D) * a ≤ (∫ (x : Space), gradSq g x) / 2 + (a / D) ^ 2 * (((itf cou) r) r / (2 * π))
      --> ⊢ (0 * ∫ (x : Space), g x ^ 2) - -D⁻¹ * a ^ 2 ≤ (∫ (x : Space), gradSq g x) / 2
      have h2 : (a / D) ^ 2 * (itf cou r r / (2 * π)) ≤ (a / D) ^ 2 * D := by gcongr; /-> ⊢ ((itf cou) r) r / (2 * π) ≤ D -/ linarith
      have h3 : (a / D) ^ 2 * D = D⁻¹ * a ^ 2 := by field_simp
      have h4 : 2 * (a / D) * a = 2 * (D⁻¹ * a ^ 2) := by field_simp
      linarith
  --> h : (0 * ∫ (x : Space), Sp.f f x ^ 2) - ∑ a ∈ {()}, -D⁻¹ * (∫ (x : Space), Sp.f r x * Sp.f f x) ^ 2 ≤ form₁ (fun x => 0) (fun x => Sp.f f x) fun x => Sp.f f x
  rw [form_zero, sum_singleton, ← kin_self, ← inner_tr, real_inner_comm] at h
  --> h : (0 * ∫ (x : Space), Sp.f f x ^ 2) - -D⁻¹ * ⟪f, r⟫ ^ 2 ≤ (kin f) f
  have h5 : 0 ≤ D⁻¹ * (⟪f, r⟫ - D) ^ 2 := by positivity
  have h6 : D⁻¹ * (⟪f, r⟫ - D) ^ 2 = D⁻¹ * ⟪f, r⟫ ^ 2 - 2 * ⟪f, r⟫ + D := by field_simp; /-> ⊢ (⟪f, r⟫ - D) ^ 2 = ⟪f, r⟫ * (⟪f, r⟫ - D * 2) + D ^ 2 -/ ring
  linarith

def cou2 (x : Space) : ℝ := (‖x‖ ^ 2)⁻¹
theorem weight_cou2 : Weight cou2 := Weight.inv_norm_sq (Onto.id (E := Space))

theorem hardy' (f : Orb) (R : Space) : pf (fun x => cou2 (x - R)) f f ≤ 8 * kin f f := by
  have hw := weight_at weight_cou2 R
  --> hw : Weight fun x => cou2 (x - R)
  have e {g : Space → ℝ} (hg : Trial g) : form₁ (fun x => -8⁻¹ * cou2 (x - R)) g g =
      (∫ x, gradSq g x) / 2 + -8⁻¹ * ∫ x, cou2 (x - R) * (g x * g x) := by
    rw [← integral_div, ← integral_const_mul, ← integral_add _ ((hw.mul_rapid (show Rapid fun x => g x * g x by simpa only [sq] using hg.rapid.pow 2)).integrable.const_mul _)]
    --> ⊢ form₁ (fun x => -8⁻¹ * cou2 (x - R)) g g = ∫ (a : Space), gradSq g a / 2 + -8⁻¹ * (cou2 (a - R) * (g a * g a))
    · simp [form₁, gradSq, sum_div, sq, mul_assoc]
    --> ⊢ Integrable (fun a => gradSq g a / 2) volume
    · exact (integrable_finsetSum _ fun k _ => ((Rapid.pd hg (unit k)).pow 2).integrable).div_const _
  have h := Trial.le_form₁ (s := (∅ : Finset ℕ)) (u := fun _ _ => 0) (c := fun _ => 0) (e := 0) f.trial (hw.const_mul (-8⁻¹))
    (by simp) fun g hg => by
      --> g : Space → ℝ;  hg : Test g
      --> ⊢ (0 * ∫ (x : Space), g x ^ 2) - ∑ a ∈ ∅, 0 * (∫ (x : Space), 0 * g x) ^ 2 ≤ form₁ (fun x => -8⁻¹ * cou2 (x - R)) g g
      have := hardy hg R
      --> this : ∫ (x : Space), 1 / ‖x - R‖ ^ 2 * g x ^ 2 ≤ 4 * ∫ (x : Space), gradSq g x
      rw [e hg.trial]
      --> ⊢ … ≤ (∫ (x : Space), gradSq g x) / 2 + -8⁻¹ * ∫ (x : Space), cou2 (x - R) * (g x * g x)
      simp only [cou2, one_div, ← sq, sum_empty] at this ⊢
      --> this : ∫ (x : Space), (‖x - R‖ ^ 2)⁻¹ * g x ^ 2 ≤ 4 * ∫ (x : Space), gradSq g x
      --> ⊢ (0 * ∫ (x : Space), g x ^ 2) - 0 ≤ (∫ (x : Space), gradSq g x) / 2 + -8⁻¹ * ∫ (x : Space), (‖x - R‖ ^ 2)⁻¹ * g x ^ 2
      linarith
  --> h : (0 * ∫ (x : Space), Sp.f f x ^ 2) - ∑ a ∈ ∅, 0 * (∫ (x : Space), 0 * Sp.f f x) ^ 2 ≤ form₁ (fun x => -8⁻¹ * cou2 (x - R)) (fun x => Sp.f f x) fun x => Sp.f f x
  rw [e f.trial, sum_empty] at h
  --> h : (0 * ∫ (x : Space), Sp.f f x ^ 2) - 0 ≤ (∫ (x : Space), gradSq (fun x => Sp.f f x) x) / 2 + -8⁻¹ * ∫ (x : Space), cou2 (x - R) * (Sp.f f x * Sp.f f x)
  rw [pf_apply hw, kin_self]; /-> ⊢ ∫ (x : Space), cou2 (x - R) * (Sp.f f x * Sp.f f x) ≤ 8 * ((∫ (x : Space), gradSq (Sp.f f) x) / 2) -/ linarith
end BB
end
end

-- Module Ker
section
noncomputable section
namespace BB
open QM Finset Numerics
open scoped RealInnerProductSpace Real
open MeasureTheory
abbrev SS := Space × Space
instance hm6 : (volume : Measure (Space × SS)).IsAddHaarMeasure := Measure.prod.instIsAddHaarMeasure _ _
instance hm7 {n : ℕ} : (volume : Measure ((Space × Config n) × Space)).IsAddHaarMeasure := Measure.prod.instIsAddHaarMeasure _ _
macro "plin" : tactic => `(tactic| exact proper_lin _ (by simp) (by simp) (by simp +contextual))

theorem trial_intW {G : SS × SS → ℝ} (h : Trial G) {V : SS → ℝ} (hV : Weight V) : Trial fun z => ∫ y, V y * G (y, z) := by
  refine ⟨fun n => ?_⟩
  --> n : ℕ  ⊢ ∃ K, LipschitzWith K fun x => (1 + ‖x‖) ^ n * ∫ (y : SS), V y * G (y, x)
  have I (z) : Integrable fun y => V y * G (y, z) := (hV.mul_rapid (trial_left h z).rapid).integrable
  obtain ⟨m, hm⟩ := hV
  --> m : ℕ;  hm : Integrable (fun x => V x / (1 + ‖x‖) ^ m) volume
  have h0 : Trial fun p : SS × SS => (1 + ‖p.2‖) ^ n * G p := h.tempered_mul (by fun_prop)
  have h1 : Trial fun p : SS × SS => (1 + ‖p.1‖) ^ m * ((1 + ‖p.2‖) ^ n * G p) := h0.tempered_mul (by fun_prop)
  obtain ⟨K, hK⟩ := h1.lipschitz
  --> K : NNReal;  hK : LipschitzWith K fun p => (1 + ‖p.1‖) ^ m * ((1 + ‖p.2‖) ^ n * G p)
  refine ⟨_, LipschitzWith.of_dist_le' (K := (∫ y, |V y / (1 + ‖y‖) ^ m|) * K) fun z w => ?_⟩
  --> z w : SS
  --> ⊢ dist ((1 + ‖z‖) ^ n * ∫ (y : SS), V y * G (y, z)) ((1 + ‖w‖) ^ n * ∫ (y : SS), V y * G (y, w)) ≤ (∫ (y : SS), |V y / (1 + ‖y‖) ^ m|) * ↑K * dist z w
  rw [dist_eq_norm, ← integral_const_mul, ← integral_const_mul, ← integral_sub ((I z).const_mul _) ((I w).const_mul _), mul_assoc, ← integral_mul_const]
  --> ⊢ ‖∫ (a : SS), (1 + ‖z‖) ^ n * (V a * G (a, z)) - (1 + ‖w‖) ^ n * (V a * G (a, w))‖ ≤ ∫ (a : SS), |V a / (1 + ‖a‖) ^ m| * (↑K * dist z w)
  refine norm_integral_le_of_norm_le (hm.abs.mul_const _) (ae_of_all _ fun y => ?_)
  --> y : SS
  --> ⊢ ‖(1 + ‖z‖) ^ n * (V y * G (y, z)) - (1 + ‖w‖) ^ n * (V y * G (y, w))‖ ≤ |V y / (1 + ‖y‖) ^ m| * (↑K * dist z w)
  have := hK.dist_le_mul (y, z) (y, w)
  --> this : dist ((1 + ‖(y, z).1‖) ^ m * ((1 + ‖(y, z).2‖) ^ n * G (y, z))) ((1 + ‖(y, w).1‖) ^ m * ((1 + ‖(y, w).2‖) ^ n * G (y, w))) ≤ ↑K * dist (y, z) (y, w)
  rw [dist_prod_same_left, Real.dist_eq] at this
  --> this : |(1 + ‖(y, z).1‖) ^ m * ((1 + ‖(y, z).2‖) ^ n * G (y, z)) - (1 + ‖(y, w).1‖) ^ m * ((1 + ‖(y, w).2‖) ^ n * G (y, w))| ≤ ↑K * dist z w
  refine le_trans (le_of_eq ?_) (mul_le_mul_of_nonneg_left this (abs_nonneg _))
  --> ⊢ … = |V y / (1 + ‖y‖) ^ m| * |(1 + ‖(y, z).1‖) ^ m * ((1 + ‖(y, z).2‖) ^ n * G (y, z)) - (1 + ‖(y, w).1‖) ^ m * ((1 + ‖(y, w).2‖) ^ n * G (y, w))|
  rw [← abs_mul, Real.norm_eq_abs]; congr 1; dsimp only; /-> ⊢ … = V y / (1 + ‖y‖) ^ m * ((1 + ‖y‖) ^ m * ((1 + ‖z‖) ^ n * G (y, z)) - (1 + ‖y‖) ^ m * ((1 + ‖w‖) ^ n * G (y, w))) -/ field_simp

def colm (y : Space) : Orb2 →ₗ[ℝ] Orb where
  toFun κ := tr (fun x => κ (y, x)) (trial_left (trial_swap κ.trial) y)
  map_add' _ _ := rfl
  map_smul' _ _ := rfl
def swp : Orb2 →ₗ[ℝ] Orb2 where
  toFun κ := tr (fun p => κ (p.2, p.1)) (trial_swap κ.trial)
  map_add' _ _ := rfl
  map_smul' _ _ := rfl
theorem colm_ap (y κ x) : colm y κ x = κ (y, x) := rfl
theorem swp_ap (κ p) : swp κ p = κ (p.2, p.1) := rfl
def app0 (κ : Orb2) (f : Orb) : Orb := tr (fun x => ⟪f, colm x (swp κ)⟫) (by simp only [inner_tr]; /-> ⊢ Trial fun x => ∫ (x_1 : Space), Sp.f f x_1 * Sp.f ((colm x) (swp κ)) x_1 -/ exact trial_integral κ.trial f.trial)
def app : Orb2 →ₗ[ℝ] Orb →ₗ[ℝ] Orb := LinearMap.mk₂ ℝ app0
  (fun a b f => Sp.ext fun x => inner_add_right f (colm x (swp a)) (colm x (swp b)))
  (fun c a f => Sp.ext fun x => real_inner_smul_right f (colm x (swp a)) c)
  (fun a f g => Sp.ext fun x => inner_add_left f g (colm x (swp a)))
  (fun c a f => Sp.ext fun x => real_inner_smul_left f (colm x (swp a)) c)
theorem app_ap (κ f x) : app κ f x = ∫ y, f y * κ (y, x) := inner_tr f (colm x (swp κ))
theorem swp_tens (f g) : swp (tens f g) = tens g f := Sp.ext fun _ => mul_comm _ _
theorem app_tens (f r g) : app (tens f r) g = ⟪g, f⟫ • r := by
  ext x; /-> x : Space  ⊢ Sp.f ((app ((tens f) r)) g) x = Sp.f (⟪g, f⟫ • r) x -/ simp only [app_ap, tens_ap, Sp.smul_apply, inner_tr, ← mul_assoc, integral_mul_const]
abbrev Dc : Frm := itf cou
theorem Dc_comm (f g) : Dc f g = Dc g f := itf_comm weight_cou cou_neg f g

theorem star1 (κ : Orb2) (f r : Orb) : ∫ y, f y * Dc (colm y κ) r = Dc (app κ f) r := by
  simp only [itf_apply weight_cou, app_ap, ← integral_const_mul, ← integral_mul_const, colm_ap]
  --> ⊢ ∫ (y : Space) (a : Space × Space), Sp.f f y * (cou (a.1 - a.2) * (Sp.f κ (y, a.1) * Sp.f r a.2)) = ∫ (p : Space × Space) (a : Space), cou (p.1 - p.2) * (Sp.f f a * Sp.f κ (a, p.1) * Sp.f r p.2)
  rw [integral_integral_swap]
  --> ⊢ ∫ (y : Space × Space) (x : Space), Sp.f f x * (cou (y.1 - y.2) * (Sp.f κ (x, y.1) * Sp.f r y.2)) = …
  · congr 1; funext p; congr 1; funext y; /-> p : Space × Space;  y : Space  ⊢ Sp.f f y * (cou (p.1 - p.2) * (Sp.f κ (y, p.1) * Sp.f r p.2)) = cou (p.1 - p.2) * (Sp.f f y * Sp.f κ (y, p.1) * Sp.f r p.2) -/ ring
  --> ⊢ Integrable (Function.uncurry fun y a => …) (volume.prod volume)
  have T := ((f.trial.tensor κ.trial).tensor r.trial).comp (A := fun q : Space × SS => ((q.1, (q.1, q.2.1)), q.2.2)) (by plin)
  --> T : Trial fun x => Sp.f f ((x.1, x.1, x.2.1), x.2.2).1.1 * Sp.f κ ((x.1, x.1, x.2.1), x.2.2).1.2 * Sp.f r ((x.1, x.1, x.2.1), x.2.2).2
  refine (((weight_sub weight_cou).comp Onto.snd).mul_rapid T.rapid).integrable.congr (ae_of_all _ fun q => ?_)
  --> q : Space × Space × Space
  --> ⊢ (fun x => cou (x.2.1 - x.2.2) * (Sp.f f ((x.1, x.1, x.2.1), x.2.2).1.1 * Sp.f κ ((x.1, x.1, x.2.1), x.2.2).1.2 * Sp.f r ((x.1, x.1, x.2.1), x.2.2).2)) q = Function.uncurry (fun y a => …) q
  dsimp only [Function.uncurry]; /-> ⊢ cou (q.2.1 - q.2.2) * (Sp.f f q.1 * Sp.f κ (q.1, q.2.1) * Sp.f r q.2.2) = Sp.f f q.1 * (cou (q.2.1 - q.2.2) * (Sp.f κ (q.1, q.2.1) * Sp.f r q.2.2)) -/ ring
theorem trial_dk (κ κ' : Orb2) : Trial fun q : SS => Dc (colm q.1 κ) (colm q.2 κ') := by
  simp only [itf_apply weight_cou]
  --> ⊢ Trial fun q => ∫ (p : Space × Space), cou (p.1 - p.2) * (Sp.f ((colm q.1) κ) p.1 * Sp.f ((colm q.2) κ') p.2)
  exact trial_intW ((κ.trial.tensor κ'.trial).comp (A := fun q : SS × SS => ((q.2.1, q.1.1), (q.2.2, q.1.2))) (by plin)) (weight_sub weight_cou)
theorem star2 (κ κ' : Orb2) (f g : Orb) : ∫ q : SS, Dc (colm q.1 κ) (colm q.2 κ') * (f q.1 * g q.2) = Dc (app κ f) (app κ' g) := by
  refine (integral_prod _ (mul (tr _ (trial_dk κ κ')) (tens f g)).trial.integrable).trans ?_
  --> ⊢ ∫ (x : Space) (y : Space), Sp.f ((mul (tr (fun q => (Dc ((colm q.1) κ)) ((colm q.2) κ')) ⋯)) ((tens f) g)) (x, y) = (Dc ((app κ) f)) ((app κ') g)
  rw [← star1]; congr 1; funext y
  --> y : Space  ⊢ ∫ (y_1 : Space), Sp.f … (y, y_1) = Sp.f f y * (Dc ((colm y) κ)) ((app κ') g)
  rw [Dc_comm, ← star1, ← integral_const_mul]; congr 1; funext x
  --> x : Space  ⊢ Sp.f … (y, x) = Sp.f f y * (Sp.f g x * (Dc ((colm x) κ')) ((colm y) κ))
  simp only [mul_ap, tens_ap, tr_apply]; rw [Dc_comm]; /-> ⊢ (Dc ((colm x) κ')) ((colm y) κ) * (Sp.f f y * Sp.f g x) = … -/ ring
def dd0 (κ κ' : Orb2) : Orb := tr (fun y => Dc (colm y κ) (colm y κ')) ((trial_dk κ κ').comp (A := fun y : Space => (y, y)) (by plin))
theorem dd0_ap (κ κ' y) : dd0 κ κ' y = Dc (colm y κ) (colm y κ') := rfl
def trD : Orb2 →ₗ[ℝ] Orb2 →ₗ[ℝ] ℝ := (LinearMap.mk₂ ℝ dd0
  (by intros; ext; /-> m₁✝ m₂✝ n✝ : Orb2;  x✝ : Space  ⊢ Sp.f (dd0 (m₁✝ + m₂✝) n✝) x✝ = Sp.f (dd0 m₁✝ n✝ + dd0 m₂✝ n✝) x✝ -/ simp only [dd0_ap, Sp.add_apply, map_add, LinearMap.add_apply])
  (by intros; ext; /-> c✝ : ℝ;  m✝ n✝ : Orb2;  x✝ : Space  ⊢ Sp.f (dd0 (c✝ • m✝) n✝) x✝ = Sp.f (c✝ • dd0 m✝ n✝) x✝ -/ simp only [dd0_ap, Sp.smul_apply, map_smul, LinearMap.smul_apply, smul_eq_mul])
  (by intros; ext; /-> m✝ n₁✝ n₂✝ : Orb2;  x✝ : Space  ⊢ Sp.f (dd0 m✝ (n₁✝ + n₂✝)) x✝ = Sp.f (dd0 m✝ n₁✝ + dd0 m✝ n₂✝) x✝ -/ simp only [dd0_ap, Sp.add_apply, map_add])
  (by intros; ext; simp only [dd0_ap, Sp.smul_apply, map_smul, smul_eq_mul])).compr₂ (lf fun _ => 1)
theorem trD_ap (κ κ') : trD κ κ' = ∫ y, Dc (colm y κ) (colm y κ') :=
  (lf_apply (Weight.const 1) (dd0 κ κ')).trans (by simp only [one_mul, dd0_ap])
theorem trD_comm (κ κ') : trD κ κ' = trD κ' κ := by rw [trD_ap, trD_ap]; congr 1; funext y; /-> y : Space  ⊢ (Dc ((colm y) κ)) ((colm y) κ') = (Dc ((colm y) κ')) ((colm y) κ) -/ exact Dc_comm _ _
theorem trD_nonneg (κ) : 0 ≤ trD κ κ := trD_ap κ κ ▸ integral_nonneg fun _ => cou_nonneg _
theorem trD_tens (κ f r) : trD κ (tens f r) = Dc (app κ f) r := by
  rw [trD_ap, ← star1]; congr 1; funext y; /-> y : Space  ⊢ (Dc ((colm y) κ)) ((colm y) ((tens f) r)) = Sp.f f y * (Dc ((colm y) κ)) r -/ exact map_smul (Dc (colm y κ)) (f y) r
theorem app_le (κ g) : Dc (app κ g) (app κ g) ≤ trD κ κ * ⟪g, g⟫ := by
  by_cases h : g = 0
  --> h : g = 0
  · simp [h]
  --> h : ¬g = 0
  have h0 : 0 < ⟪g, g⟫ := real_inner_self_pos.2 h
  have := trD_nonneg (⟪g, g⟫ • κ - tens g (app κ g))
  --> this : 0 ≤ (trD (⟪g, g⟫ • κ - (tens g) ((app κ) g))) (⟪g, g⟫ • κ - (tens g) ((app κ) g))
  simp only [map_sub, map_smul, LinearMap.sub_apply, LinearMap.smul_apply, smul_eq_mul, trD_comm (tens _ _) κ, trD_tens, app_tens] at this
  --> this : 0 ≤ ⟪g, g⟫ * (⟪g, g⟫ * (trD κ) κ - (Dc ((app κ) g)) ((app κ) g)) - (⟪g, g⟫ * (Dc ((app κ) g)) ((app κ) g) - ⟪g, g⟫ * (Dc ((app κ) g)) ((app κ) g))
  by_contra! q
  --> q : (trD κ) κ * ⟪g, g⟫ < (Dc ((app κ) g)) ((app κ) g)  ⊢ False
  nlinarith

variable {n : ℕ}
def rho (κ : Orb2) (B : Fk n) (z : Config (n + 1)) : Orb := ∑ i, B (rm i z) • colm (z i) κ
theorem rho_k (κ) (B : Fk n) (z k) : ⟪rho κ B z, k⟫ = cr (app (swp κ) k) B z := by
  simp only [rho, sum_inner, real_inner_smul_left, cr_ap]
  --> ⊢ ∑ x, Sp.f B (rm x z) * ⟪(colm (z x)) κ, k⟫ = ∑ i, Sp.f ((app (swp κ)) k) (z i) * Sp.f B (rm i z)
  refine sum_congr rfl fun i _ => ?_
  --> i : Fin (n + 1);  x✝ : i ∈ univ
  --> ⊢ Sp.f B (rm i z) * ⟪(colm (z i)) κ, k⟫ = Sp.f ((app (swp κ)) k) (z i) * Sp.f B (rm i z)
  rw [mul_comm, real_inner_comm]; /-> ⊢ ⟪k, (colm (z i)) κ⟫ * Sp.f B (rm i z) = Sp.f ((app (swp κ)) k) (z i) * Sp.f B (rm i z) -/ rfl
theorem hasI_rho (κ : Orb2) (B : Fk n) (ψ : Fk (n + 2)) : HasI (fun z => ⟪rho κ B z, sl ψ z⟫) ⟪an2 ψ κ, B⟫ := by
  have T := ((κ.trial.tensor (trial_cn2 ψ)).tensor B.trial).comp
    (A := fun p : (Space × Config n) × Space => (((p.1.1, p.2), ((p.1.1, p.2), p.1.2)), p.1.2)) (by plin)
  --> T : Trial fun x => Sp.f κ (((x.1.1, x.2), (x.1.1, x.2), x.1.2), x.1.2).1.1 * Sp.f ψ (cn (((x.1.1, x.2), (x.1.1, x.2), x.1.2), x.1.2).1.2.1.1 (cn (((x.1.1, x.2), (x.1.1, x.2), x.1.2), x.1.2).1.2.1.2 (((x.1.1, x.2), (x.1.1, x.2), x.1.2), x.1.2).1.2.2)) * Sp.f B (((x.1.1, x.2), (x.1.1, x.2), x.1.2), x.1.2).2
  obtain ⟨v, h1, h2⟩ := split1 (Integrable.integral_prod_left (μ := volume) (ν := volume) T.integrable)
  --> v : ℝ
  rw [(hasI _ _).eq h1 fun z => ?_]
  --> ⊢ HasI (fun z => ⟪rho κ B z, sl ψ z⟫) v
  · refine h2.congr fun z => ?_
    --> z : Config (n + 1)  ⊢ (long)
    simp only [rho, sum_inner, real_inner_smul_left]
    --> ⊢ ∑ x, ∫ (y : Space), Sp.f κ (z x, y) * Sp.f ψ (cn (z x) (cn y (rm x z))) * Sp.f B (rm x z) = ∑ x, Sp.f B (rm x z) * ⟪(colm (z x)) κ, sl ψ z⟫
    refine sum_congr rfl fun i _ => ?_
    --> i : Fin (n + 1);  x✝ : i ∈ univ
    --> ⊢ ∫ (y : Space), Sp.f κ (z i, y) * Sp.f ψ (cn (z i) (cn y (rm i z))) * Sp.f B (rm i z) = Sp.f B (rm i z) * ⟪(colm (z i)) κ, sl ψ z⟫
    simp only [integral_mul_const, sym_sw ψ (z i), sym_rm2, inner_tr]; /-> ⊢ (∫ (a : Space), Sp.f κ (z i, a) * Sp.f ψ (cn a z)) * Sp.f B (rm i z) = Sp.f B (rm i z) * ∫ (x : Space), Sp.f ((colm (z i)) κ) x * Sp.f (sl ψ z) x -/ exact mul_comm _ _
  --> z : Config n  ⊢ (long)
  · simp only [integral_mul_const, an2_ap, inner_tr]; congr 1; /-> ⊢ ∫ (x : Space × Space), Sp.f κ x * Sp.f (sl2 ψ z) x = ∫ (a : Space) (a_1 : Space), Sp.f κ (a, a_1) * Sp.f ψ (cn a (cn a_1 z)) -/ exact integral_prod _ (mul κ (sl2 ψ z)).trial.integrable
theorem hasI_D (κ κ' : Orb2) (B B' : Fk (n + 1)) : ∃ v, HasI (fun w => Dc (app κ (sl B' w)) (app κ' (sl B w))) v ∧
    HasI (fun z => Dc (rho κ B z) (rho κ' B' z)) (trD κ κ' * ⟪B, B'⟫ + v) := by
  have T1 := ((dd0 κ κ').trial.tensor (B.trial.tensor B'.trial)).comp (A := fun p : Space × Config (n + 1) => (p.1, p.2, p.2)) (by plin)
  --> T1 : Trial fun x => Sp.f (dd0 κ κ') (x.1, x.2, x.2).1 * (Sp.f B (x.1, x.2, x.2).2.1 * Sp.f B' (x.1, x.2, x.2).2.2)
  have T2 := ((trial_dk κ κ').tensor ((trial_cn B').tensor (trial_cn B))).comp
    (A := fun p : SS × Config n => (p.1, (p.1.1, p.2), (p.1.2, p.2))) (by plin)
  --> T2 : Trial fun x => (Dc ((colm (x.1, (x.1.1, x.2), x.1.2, x.2).1.1) κ)) ((colm (x.1, (x.1.1, x.2), x.1.2, x.2).1.2) κ') * (Sp.f B' (cn (x.1, (x.1.1, x.2), x.1.2, x.2).2.1.1 (x.1, (x.1.1, x.2), x.1.2, x.2).2.1.2) * Sp.f B (cn (x.1, (x.1.1, x.2), x.1.2, x.2).2.2.1 (x.1, (x.1.1, x.2), x.1.2, x.2).2.2.2))
  obtain ⟨u, h1, h2⟩ := split1 T1.integrable
  --> u : ℝ
  --> h1 : HasI (fun z => ∫ (y : Space), Sp.f (dd0 κ κ') ((y, z).1, (y, z).2, (y, z).2).1 * (Sp.f B ((y, z).1, (y, z).2, (y, z).2).2.1 * Sp.f B' ((y, z).1, (y, z).2, (y, z).2).2.2)) u
  --> h2 : HasI (fun x => ∑ i, Sp.f (dd0 κ κ') ((x i, rm i x).1, (x i, rm i x).2, (x i, rm i x).2).1 * (Sp.f B ((x i, rm i x).1, (x i, rm i x).2, (x i, rm i x).2).2.1 * Sp.f B' ((x i, rm i x).1, (x i, rm i x).2, (x i, rm i x).2).2.2)) u
  obtain ⟨v, h3, h4⟩ := split2 T2.integrable
  --> v : ℝ
  refine ⟨v, h3.congr fun w => star2 κ κ' (sl B' w) (sl B w), ?_⟩
  --> ⊢ HasI (fun z => (Dc (rho κ B z)) (rho κ' B' z)) ((trD κ) κ' * ⟪B, B'⟫ + v)
  rw [((hasI B B').mul (trD κ κ')).eq h1 fun z => by simp only [integral_mul_const, trD_ap, dd0_ap]]
  --> ⊢ HasI (fun z => (Dc (rho κ B z)) (rho κ' B' z)) (u + v)
  refine (h2.add h4).congr fun z => ?_
  --> z : Config (n + 1 + 1)  ⊢ (long)
  rw [← sum_add_distrib, rho, map_sum, LinearMap.sum_apply]
  refine sum_congr rfl fun i _ => ?_
  --> i : Fin (n + 1 + 1);  x✝ : i ∈ univ  ⊢ (long)
  have e : Dc (colm (z i) κ) (rho κ' B' z) = ∑ j, Dc (colm (z i) κ) (colm (z j) κ') * B' (rm j z) := by
    simp only [rho, map_sum, map_smul, smul_eq_mul, mul_comm]
  rw [map_smul, LinearMap.smul_apply, e, cr_cn (fun y => Dc (colm (z i) κ) (colm y κ')) B' i z, smul_eq_mul, mul_add, mul_sum]
  simp only [dd0_ap, sym_rm]
  --> ⊢ (Dc ((colm (z i)) κ)) ((colm (z i)) κ') * (Sp.f B (rm i z) * Sp.f B' (rm i z)) + ∑ x, (Dc ((colm (z i)) κ)) ((colm (rm i z x)) κ') * (Sp.f B' (cn (z i) (rm x (rm i z))) * Sp.f B (rm i z)) = Sp.f B (rm i z) * ((Dc ((colm (z i)) κ)) ((colm (z i)) κ') * Sp.f B' (rm i z)) + ∑ i_1, Sp.f B (rm i z) * ((Dc ((colm (z i)) κ)) ((colm (rm i z i_1)) κ') * Sp.f B' (cn (z i) (rm i_1 (rm i z))))
  exact congrArg₂ _ (by ring) (sum_congr rfl fun j _ => by ring)
end BB
end
end

-- Module Tal
section
noncomputable section
namespace BB
open QM Finset Numerics
open scoped RealInnerProductSpace Real
section
variable {V : Type} [AddCommGroup V] [Module ℝ V] (B : V →ₗ[ℝ] V →ₗ[ℝ] ℝ)
theorem bil_ss (s t : Finset ℕ) (u v : ℕ → V) : B (∑ i ∈ s, u i) (∑ j ∈ t, v j) = ∑ i ∈ s, ∑ j ∈ t, B (u i) (v j) := by
  rw [map_sum B, LinearMap.sum_apply]; /-> ⊢ ∑ d ∈ s, (B (u d)) (∑ j ∈ t, v j) = ∑ i ∈ s, ∑ j ∈ t, (B (u i)) (v j) -/ simp only [map_sum]
theorem bil_q (s t : Finset ℕ) (x y : ℕ → ℝ) (u v : ℕ → V) : B (∑ i ∈ s, x i • u i) (∑ j ∈ t, y j • v j) = ∑ i ∈ s, ∑ j ∈ t, B (u i) (v j) * (x i * y j) := by
  rw [bil_ss]; refine sum_congr rfl fun i _ => sum_congr rfl fun j _ => ?_
  --> i : ℕ;  x✝¹ : i ∈ s;  j : ℕ;  x✝ : j ∈ t
  --> ⊢ (B (x i • u i)) (y j • v j) = (B (u i)) (v j) * (x i * y j)
  simp only [map_smul, LinearMap.smul_apply, smul_eq_mul]; /-> ⊢ y j * (x i * (B (u i)) (v j)) = (B (u i)) (v j) * (x i * y j) -/ ring
theorem bil_two (h : ∀ f, 0 ≤ B f f) (f g : V) : B f g + B g f ≤ B f f + B g g := by
  have := h (f - g); simp only [map_sub, LinearMap.sub_apply] at this; /-> this : 0 ≤ (B f) f - (B g) f - ((B f) g - (B g) g) -/ linarith
theorem bil_eps (h : ∀ f, 0 ≤ B f f) {s : ℝ} (hs : 0 < s) (f g : V) : B f g + B g f ≤ s * B f f + B g g / s := by
  have := bil_two B h (s • f) g; simp only [map_smul, LinearMap.smul_apply, smul_eq_mul] at this
  --> this : s * (B f) g + s * (B g) f ≤ s * (s * (B f) f) + (B g) g
  rw [← sub_le_iff_le_add', le_div_iff₀ hs]; /-> ⊢ ((B f) g + (B g) f - s * (B f) f) * s ≤ (B g) g -/ linarith
end
def dot (M : ℕ) (A B : ℕ → ℕ → ℝ) : ℝ := ∑ i ∈ range M, ∑ j ∈ range M, A i j * B i j
theorem psd_iff (M A) : psd M A ↔ ∀ x : ℕ → ℝ, 0 ≤ dot M A fun i j => x i * x j := by
  refine forall_congr' fun x => ?_
  rw [dot, sum_congr rfl fun i _ => sum_congr rfl fun j _ => show x i * A i j * x j = A i j * (x i * x j) by ring]
theorem psd_form {V : Type} [AddCommGroup V] [Module ℝ V] (B : V →ₗ[ℝ] V →ₗ[ℝ] ℝ) (h : ∀ f, 0 ≤ B f f) (M) (u : ℕ → V) : psd M fun i j => B (u i) (u j) :=
  (psd_iff _ _).2 fun x => (h _).trans_eq (bil_q B _ _ x x u u)
section
variable {V : Type} [NormedAddCommGroup V] [InnerProductSpace ℝ V]
def grm (u : ℕ → V) (i j : ℕ) : ℝ := ⟪u i, u j⟫
theorem grm_comm (u : ℕ → V) (i j) : grm u i j = grm u j i := real_inner_comm _ _
theorem inner_q (s t : Finset ℕ) (x y : ℕ → ℝ) (u v : ℕ → V) : ⟪∑ i ∈ s, x i • u i, ∑ j ∈ t, y j • v j⟫ = ∑ i ∈ s, ∑ j ∈ t, ⟪u i, v j⟫ * (x i * y j) :=
  bil_q (innerₗ V) s t x y u v
theorem inner_ss (s t : Finset ℕ) (u v : ℕ → V) : ⟪∑ i ∈ s, u i, ∑ j ∈ t, v j⟫ = ∑ i ∈ s, ∑ j ∈ t, ⟪u i, v j⟫ := bil_ss (innerₗ V) s t u v
theorem psd_grm (M) (u : ℕ → V) : psd M (grm u) := psd_form (innerₗ V) (fun _ => real_inner_self_nonneg) M u
theorem dot_grm {M A} (h : psd M A) (u : ℕ → V) : 0 ≤ dot M A (grm u) := psd_trace h (psd_grm M u) fun _ _ _ _ => grm_comm _ _ _
end
theorem sum_cross (s : Finset ℕ) (a b : ℕ → ℕ → ℝ) (h : ∀ i j, a i j + a j i ≤ b i j + b j i) : ∑ i ∈ s, ∑ j ∈ s, a i j ≤ ∑ i ∈ s, ∑ j ∈ s, b i j := by
  have := sum_le_sum fun i (_ : i ∈ s) => sum_le_sum fun j (_ : j ∈ s) => h i j
  --> this : ∑ i ∈ s, ∑ i_1 ∈ s, (a i i_1 + a i_1 i) ≤ ∑ i ∈ s, ∑ i_1 ∈ s, (b i i_1 + b i_1 i)
  simp only [sum_add_distrib] at this
  --> this : ∑ x ∈ s, ∑ x_1 ∈ s, a x x_1 + ∑ x ∈ s, ∑ x_1 ∈ s, a x_1 x ≤ ∑ x ∈ s, ∑ x_1 ∈ s, b x x_1 + ∑ x ∈ s, ∑ x_1 ∈ s, b x_1 x
  rw [sum_comm (f := fun i j => a j i), sum_comm (f := fun i j => b j i)] at this; /-> this : ∑ x ∈ s, ∑ x_1 ∈ s, a x x_1 + ∑ y ∈ s, ∑ x ∈ s, a y x ≤ ∑ x ∈ s, ∑ x_1 ∈ s, b x x_1 + ∑ y ∈ s, ∑ x ∈ s, b y x -/ linarith

variable {n M : ℕ} {φ : ℕ → Orb}
def g1 (φ : ℕ → Orb) (ψ : Fk (n + 1)) : ℕ → ℕ → ℝ := grm fun i => an (φ i) ψ
def aa (φ : ℕ → Orb) (ψ : Fk (n + 2)) (i j : ℕ) : Fk n := an (φ j) (an (φ i) ψ)
def NQ (M : ℕ) (φ : ℕ → Orb) (ψ : Fk (n + 1)) : ℝ := (n + 1) * ⟪ψ, ψ⟫ - ∑ i ∈ range M, g1 φ ψ i i
theorem aa_comm (ψ : Fk (n + 2)) (i j) : aa φ ψ i j = aa φ ψ j i := an_comm _ _ _
theorem ON.nq (h : ON M φ) (ψ : Fk (n + 1)) : 0 ≤ NQ M φ ψ := sub_nonneg.2 (h.bessel ψ)
theorem ON.nq1 (h : ON M φ) (ψ : Fk (n + 2)) : ∑ i ∈ range M, NQ M φ (an (φ i) ψ) ≤ (n + 1) * NQ M φ ψ := by
  have := h.cut subset_rfl (n + 1) ψ
  --> this : 0 ≤ ↑(n + 1) * (↑(n + 1) + 1) * ⟪ψ, ψ⟫ - 2 * ↑(n + 1) * ∑ i ∈ range M, ⟪(an (φ i)) ψ, (an (φ i)) ψ⟫ + ∑ i ∈ range M, ∑ j ∈ range M, ⟪(an (φ j)) ((an (φ i)) ψ), (an (φ j)) ((an (φ i)) ψ)⟫
  simp only [NQ, g1, grm, sum_sub_distrib, ← mul_sum]; push_cast at *; /-> this : 0 ≤ (↑n + 1) * (↑n + 1 + 1) * ⟪ψ, ψ⟫ - 2 * (↑n + 1) * … + …  ⊢ (↑n + 1) * ∑ i ∈ range M, ⟪(an (φ i)) ψ, (an (φ i)) ψ⟫ - ∑ x ∈ range M, ∑ i ∈ range M, ⟪(an (φ i)) ((an (φ x)) ψ), (an (φ i)) ((an (φ x)) ψ)⟫ ≤ (↑n + 1) * ((↑n + 1 + 1) * ⟪ψ, ψ⟫ - ∑ i ∈ range M, ⟪(an (φ i)) ψ, (an (φ i)) ψ⟫) -/ linarith
theorem twice (h : 3 ≤ M) {a : ℕ → ℕ → ℝ} {b : ℕ → ℝ} {c : ℝ} (h0 : ∀ i j, 0 ≤ a i j) (h1 : ∀ i, ∑ j ∈ range M, a i j ≤ ((16 : ℕ) + 1) * b i)
    (h2 : ∑ i ∈ range M, b i ≤ ((17 : ℕ) + 1) * c) : ∑ i ∈ range 3, a i i ≤ 306 * c := by
  have := (sum_le_sum_of_subset_of_nonneg (range_mono h) fun i _ _ => h0 i i).trans
    (sum_le_sum fun i hi => (single_le_sum (fun j _ => h0 i j) hi).trans (h1 i))
  --> this : ∑ i ∈ range 3, a i i ≤ ∑ i ∈ range M, (↑16 + 1) * b i
  rw [← mul_sum] at this; push_cast at *; /-> h1 : ∀ (i : ℕ), ∑ j ∈ range M, a i j ≤ (16 + 1) * b i;  h2 : ∑ i ∈ range M, b i ≤ (17 + 1) * c;  this : ∑ i ∈ range 3, a i i ≤ (16 + 1) * ∑ i ∈ range M, b i -/ linarith
theorem ON.nq2 (h : ON M φ) (h3 : 3 ≤ M) (ψ : Fk 19) : ∑ A ∈ range 3, NQ M φ (aa φ ψ A A) ≤ 306 * NQ M φ ψ :=
  twice h3 (a := fun i j => NQ M φ (aa φ ψ i j)) (fun _ _ => h.nq _) (fun i => h.nq1 (an (φ i) ψ)) (h.nq1 ψ)
theorem an_aa (f) (ψ : Fk (n + 3)) (i j) : an f (aa φ ψ i j) = aa φ (an f ψ) i j := by
  unfold aa; /-> ⊢ (an f) ((an (φ j)) ((an (φ i)) ψ)) = (an (φ j)) ((an (φ i)) ((an f) ψ)) -/ rw [an_comm f (φ j), an_comm f (φ i)]
theorem ON.b2 (h : ON M φ) (h3 : 3 ≤ M) (ψ : Fk 19) (f) : ∑ A ∈ range 3, ⟪an f (aa φ ψ A A), an f (aa φ ψ A A)⟫ ≤ 306 * ⟪an f ψ, an f ψ⟫ := by
  simp only [an_aa]
  --> ⊢ ∑ x ∈ range 3, ⟪aa φ ((an f) ψ) x x, aa φ ((an f) ψ) x x⟫ ≤ 306 * ⟪(an f) ψ, (an f) ψ⟫
  exact twice h3 (a := fun i j => ⟪aa φ (an f ψ) i j, aa φ (an f ψ) i j⟫) (fun _ _ => real_inner_self_nonneg) (fun i => h.bessel (an (φ i) (an f ψ))) (h.bessel (an f ψ))
def vec (M : ℕ) (φ : ℕ → Orb) (x : ℕ → ℝ) : Orb := ∑ i ∈ range M, x i • φ i
theorem an_vec (x) (ψ : Fk (n + 1)) : an (vec M φ x) ψ = ∑ i ∈ range M, x i • an (φ i) ψ := by
  simp only [vec, map_sum, map_smul, LinearMap.sum_apply, LinearMap.smul_apply]
theorem g1_vec (x y) (ψ : Fk (n + 1)) : ⟪an (vec M φ x) ψ, an (vec M φ y) ψ⟫ = dot M (g1 φ ψ) fun i j => x i * y j := by
  rw [an_vec, an_vec, inner_q]; /-> ⊢ ∑ i ∈ range M, ∑ j ∈ range M, ⟪(an (φ i)) ψ, (an (φ j)) ψ⟫ * (x i * y j) = dot M (g1 φ ψ) fun i j => x i * y j -/ rfl
theorem dot_comm (A B) : dot M A B = dot M B A := by simp only [dot, mul_comm]
theorem dot_sub (A B G : ℕ → ℕ → ℝ) : dot M (fun i j => A i j - B i j) G = dot M A G - dot M B G := by simp only [dot, sub_mul, sum_sub_distrib]
theorem dot_add (A B G : ℕ → ℕ → ℝ) : dot M (fun i j => A i j + B i j) G = dot M A G + dot M B G := by simp only [dot, add_mul, sum_add_distrib]
theorem dot_mul (c) (A G : ℕ → ℕ → ℝ) : dot M (fun i j => c * A i j) G = c * dot M A G := by simp only [dot, mul_sum, mul_assoc]
theorem dot_sum (s : Finset ℕ) (A : ℕ → ℕ → ℕ → ℝ) (G) : dot M (fun i j => ∑ a ∈ s, A a i j) G = ∑ a ∈ s, dot M (A a) G := by
  simp only [dot, sum_mul]; rw [sum_comm (s := s)]; /-> ⊢ ∑ x ∈ range M, ∑ x_1 ∈ range M, ∑ i ∈ s, A i x x_1 * G x x_1 = ∑ y ∈ range M, ∑ x ∈ s, ∑ j ∈ range M, A x y j * G y j -/ exact sum_congr rfl fun _ _ => sum_comm
theorem ON.k2 (h : ON M φ) (h3 : 3 ≤ M) (ψ : Fk 19) {K} (hK : psd M K) : ∑ A ∈ range 3, dot M K (g1 φ (aa φ ψ A A)) ≤ 306 * dot M K (g1 φ ψ) := by
  have : 0 ≤ dot M K fun i j => 306 * g1 φ ψ i j - ∑ A ∈ range 3, g1 φ (aa φ ψ A A) i j := by
    refine psd_trace hK ((psd_iff _ _).2 fun x => ?_) fun i _ j _ => by simp only [g1, grm_comm _ i j]
    --> x : ℕ → ℝ
    --> ⊢ 0 ≤ dot M (fun i j => 306 * g1 φ ψ i j - ∑ A ∈ range 3, g1 φ (aa φ ψ A A) i j) fun i j => x i * x j
    have := h.b2 h3 ψ (vec M φ x)
    --> this : ∑ A ∈ range 3, ⟪(an (vec M φ x)) (aa φ ψ A A), (an (vec M φ x)) (aa φ ψ A A)⟫ ≤ 306 * ⟪(an (vec M φ x)) ψ, (an (vec M φ x)) ψ⟫
    simp only [g1_vec] at this
    --> this : (∑ x_1 ∈ range 3, dot M (g1 φ (aa φ ψ x_1 x_1)) fun i j => x i * x j) ≤ 306 * dot M (g1 φ ψ) fun i j => x i * x j
    rw [dot_sub, dot_mul, dot_sum]; /-> ⊢ 0 ≤ (306 * dot M (g1 φ ψ) fun i j => x i * x j) - ∑ a ∈ range 3, dot M (g1 φ (aa φ ψ a a)) fun i j => x i * x j -/ exact sub_nonneg.2 this
  rw [dot_comm, dot_sub, dot_mul, dot_sum] at this
  --> this : 0 ≤ 306 * dot M (g1 φ ψ) K - ∑ a ∈ range 3, dot M (g1 φ (aa φ ψ a a)) K
  simp only [dot_comm K]; /-> ⊢ ∑ x ∈ range 3, dot M (g1 φ (aa φ ψ x x)) K ≤ 306 * dot M (g1 φ ψ) K -/ exact sub_nonneg.1 this
theorem hasI_dot (K) (ψ : Fk (n + 1)) : HasI (fun z => dot M K fun i j => ⟪φ i, sl ψ z⟫ * ⟪φ j, sl ψ z⟫) (dot M K (g1 φ ψ)) :=
  HasI.sum _ fun i => HasI.sum _ fun j => (hasI_an (φ i) (φ j) ψ).mul (K i j)
theorem ON.tail0 (h : ON M φ) (h3 : 3 ≤ M) (ψ : Fk 19) (κ : ℕ → Orb2) {K} (hK : psd M K) {t : ℝ} (ht : 0 ≤ t)
    (H : ∀ f, ∑ A ∈ range 3, Dc (app (κ A) f) (app (κ A) f) ≤ (dot M K fun i j => ⟪φ i, f⟫ * ⟪φ j, f⟫) + t * (⟪f, f⟫ - ∑ i ∈ range M, ⟪φ i, f⟫ * ⟪φ i, f⟫)) :
    ∃ v, HasI (fun z => Dc (∑ A ∈ range 3, rho (κ A) (aa φ ψ A A) z) (∑ A ∈ range 3, rho (κ A) (aa φ ψ A A) z)) v ∧
      v ≤ dot 3 (fun A B => trD (κ A) (κ B)) (grm fun A => aa φ ψ A A) + 306 * (dot M K (g1 φ ψ) + t * NQ M φ ψ) := by
  choose v h1 h2 using fun A B => hasI_D (κ A) (κ B) (aa φ ψ A A) (aa φ ψ B B)
  --> v : ℕ → ℕ → ℝ
  --> h1 : ∀ (A B : ℕ), HasI (fun w => (Dc ((app (κ A)) (sl (aa φ ψ B B) w))) ((app (κ B)) (sl (aa φ ψ A A) w))) (v A B)
  --> h2 : ∀ (A B : ℕ), HasI (fun z => (Dc (rho (κ A) (aa φ ψ A A) z)) (rho (κ B) (aa φ ψ B B) z)) ((trD (κ A)) (κ B) * ⟪aa φ ψ A A, aa φ ψ B B⟫ + v A B)
  refine ⟨_, (HasI.sum (range 3) fun A => HasI.sum (range 3) fun B => h2 A B).congr fun z => (bil_ss Dc _ _ _ _).symm, ?_⟩
  --> ⊢ ∑ i ∈ range 3, ∑ i_1 ∈ range 3, ((trD (κ i)) (κ i_1) * ⟪aa φ ψ i i, aa φ ψ i_1 i_1⟫ + v i i_1) ≤ …
  simp only [sum_add_distrib]; refine add_le_add le_rfl ?_
  --> ⊢ ∑ x ∈ range 3, ∑ x_1 ∈ range 3, v x x_1 ≤ 306 * (dot M K (g1 φ ψ) + t * NQ M φ ψ)
  have N (u : Fk 17) : HasI _ (dot M K (g1 φ u) + t * NQ M φ u) := (hasI_dot K u).add (((hasI_sl u).sub (HasI.sum (range M) fun i => hasI_an (φ i) (φ i) u)).mul t)
  --> N : ∀ (u : Fk 17), HasI (fun z => (dot M K fun i j => ⟪φ i, sl u z⟫ * ⟪φ j, sl u z⟫) + t * (⟪sl u z, sl u z⟫ - ∑ i ∈ range M, ⟪φ i, sl u z⟫ * ⟪φ i, sl u z⟫)) (dot M K (g1 φ u) + t * NQ M φ u)
  refine ((HasI.sum (range 3) fun A => HasI.sum (range 3) fun B => h1 A B).le (HasI.sum (range 3) fun A => N (aa φ ψ A A)) fun z => ?_).trans ?_
  --> z : Config 16
  --> ⊢ ∑ i ∈ range 3, ∑ i_1 ∈ range 3, (Dc ((app (κ i)) (sl (aa φ ψ i_1 i_1) z))) ((app (κ i_1)) (sl (aa φ ψ i i) z)) ≤ ∑ i ∈ range 3, ((dot M K fun i_1 j => ⟪φ i_1, sl (aa φ ψ i i) z⟫ * ⟪φ j, sl (aa φ ψ i i) z⟫) + t * (⟪sl (aa φ ψ i i) z, sl (aa φ ψ i i) z⟫ - ∑ i_1 ∈ range M, ⟪φ i_1, sl (aa φ ψ i i) z⟫ * ⟪φ i_1, sl (aa φ ψ i i) z⟫))
  · refine le_trans (sum_cross _ _ _ fun A B => ?_) (sum_le_sum fun A _ => H _)
    --> A B : ℕ
    --> ⊢ (Dc ((app (κ A)) (sl (aa φ ψ B B) z))) ((app (κ B)) (sl (aa φ ψ A A) z)) + (Dc ((app (κ B)) (sl (aa φ ψ A A) z))) ((app (κ A)) (sl (aa φ ψ B B) z)) ≤ (Dc ((app (κ B)) (sl (aa φ ψ A A) z))) ((app (κ B)) (sl (aa φ ψ A A) z)) + (Dc ((app (κ A)) (sl (aa φ ψ B B) z))) ((app (κ A)) (sl (aa φ ψ B B) z))
    exact (bil_two Dc cou_nonneg _ _).trans_eq (add_comm _ _)
  --> ⊢ ∑ i ∈ range 3, (dot M K (g1 φ (aa φ ψ i i)) + t * NQ M φ (aa φ ψ i i)) ≤ …
  rw [sum_add_distrib, ← mul_sum]
  --> ⊢ ∑ x ∈ range 3, dot M K (g1 φ (aa φ ψ x x)) + t * ∑ i ∈ range 3, NQ M φ (aa φ ψ i i) ≤ …
  linarith [h.k2 h3 ψ hK, mul_le_mul_of_nonneg_left (h.nq2 h3 ψ) ht]

def kap (M : ℕ) (φ : ℕ → Orb) (χ : Orb2) (ρ : ℕ → Orb) : Orb2 := χ + ∑ j ∈ range M, tens (φ j) (ρ j - app χ (φ j))
def tau (M : ℕ) (φ : ℕ → Orb) (χ χ' : Orb2) : ℝ := trD χ χ' - ∑ j ∈ range M, Dc (app χ (φ j)) (app χ' (φ j))
theorem app_kap (χ ρ f) : app (kap M φ χ ρ) f = app χ f + ∑ j ∈ range M, ⟪φ j, f⟫ • (ρ j - app χ (φ j)) := by
  simp only [kap, map_add, map_sum, LinearMap.add_apply, LinearMap.sum_apply, app_tens, real_inner_comm f]
theorem ON.kap_phi (h : ON M φ) (χ ρ) {i} (hi : i < M) : app (kap M φ χ ρ) (φ i) = ρ i := by
  rw [app_kap, sum_eq_single_of_mem i (mem_range.2 hi) fun j hj e => by rw [h j (mem_range.1 hj) i hi, if_neg e, zero_smul], h i hi i hi, if_pos rfl, one_smul, add_sub_cancel]
theorem ON.trD_kap (h : ON M φ) (χ χ' ρ ρ') : trD (kap M φ χ ρ) (kap M φ χ' ρ') = tau M φ χ χ' + ∑ j ∈ range M, Dc (ρ j) (ρ' j) := by
  have e (κ χ ρ) : trD κ (kap M φ χ ρ) = trD χ κ + ∑ j ∈ range M, Dc (app κ (φ j)) (ρ j - app χ (φ j)) := by
    simp only [kap, map_add, map_sum, trD_tens, trD_comm κ χ]
  rw [e, e, tau, add_assoc, sub_add, sub_eq_add_neg, ← sum_add_distrib, ← sum_sub_distrib, ← sum_neg_distrib]
  --> ⊢ (trD χ) χ' + ∑ x ∈ range M, ((Dc ((app χ') (φ x))) (ρ x - (app χ) (φ x)) + (Dc ((app (kap M φ χ ρ)) (φ x))) (ρ' x - (app χ') (φ x))) = (trD χ) χ' + ∑ x ∈ range M, -((Dc ((app χ) (φ x))) ((app χ') (φ x)) - (Dc (ρ x)) (ρ' x))
  refine congrArg _ (sum_congr rfl fun j hj => ?_)
  --> j : ℕ;  hj : j ∈ range M
  --> ⊢ (Dc ((app χ') (φ j))) (ρ j - (app χ) (φ j)) + (Dc ((app (kap M φ χ ρ)) (φ j))) (ρ' j - (app χ') (φ j)) = -((Dc ((app χ) (φ j))) ((app χ') (φ j)) - (Dc (ρ j)) (ρ' j))
  rw [h.kap_phi _ _ (mem_range.1 hj), map_sub, map_sub, Dc_comm (app χ' _), Dc_comm (app χ' _)]; /-> ⊢ (Dc (ρ j)) ((app χ') (φ j)) - … + ((Dc (ρ j)) (ρ' j) - (Dc (ρ j)) ((app χ') (φ j))) = -((Dc ((app χ) (φ j))) ((app χ') (φ j)) - (Dc (ρ j)) (ρ' j)) -/ ring
theorem ON.tau_eq (h : ON M φ) (χ) : trD (kap M φ χ 0) (kap M φ χ 0) = tau M φ χ χ := by
  simp only [h.trD_kap, Pi.zero_apply, map_zero, sum_const_zero, add_zero]
theorem ON.kap_le (h : ON M φ) (χ ρ) {s : ℝ} (hs : 0 < s) (f) : Dc (app (kap M φ χ ρ) f) (app (kap M φ χ ρ) f) ≤
    (1 + s) * (dot M (fun i j => Dc (ρ i) (ρ j)) fun i j => ⟪φ i, f⟫ * ⟪φ j, f⟫) + (1 + 1 / s) * tau M φ χ χ * (⟪f, f⟫ - ∑ i ∈ range M, ⟪φ i, f⟫ * ⟪φ i, f⟫) := by
  have e0 (ρ) : app (kap M φ χ ρ) (Qp M φ φ f) = app χ (Qp M φ φ f) := by
    rw [app_kap, sum_eq_zero fun j hj => by rw [h.inner_Qp f (mem_range.1 hj), zero_smul], add_zero]
  have e : app (kap M φ χ ρ) f = ∑ j ∈ range M, ⟪φ j, f⟫ • ρ j + app χ (Qp M φ φ f) := by
    simp only [app_kap, Qp, map_sub, map_sum, map_smul, smul_sub, sum_sub_distrib]; /-> ⊢ (app χ) f + (∑ x ∈ range M, ⟪φ x, f⟫ • ρ x - ∑ x ∈ range M, ⟪φ x, f⟫ • (app χ) (φ x)) = ∑ x ∈ range M, ⟪φ x, f⟫ • ρ x + ((app χ) f - ∑ x ∈ range M, ⟪φ x, f⟫ • (app χ) (φ x)) -/ abel
  have a := app_le (kap M φ χ 0) (Qp M φ φ f)
  --> a : (Dc ((app (kap M φ χ 0)) (Qp M φ φ f))) ((app (kap M φ χ 0)) (Qp M φ φ f)) ≤ (trD (kap M φ χ 0)) (kap M φ χ 0) * ⟪Qp M φ φ f, Qp M φ φ f⟫
  rw [e0, h.tau_eq, h.norm_Qp] at a
  --> a : (Dc ((app χ) (Qp M φ φ f))) ((app χ) (Qp M φ φ f)) ≤ tau M φ χ χ * (⟪f, f⟫ - ∑ i ∈ range M, ⟪φ i, f⟫ * ⟪φ i, f⟫)
  rw [e, dot, ← bil_q]
  --> ⊢ (Dc (∑ j ∈ range M, ⟪φ j, f⟫ • ρ j + (app χ) (Qp M φ φ f))) (∑ j ∈ range M, ⟪φ j, f⟫ • ρ j + (app χ) (Qp M φ φ f)) ≤ (1 + s) * (Dc (∑ i ∈ range M, ⟪φ i, f⟫ • ρ i)) (∑ j ∈ range M, ⟪φ j, f⟫ • ρ j) + …
  generalize ∑ j ∈ range M, ⟪φ j, f⟫ • ρ j = u
  --> u : Orb  ⊢ (Dc (u + (app χ) (Qp M φ φ f))) (u + (app χ) (Qp M φ φ f)) ≤ (1 + s) * (Dc u) u + …
  generalize app χ (Qp M φ φ f) = v at *
  --> v : Orb;  e0 : ∀ (ρ : ℕ → Orb), (app (kap M φ χ ρ)) (Qp M φ φ f) = v
  --> e : (app (kap M φ χ ρ)) f = ∑ j ∈ range M, ⟪φ j, f⟫ • ρ j + v
  --> a : (Dc v) v ≤ tau M φ χ χ * (⟪f, f⟫ - ∑ i ∈ range M, ⟪φ i, f⟫ * ⟪φ i, f⟫)
  --> ⊢ (Dc (u + v)) (u + v) ≤ …
  have b := bil_eps Dc cou_nonneg hs u v
  --> b : (Dc u) v + (Dc v) u ≤ s * (Dc u) u + (Dc v) v / s
  have c := mul_le_mul_of_nonneg_left a (by positivity : 0 ≤ 1 + 1 / s)
  --> c : (1 + 1 / s) * (Dc v) v ≤ (1 + 1 / s) * (tau M φ χ χ * (⟪f, f⟫ - ∑ i ∈ range M, ⟪φ i, f⟫ * ⟪φ i, f⟫))
  simp only [map_add, LinearMap.add_apply]; /-> ⊢ (Dc u) u + (Dc v) u + ((Dc u) v + (Dc v) v) ≤ … -/ linear_combination b + c
theorem hasI_kap (ψ : Fk (n + 2)) (B : Fk n) (k σ : ℕ → Orb) {χ : Orb2} (hχ : swp χ = χ) (hσ : ∀ j < M, vec M φ (fun i => ⟪k i, σ j⟫) = σ j) :
    HasI (fun z => ⟪rho (kap M φ χ fun j => app χ (φ j + k j) - σ j) B z, Qp M φ k (sl ψ z)⟫)
      (⟪an2 ψ χ, B⟫ - dot M (fun i j => ⟪k i, app χ (k j)⟫) fun i j => ⟪aa φ ψ i j, B⟫) := by
  have e : (kap M φ χ fun j => app χ (φ j + k j) - σ j) = χ + ∑ j ∈ range M, tens (φ j) (app χ (k j) - σ j) := by
    unfold kap; congr 1; refine sum_congr rfl fun j _ => congrArg _ ?_
    --> j : ℕ;  x✝ : j ∈ range M
    --> ⊢ (fun j => (app χ) (φ j + k j) - σ j) j - (app χ) (φ j) = (app χ) (k j) - σ j
    simp only [map_add]; /-> ⊢ (app χ) (φ j) + (app χ) (k j) - σ j - (app χ) (φ j) = (app χ) (k j) - σ j -/ abel
  generalize (kap M φ χ fun j => app χ (φ j + k j) - σ j) = κ at *
  --> κ : Orb2;  e : κ = χ + ∑ j ∈ range M, (tens (φ j)) ((app χ) (k j) - σ j)
  --> ⊢ HasI (fun z => ⟪rho κ B z, Qp M φ k (sl ψ z)⟫) …
  have := (hasI_rho κ B ψ).sub (HasI.sum (range M) fun i => hasI (an (φ i) ψ) (cr (app (swp κ) (k i)) B))
  --> this : HasI (fun z => ⟪rho κ B z, sl ψ z⟫ - ∑ i ∈ range M, Sp.f ((an (φ i)) ψ) z * Sp.f ((cr ((app (swp κ)) (k i))) B) z) (⟪(an2 ψ) κ, B⟫ - ∑ i ∈ range M, ⟪(an (φ i)) ψ, (cr ((app (swp κ)) (k i))) B⟫)
  have a : ⟪an2 ψ κ, B⟫ = ⟪an2 ψ χ, B⟫ + ∑ j ∈ range M, (⟪an (app χ (k j)) (an (φ j) ψ), B⟫ - ∑ i ∈ range M, ⟪k i, σ j⟫ * ⟪aa φ ψ i j, B⟫) := by
    rw [e, map_add, map_sum, inner_add_left, sum_inner]
    --> ⊢ ⟪(an2 ψ) χ, B⟫ + ∑ i ∈ range M, ⟪(an2 ψ) ((tens (φ i)) ((app χ) (k i) - σ i)), B⟫ = …
    refine congrArg _ (sum_congr rfl fun j hj => ?_)
    --> j : ℕ;  hj : j ∈ range M  ⊢ ⟪(an2 ψ) ((tens (φ j)) ((app χ) (k j) - σ j)), B⟫ = … - …
    rw [an2_tens, map_sub, LinearMap.sub_apply, inner_sub_left]; congr 1
    --> ⊢ ⟪(an (σ j)) ((an (φ j)) ψ), B⟫ = ∑ i ∈ range M, ⟪k i, σ j⟫ * ⟪aa φ ψ i j, B⟫
    conv_lhs => rw [← hσ j (mem_range.1 hj), an_vec, sum_inner]
    --> ⊢ ∑ i ∈ range M, ⟪⟪k i, σ j⟫ • (an (φ i)) ((an (φ j)) ψ), B⟫ = ∑ i ∈ range M, ⟪k i, σ j⟫ * ⟪aa φ ψ i j, B⟫
    refine sum_congr rfl fun i _ => ?_
    --> i : ℕ;  x✝ : i ∈ range M
    --> ⊢ ⟪⟪k i, σ j⟫ • (an (φ i)) ((an (φ j)) ψ), B⟫ = ⟪k i, σ j⟫ * ⟪aa φ ψ i j, B⟫
    rw [real_inner_smul_left, aa_comm]; /-> ⊢ ⟪k i, σ j⟫ * ⟪(an (φ i)) ((an (φ j)) ψ), B⟫ = ⟪k i, σ j⟫ * ⟪aa φ ψ j i, B⟫ -/ rfl
  have b (i) : ⟪an (φ i) ψ, cr (app (swp κ) (k i)) B⟫ = ⟪an (app χ (k i)) (an (φ i) ψ), B⟫ + ∑ j ∈ range M, (⟪k i, app χ (k j)⟫ - ⟪k i, σ j⟫) * ⟪aa φ ψ i j, B⟫ := by
    rw [an_adj, e]
    --> ⊢ ⟪(an ((app (swp (χ + ∑ j ∈ range M, (tens (φ j)) ((app χ) (k j) - σ j)))) (k i))) ((an (φ i)) ψ), B⟫ = …
    simp only [map_add, map_sum, hχ, swp_tens, LinearMap.add_apply, LinearMap.sum_apply, app_tens, map_smul, LinearMap.smul_apply, inner_add_left, sum_inner, real_inner_smul_left, inner_sub_right, aa]
  refine Eq.subst (motive := HasI _) ?_ (this.congr fun z => ?_)
  --> ⊢ ⟪(an2 ψ) κ, B⟫ - ∑ i ∈ range M, ⟪(an (φ i)) ψ, (cr ((app (swp κ)) (k i))) B⟫ = ⟪(an2 ψ) χ, B⟫ - …
  · simp only [a, b, sum_add_distrib, sum_sub_distrib, sub_mul, dot]
    rw [sum_comm (f := fun j i => ⟪k i, σ j⟫ * ⟪aa φ ψ i j, B⟫)]; ring
  --> z : Config (n + 1)
  --> ⊢ ⟪rho κ B z, sl ψ z⟫ - ∑ i ∈ range M, Sp.f ((an (φ i)) ψ) z * Sp.f ((cr ((app (swp κ)) (k i))) B) z = ⟪rho κ B z, Qp M φ k (sl ψ z)⟫
  · rw [Qp, inner_sub_right, inner_sum]
    --> ⊢ … = ⟪rho κ B z, sl ψ z⟫ - ∑ i ∈ range M, ⟪rho κ B z, ⟪φ i, sl ψ z⟫ • k i⟫
    refine congrArg _ (sum_congr rfl fun i _ => ?_)
    --> i : ℕ;  x✝ : i ∈ range M
    --> ⊢ Sp.f ((an (φ i)) ψ) z * Sp.f ((cr ((app (swp κ)) (k i))) B) z = ⟪rho κ B z, ⟪φ i, sl ψ z⟫ • k i⟫
    rw [real_inner_smul_right, rho_k]; /-> ⊢ … = ⟪φ i, sl ψ z⟫ * Sp.f ((cr ((app (swp κ)) (k i))) B) z -/ rfl

theorem ON.tail (h : ON M φ) (h3 : 3 ≤ M) (ψ : Fk 19) (k : ℕ → Orb) (σ ρ : ℕ → ℕ → Orb) {χ : ℕ → Orb2} (hχ : ∀ A, swp (χ A) = χ A)
    (hσ : ∀ A, ∀ j < M, vec M φ (fun i => ⟪k i, σ A j⟫) = σ A j) (hρ : ∀ A j, ρ A j = app (χ A) (φ j + k j) - σ A j)
    {s c l d v : ℝ} (hs : 0 < s) (hc : 0 ≤ c) (hd : 306 * c * (1 + 1 / s) * ∑ A ∈ range 3, tau M φ (χ A) (χ A) ≤ d) {H} {Q : Orb → ℝ}
    (OB : ∀ f r, (dot M H fun i j => ⟪φ i, f⟫ * ⟪φ j, f⟫) + l * ⟪f, f⟫ ≤ Q f + ⟪r, Qp M φ k f⟫ + c * Dc r r) (hv : HasI (fun z => Q (sl ψ z)) v) :
    dot M H (g1 φ ψ) - 306 * c * (1 + s) * dot M (fun i j => ∑ A ∈ range 3, Dc (ρ A i) (ρ A j)) (g1 φ ψ) + d * ∑ i ∈ range M, g1 φ ψ i i + 19 * (l - d) * ⟪ψ, ψ⟫
      + ∑ A ∈ range 3, dot M (fun i j => ⟪k i, app (χ A) (k j)⟫) (fun i j => ⟪aa φ ψ i j, aa φ ψ A A⟫)
      - c * dot 3 (fun A B => tau M φ (χ A) (χ B) + ∑ j ∈ range M, Dc (ρ A j) (ρ B j)) (grm fun A => aa φ ψ A A) ≤ v + ∑ A ∈ range 3, ⟪an2 ψ (χ A), aa φ ψ A A⟫ := by
  have t0 : 0 ≤ ∑ A ∈ range 3, tau M φ (χ A) (χ A) := sum_nonneg fun A _ => h.tau_eq (χ A) ▸ trD_nonneg _
  obtain ⟨w, h1, h2⟩ := h.tail0 h3 ψ (fun A => kap M φ (χ A) (ρ A)) (K := fun i j => (1 + s) * ∑ A ∈ range 3, Dc (ρ A i) (ρ A j))
    ((psd_iff _ _).2 fun x => by
      --> x : ℕ → ℝ
      --> ⊢ 0 ≤ dot M (fun i j => (1 + s) * ∑ A ∈ range 3, (Dc (ρ A i)) (ρ A j)) fun i j => x i * x j
      rw [dot_mul, dot_sum]; /-> ⊢ 0 ≤ (1 + s) * ∑ a ∈ range 3, dot M (fun i j => (Dc (ρ a i)) (ρ a j)) fun i j => x i * x j -/ exact mul_nonneg (by positivity) (sum_nonneg fun A _ => (psd_iff _ _).1 (psd_form Dc cou_nonneg M (ρ A)) x))
    (t := (1 + 1 / s) * ∑ A ∈ range 3, tau M φ (χ A) (χ A)) (by positivity) fun f => by
      --> f : Orb
      --> ⊢ ∑ A ∈ range 3, (Dc ((app (kap M φ (χ A) (ρ A))) f)) ((app (kap M φ (χ A) (ρ A))) f) ≤ (dot M (fun i j => (1 + s) * ∑ A ∈ range 3, (Dc (ρ A i)) (ρ A j)) fun i j => ⟪φ i, f⟫ * ⟪φ j, f⟫) + ((1 + 1 / s) * ∑ A ∈ range 3, tau M φ (χ A) (χ A)) * (⟪f, f⟫ - ∑ i ∈ range M, ⟪φ i, f⟫ * ⟪φ i, f⟫)
      rw [dot_mul, dot_sum, mul_sum, mul_sum, sum_mul, ← sum_add_distrib]; /-> ⊢ … ≤ ∑ x ∈ range 3, (((1 + s) * dot M (fun i j => (Dc (ρ x i)) (ρ x j)) fun i j => ⟪φ i, f⟫ * ⟪φ j, f⟫) + (1 + 1 / s) * tau M φ (χ x) (χ x) * …) -/ exact sum_le_sum fun A _ => h.kap_le _ _ hs f
  --> w : ℝ
  --> h1 : HasI (fun z => (Dc (∑ A ∈ range 3, rho (kap M φ (χ A) (ρ A)) (aa φ ψ A A) z)) (∑ A ∈ range 3, rho (kap M φ (χ A) (ρ A)) (aa φ ψ A A) z)) w
  --> h2 : w ≤ dot 3 (fun A B => (trD (kap M φ (χ A) (ρ A))) (kap M φ (χ B) (ρ B))) (grm fun A => aa φ ψ A A) + 306 * (dot M (fun i j => (1 + s) * ∑ A ∈ range 3, (Dc (ρ A i)) (ρ A j)) (g1 φ ψ) + ((1 + 1 / s) * ∑ A ∈ range 3, tau M φ (χ A) (χ A)) * NQ M φ ψ)
  have q A := hasI_kap (M := M) (φ := φ) ψ (aa φ ψ A A) k (σ A) (hχ A) (hσ A)
  --> q : ∀ (A : ℕ), HasI (fun z => ⟪rho (kap M φ (χ A) fun j => (app (χ A)) (φ j + k j) - σ A j) (aa φ ψ A A) z, Qp M φ k (sl ψ z)⟫) (⟪(an2 ψ) (χ A), aa φ ψ A A⟫ - dot M (fun i j => ⟪k i, (app (χ A)) (k j)⟫) fun i j => ⟪aa φ ψ i j, aa φ ψ A A⟫)
  simp only [← hρ] at q
  --> q : ∀ (A : ℕ), HasI (fun z => ⟪rho (kap M φ (χ A) fun j => ρ A j) (aa φ ψ A A) z, Qp M φ k (sl ψ z)⟫) …
  have := ((hasI_dot (M := M) (φ := φ) H ψ).add ((hasI_sl ψ).mul l)).le ((hv.add (HasI.sum (range 3) q)).add (h1.mul c)) fun z => by
    --> z : Config 18
    --> ⊢ (dot M H fun i j => ⟪φ i, sl ψ z⟫ * ⟪φ j, sl ψ z⟫) + l * ⟪sl ψ z, sl ψ z⟫ ≤ Q (sl ψ z) + ∑ i ∈ range 3, ⟪rho (kap M φ (χ i) fun j => ρ i j) (aa φ ψ i i) z, Qp M φ k (sl ψ z)⟫ + c * (Dc (∑ A ∈ range 3, rho (kap M φ (χ A) (ρ A)) (aa φ ψ A A) z)) (∑ A ∈ range 3, rho (kap M φ (χ A) (ρ A)) (aa φ ψ A A) z)
    rw [← sum_inner]; /-> ⊢ … ≤ Q (sl ψ z) + ⟪∑ i ∈ range 3, …, Qp M φ k (sl ψ z)⟫ + … -/ exact OB _ _
  --> this : dot M H (g1 φ ψ) + l * ((↑18 + 1) * ⟪ψ, ψ⟫) ≤ v + ∑ i ∈ range 3, (⟪(an2 ψ) (χ i), aa φ ψ i i⟫ - dot M (fun i_1 j => ⟪k i_1, (app (χ i)) (k j)⟫) fun i_1 j => ⟪aa φ ψ i_1 j, aa φ ψ i i⟫) + c * w
  simp only [h.trD_kap] at h2
  --> h2 : w ≤ dot 3 (fun A B => tau M φ (χ A) (χ B) + ∑ j ∈ range M, (Dc (ρ A j)) (ρ B j)) (grm fun A => aa φ ψ A A) + …
  rw [dot_mul] at h2; rw [sum_sub_distrib] at this; push_cast at this
  --> this : dot M H (g1 φ ψ) + l * ((18 + 1) * ⟪ψ, ψ⟫) ≤ v + (∑ x ∈ range 3, ⟪(an2 ψ) (χ x), aa φ ψ x x⟫ - ∑ x ∈ range 3, dot M (fun i j => ⟪k i, (app (χ x)) (k j)⟫) fun i j => ⟪aa φ ψ i j, aa φ ψ x x⟫) + c * w
  --> h2 : w ≤ … + 306 * ((1 + s) * dot M (fun i j => ∑ A ∈ range 3, (Dc (ρ A i)) (ρ A j)) (g1 φ ψ) + …)
  have a := mul_le_mul_of_nonneg_left h2 hc
  --> a : c * w ≤ c * (dot 3 (fun A B => tau M φ (χ A) (χ B) + ∑ j ∈ range M, (Dc (ρ A j)) (ρ B j)) (grm fun A => aa φ ψ A A) + 306 * ((1 + s) * dot M (fun i j => ∑ A ∈ range 3, (Dc (ρ A i)) (ρ A j)) (g1 φ ψ) + ((1 + 1 / s) * ∑ A ∈ range 3, tau M φ (χ A) (χ A)) * NQ M φ ψ))
  have b := mul_le_mul_of_nonneg_right hd (h.nq ψ)
  --> b : (306 * c * (1 + 1 / s) * ∑ A ∈ range 3, tau M φ (χ A) (χ A)) * NQ M φ ψ ≤ d * NQ M φ ψ
  have e : NQ M φ ψ = 19 * ⟪ψ, ψ⟫ - ∑ i ∈ range M, g1 φ ψ i i := by norm_num [NQ]
  rw [e] at a b; /-> a : c * w ≤ c * (… + 306 * (… + … * (19 * ⟪ψ, ψ⟫ - ∑ i ∈ range M, g1 φ ψ i i)));  b : … * (19 * ⟪ψ, ψ⟫ - ∑ i ∈ range M, g1 φ ψ i i) ≤ d * (19 * ⟪ψ, ψ⟫ - ∑ i ∈ range M, g1 φ ψ i i) -/ linarith
end BB
end
end

-- Module Vec
def Vec.Facts : Prop :=
  (((3 : ℕ) ≤ (Numerics.«nOb»)) ∧ (((Numerics.«nOb») ≤ (Numerics.«nO»)) ∧ (∀ «i» : ℕ, «i» < (Numerics.«nOb») → (((Numerics.«oI» «i») < (4 : ℕ)) ∧ ((Numerics.«oN» «i») ≤ (Numerics.«nP» (Numerics.«oI» «i»))))))) ∧
  True
section
noncomputable section
namespace BB
open QM Finset Numerics
open scoped RealInnerProductSpace Real
def msk (r : ℕ) (x : ℕ → ℝ) : Orb := vec nOb phi fun i => if oI i = r then x i else 0
theorem bil_lc (B : Frm) (r n s m) (c d : ℕ → ℝ) : ∑ a ∈ range n, c a * ∑ b ∈ range m, d b * B (ao (aL r a)) (ao (aL s b)) = B (lc r n c) (lc s m d) := (bil_sum B n m c d _ _).symm
theorem sum_blk (F : ℕ → ℝ) (m n) : ∑ t ∈ range (m * n), F t = ∑ A ∈ range n, ∑ g ∈ range m, F (m * A + g) := by
  induction n with
  | zero => simp
  | succ n ih => rw [Nat.mul_succ, sum_range_add, ih, sum_range_succ]
theorem perp_vec {M φ} {f : Orb} (p : ∀ i < M, ⟪φ i, f⟫ = 0) (x) : ⟪f, vec M φ x⟫ = 0 := by
  rw [vec, inner_sum]; /-> ⊢ ∑ i ∈ range M, ⟪f, x i • φ i⟫ = 0 -/ exact sum_eq_zero fun i hi => by rw [inner_smul_right, real_inner_comm, p i (mem_range.1 hi), mul_zero]
theorem dot_congr {M} {A B G : ℕ → ℕ → ℝ} (h : ∀ i < M, ∀ j < M, A i j = B i j) : dot M A G = dot M B G :=
  sum_congr rfl fun i hi => sum_congr rfl fun j hj => by rw [h i (mem_range.1 hi) j (mem_range.1 hj)]
theorem dot_diag (M) (d : ℕ → ℝ) (G : ℕ → ℕ → ℝ) : dot M (fun i j => if i = j then d i else 0) G = ∑ i ∈ range M, d i * G i i :=
  sum_congr rfl fun i hi => by simp only [ite_mul, zero_mul, sum_ite_eq, if_pos hi]
theorem psd_tri {n} {A : ℕ → ℕ → ℝ} (h : psd n fun i j => if j < i then 2 * A i j else if i = j then A i j else 0) (s : ∀ i j, A i j = A j i) : psd n A := by
  intro x; refine (h x).trans (sum_cross _ _ _ fun i j => le_of_eq ?_)
  --> x : ℕ → ℝ;  i j : ℕ
  --> ⊢ x i * (fun i j => if j < i then 2 * A i j else if i = j then A i j else 0) i j * x j + x j * (fun i j => if j < i then 2 * A i j else if i = j then A i j else 0) j i * x i = x i * A i j * x j + x j * A j i * x i
  beta_reduce; rw [s j i]; /-> ⊢ (x i * …) * x j + (x j * if i < j then 2 * A i j else if j = i then A i j else 0) * x i = x i * A i j * x j + x j * A i j * x i -/ split_ifs <;> first | omega | ring1
theorem lc_oE (v : Vec.Facts) {i n} (hi : i < nOb) (hn : nP (oI i) ≤ n) : lc (oI i) n (oE i) = phi i :=
  (lc_ite ((v.1.2.2 i hi).2.trans hn)).trans (phi_eq i).symm
theorem lc_msk (v : Vec.Facts) {r n} (hn : nP r ≤ n) (x : ℕ → ℝ) : lc r n (fun a => ∑ i ∈ range nOb, if oI i = r then x i * oE i a else 0) = msk r x := by
  rw [lc_sum]; refine sum_congr rfl fun i hi => ?_
  --> i : ℕ;  hi : i ∈ range nOb
  --> ⊢ (lc r n fun a => if oI i = r then x i * oE i a else 0) = (fun i => if oI i = r then x i else 0) i • phi i
  by_cases e : oI i = r
  --> e : oI i = r
  · subst e; simp only [if_true]; /-> hn : nP (oI i) ≤ n  ⊢ (lc (oI i) n fun a => x i * oE i a) = x i • phi i -/ rw [lc_mul, lc_oE v (mem_range.1 hi) hn]
  --> e : ¬oI i = r
  · simp only [if_neg e, lc, zero_smul, sum_const_zero]
theorem lo_on (h : Bas.Facts) (v : Vec.Facts) : ON nOb phi := fun i hi j hj =>
  phi_on h (hi.trans_le v.1.2.1) (hj.trans_le v.1.2.1) (by have := (v.1.2.2 i hi).1; have := (v.1.2.2 j hj).1; /-> this✝ : oI i < 4;  this : oI j < 4  ⊢ oI i / 4 = oI j / 4 -/ omega)
theorem lo_irr (h : Bas.Facts) (v : Vec.Facts) {i} (hi : i < nOb) : Irr (oI i) (phi i) := by
  have := phi_irr h (hi.trans_le v.1.2.1); /-> this : Irr (oI i % 4) (phi i) -/ rwa [Nat.mod_eq_of_lt (v.1.2.2 i hi).1] at this
theorem msk_irr (h : Bas.Facts) (v : Vec.Facts) {r} (hr : r < 4) (x) : Irr r (msk r x) :=
  Irr.sum hr _ fun i hi e => by
    --> ⊢ Irr r (phi i)
    obtain rfl : oI i = r := by by_contra c; /-> c : ¬oI i = r  ⊢ False -/ exact e (if_neg c)
    --> ⊢ Irr (oI i) (phi i)
    exact lo_irr h v hi
end BB
end
end

-- Module Lfn
section
noncomputable section
namespace BB
open QM Finset Numerics
open scoped RealInnerProductSpace Real
variable (ψ : Fk 19) {M : ℕ}
def gA (A i j : ℕ) : ℝ := ⟪aa phi ψ i j, aa phi ψ A A⟫
def gB : ℕ → ℕ → ℝ := grm fun A => aa phi ψ A A
def Lf (M : ℕ) (H : ℕ → ℕ → ℝ) (C : ℕ → ℕ → ℕ → ℝ) (T : ℕ → ℕ → ℝ) : ℝ := dot M H (g1 phi ψ) + ∑ A ∈ range 3, dot M (C A) (gA ψ A) + dot 3 T (gB ψ)
variable {ψ}
theorem dot_mask {A B G : ℕ → ℕ → ℝ} (g : ∀ i < M, ∀ j < M, oI i ≠ oI j → G i j = 0) (e : ∀ i < M, ∀ j < M, oI i = oI j → A i j = B i j) : dot M A G = dot M B G :=
  sum_congr rfl fun i hi => sum_congr rfl fun j hj => by
    --> ⊢ A i j * G i j = B i j * G i j
    by_cases c : oI i = oI j
    --> c : oI i = oI j
    · rw [e i (mem_range.1 hi) j (mem_range.1 hj) c]
    --> c : ¬oI i = oI j
    · rw [g i (mem_range.1 hi) j (mem_range.1 hj) c, mul_zero, mul_zero]
theorem mask1 (h : Bas.Facts) (v : Vec.Facts) (S : Sec ψ) : ∀ i < nOb, ∀ j < nOb, oI i ≠ oI j → g1 phi ψ i j = 0 :=
  fun _ hi _ hj e => S.g1 (lo_irr h v hi) (lo_irr h v hj) e
theorem mask2 (h : Bas.Facts) (v : Vec.Facts) (S : Sec ψ) {A} (hA : A ∈ range 3) : ∀ i < nOb, ∀ j < nOb, oI i ≠ oI j → gA ψ A i j = 0 := fun i hi j hj e => by
  --> ⊢ gA ψ A i j = 0
  have a := lo_irr h v ((mem_range.1 hA).trans_le v.1.1)
  --> a : Irr (oI A) (phi A)
  refine S.g2 (lo_irr h v hi) (lo_irr h v hj) a a ?_
  --> ⊢ xr (oI i) (oI j) ≠ xr (oI A) (oI A)
  have := (lo_irr h v hi).1; have := (lo_irr h v hj).1; unfold xr; /-> this✝ : oI i < 4;  this : oI j < 4  ⊢ (oI i + oI j) % 2 + 2 * ((oI i / 2 + oI j / 2) % 2) ≠ (oI A + oI A) % 2 + 2 * ((oI A / 2 + oI A / 2) % 2) -/ omega
theorem Lf_sum (s : Finset ℕ) (H T : ℕ → ℕ → ℕ → ℝ) (C : ℕ → ℕ → ℕ → ℕ → ℝ) :
    Lf ψ M (fun i j => ∑ u ∈ s, H u i j) (fun A i j => ∑ u ∈ s, C u A i j) (fun i j => ∑ u ∈ s, T u i j) = ∑ u ∈ s, Lf ψ M (H u) (C u) (T u) := by
  simp only [Lf, dot_sum, sum_add_distrib]; /-> ⊢ ∑ a ∈ s, dot M (H a) (g1 phi ψ) + ∑ x ∈ range 3, ∑ a ∈ s, dot M (C a x) (gA ψ x) + ∑ a ∈ s, dot 3 (T a) (gB ψ) = ∑ a ∈ s, dot M (H a) (g1 phi ψ) + ∑ x ∈ s, ∑ A ∈ range 3, dot M (C x A) (gA ψ A) + ∑ a ∈ s, dot 3 (T a) (gB ψ) -/ rw [sum_comm]
theorem ON.vv {φ} (h : ON M φ) (x y) : ⟪vec M φ x, vec M φ y⟫ = ∑ i ∈ range M, x i * y i := by
  rw [vec, sum_inner]; /-> ⊢ ∑ i ∈ range M, ⟪x i • φ i, vec M φ y⟫ = ∑ i ∈ range M, x i * y i -/ exact sum_congr rfl fun i hi => by rw [real_inner_smul_left, vec, h.inner_sum _ (mem_range.1 hi)]
theorem gA_vec (A x y) : ⟪an (vec M phi y) (an (vec M phi x) ψ), aa phi ψ A A⟫ = dot M (fun i j => x i * y j) (gA ψ A) := by
  rw [an_vec x, map_sum, sum_inner]; refine sum_congr rfl fun i _ => ?_
  --> i : ℕ;  x✝ : i ∈ range M
  --> ⊢ ⟪(an (vec M phi y)) (x i • (an (phi i)) ψ), aa phi ψ A A⟫ = ∑ j ∈ range M, (fun i j => x i * y j) i j * gA ψ A i j
  rw [map_smul, real_inner_smul_left, an_vec, sum_inner, mul_sum]
  --> ⊢ ∑ i_1 ∈ range M, x i * ⟪y i_1 • (an (phi i_1)) ((an (phi i)) ψ), aa phi ψ A A⟫ = …
  exact sum_congr rfl fun j _ => by rw [real_inner_smul_left, ← mul_assoc]; /-> j : ℕ;  x✝ : j ∈ range M  ⊢ x i * y j * ⟪(an (phi j)) ((an (phi i)) ψ), aa phi ψ A A⟫ = (fun i j => x i * y j) i j * gA ψ A i j -/ rfl
theorem fold1 (h : ON M phi) (h3 : 3 ≤ M) (x : ℕ → ℝ) (y : ℕ → ℕ → ℝ) :
    0 ≤ Lf ψ M (fun i j => x i * x j + 306 * ∑ A ∈ range 3, y A i * y A j) (fun A i j => x i * y A j + y A i * x j) fun A B => ∑ i ∈ range M, y A i * y B i := by
  have a := real_inner_self_nonneg (x := an (vec M phi x) ψ + ∑ A ∈ range 3, cr (vec M phi (y A)) (aa phi ψ A A))
  --> a : 0 ≤ ⟪(an (vec M phi x)) ψ + ∑ A ∈ range 3, (cr (vec M phi (y A))) (aa phi ψ A A), (an (vec M phi x)) ψ + ∑ A ∈ range 3, (cr (vec M phi (y A))) (aa phi ψ A A)⟫
  rw [real_inner_add_add_self, inner_ss, inner_sum, g1_vec, dot_comm] at a
  --> a : 0 ≤ dot M (fun i j => x i * x j) (g1 phi ψ) + 2 * ∑ i ∈ range 3, ⟪(an (vec M phi x)) ψ, (cr (vec M phi (y i))) (aa phi ψ i i)⟫ + ∑ i ∈ range 3, ∑ j ∈ range 3, ⟪(cr (vec M phi (y i))) (aa phi ψ i i), (cr (vec M phi (y j))) (aa phi ψ j j)⟫
  simp only [inner_cr_cr, sum_add_distrib, h.vv] at a; simp only [an_adj] at a
  --> a : 0 ≤ … + 2 * ∑ x_1 ∈ range 3, ⟪(an (vec M phi (y x_1))) ((an (vec M phi x)) ψ), aa phi ψ x_1 x_1⟫ + (∑ x ∈ range 3, ∑ x_1 ∈ range 3, (∑ i ∈ range M, y x i * y x_1 i) * ⟪aa phi ψ x x, aa phi ψ x_1 x_1⟫ + ∑ x ∈ range 3, ∑ x_1 ∈ range 3, ⟪(an (vec M phi (y x_1))) (aa phi ψ x x), (an (vec M phi (y x))) (aa phi ψ x_1 x_1)⟫)
  have b := sum_cross (range 3) (fun A B => ⟪an (vec M phi (y B)) (aa phi ψ A A), an (vec M phi (y A)) (aa phi ψ B B)⟫)
    (fun A B => ⟪an (vec M phi (y A)) (aa phi ψ B B), an (vec M phi (y A)) (aa phi ψ B B)⟫) fun A B => by
      --> A B : ℕ
      --> ⊢ ⟪(an (vec M phi (y B))) (aa phi ψ A A), (an (vec M phi (y A))) (aa phi ψ B B)⟫ + ⟪(an (vec M phi (y A))) (aa phi ψ B B), (an (vec M phi (y B))) (aa phi ψ A A)⟫ ≤ ⟪(an (vec M phi (y A))) (aa phi ψ B B), (an (vec M phi (y A))) (aa phi ψ B B)⟫ + ⟪(an (vec M phi (y B))) (aa phi ψ A A), (an (vec M phi (y B))) (aa phi ψ A A)⟫
      have := real_inner_self_nonneg (x := an (vec M phi (y B)) (aa phi ψ A A) - an (vec M phi (y A)) (aa phi ψ B B))
      --> this : 0 ≤ ⟪(an (vec M phi (y B))) (aa phi ψ A A) - (an (vec M phi (y A))) (aa phi ψ B B), (an (vec M phi (y B))) (aa phi ψ A A) - (an (vec M phi (y A))) (aa phi ψ B B)⟫
      rw [inner_sub_left, inner_sub_right, inner_sub_right] at this; /-> this : 0 ≤ ⟪…, …⟫ - ⟪(an (vec M phi (y B))) (aa phi ψ A A), …⟫ - (⟪(an (vec M phi (y A))) (aa phi ψ B B), (an (vec M phi (y B))) (aa phi ψ A A)⟫ - ⟪(an (vec M phi (y A))) (aa phi ψ B B), (an (vec M phi (y A))) (aa phi ψ B B)⟫) -/ linarith only [this]
  --> b : ∑ i ∈ range 3, ∑ j ∈ range 3, ⟪(an (vec M phi (y j))) (aa phi ψ i i), (an (vec M phi (y i))) (aa phi ψ j j)⟫ ≤ ∑ i ∈ range 3, ∑ j ∈ range 3, ⟪(an (vec M phi (y i))) (aa phi ψ j j), (an (vec M phi (y i))) (aa phi ψ j j)⟫
  have c := sum_le_sum fun A (_ : A ∈ range 3) => h.b2 h3 ψ (vec M phi (y A))
  --> c : ∑ i ∈ range 3, ∑ A ∈ range 3, ⟪(an (vec M phi (y i))) (aa phi ψ A A), (an (vec M phi (y i))) (aa phi ψ A A)⟫ ≤ ∑ i ∈ range 3, 306 * ⟪(an (vec M phi (y i))) ψ, (an (vec M phi (y i))) ψ⟫
  simp only [g1_vec _ _ ψ, dot_comm (A := g1 phi ψ), ← mul_sum] at c
  --> c : … ≤ 306 * ∑ i ∈ range 3, dot M (fun i_1 j => y i i_1 * y i j) (g1 phi ψ)
  have d (A : ℕ) : dot M (fun i j => x i * y A j + y A i * x j) (gA ψ A) = 2 * ⟪an (vec M phi (y A)) (an (vec M phi x) ψ), aa phi ψ A A⟫ := by
    rw [dot_add, ← gA_vec, ← gA_vec, an_comm (vec M phi x), two_mul]
  rw [Lf, dot_add, dot_mul, dot_sum, dot.eq_1 3]; simp only [d, ← mul_sum, gB, grm]
  --> ⊢ 0 ≤ dot M (fun i j => x i * x j) (g1 phi ψ) + 306 * ∑ a ∈ range 3, dot M (fun i j => y a i * y a j) (g1 phi ψ) + 2 * ∑ i ∈ range 3, ⟪(an (vec M phi (y i))) ((an (vec M phi x)) ψ), aa phi ψ i i⟫ + ∑ i ∈ range 3, ∑ j ∈ range 3, (∑ i_1 ∈ range M, y i i_1 * y j i_1) * ⟪aa phi ψ i i, aa phi ψ j j⟫
  linarith
theorem leftover (h : ON M phi) {e : ℝ} (he : 0 < e) (D : ℕ → ℕ → ℝ) (A) :
    0 ≤ dot M D (gA ψ A) + (∑ i ∈ range M, ∑ j ∈ range M, D i j ^ 2 / (4 * e)) * gB ψ A A + 342 * e * ⟪ψ, ψ⟫ := by
  have a := sum_le_sum fun i (_ : i ∈ range M) => h.bessel (an (phi i) ψ)
  --> a : ∑ i ∈ range M, ∑ i_1 ∈ range M, ⟪(an (phi i_1)) ((an (phi i)) ψ), (an (phi i_1)) ((an (phi i)) ψ)⟫ ≤ ∑ i ∈ range M, (↑17 + 1) * ⟪(an (phi i)) ψ, (an (phi i)) ψ⟫
  have b := h.bessel ψ
  --> b : ∑ i ∈ range M, ⟪(an (phi i)) ψ, (an (phi i)) ψ⟫ ≤ (↑18 + 1) * ⟪ψ, ψ⟫
  rw [← mul_sum] at a; norm_num only at a b
  --> a : … ≤ 18 * ∑ i ∈ range M, ⟪(an (phi i)) ψ, (an (phi i)) ψ⟫
  --> b : ∑ i ∈ range M, ⟪(an (phi i)) ψ, (an (phi i)) ψ⟫ ≤ 19 * ⟪ψ, ψ⟫
  have c (i j : ℕ) : 0 ≤ D i j * gA ψ A i j + D i j ^ 2 / (4 * e) * gB ψ A A + e * ⟪aa phi ψ i j, aa phi ψ i j⟫ := by
    refine (mul_nonneg he.le (real_inner_self_nonneg (x := aa phi ψ i j + (D i j / (2 * e)) • aa phi ψ A A))).trans_eq ?_
    --> ⊢ e * ⟪aa phi ψ i j + (D i j / (2 * e)) • aa phi ψ A A, aa phi ψ i j + (D i j / (2 * e)) • aa phi ψ A A⟫ = …
    rw [real_inner_add_add_self]; simp only [real_inner_smul_left, real_inner_smul_right, gA, gB, grm]; field_simp; /-> ⊢ (e * 2 ^ 2 * (e * ⟪aa phi ψ i j, aa phi ψ i j⟫ + D i j * ⟪aa phi ψ i j, aa phi ψ A A⟫) + D i j ^ 2 * ⟪aa phi ψ A A, aa phi ψ A A⟫) * 4 = 2 ^ 2 * (D i j * (e * ⟪aa phi ψ i j, aa phi ψ A A⟫ * 4 + D i j * ⟪aa phi ψ A A, aa phi ψ A A⟫) + e ^ 2 * ⟪aa phi ψ i j, aa phi ψ i j⟫ * 4) -/ ring
  have d := sum_nonneg fun i (_ : i ∈ range M) => sum_nonneg fun j (_ : j ∈ range M) => c i j
  --> d : 0 ≤ ∑ i ∈ range M, ∑ i_1 ∈ range M, (D i i_1 * gA ψ A i i_1 + D i i_1 ^ 2 / (4 * e) * gB ψ A A + e * ⟪aa phi ψ i i_1, aa phi ψ i i_1⟫)
  simp only [sum_add_distrib, ← sum_mul, ← mul_sum, aa] at d
  --> d : 0 ≤ ∑ x ∈ range M, ∑ x_1 ∈ range M, D x x_1 * gA ψ A x x_1 + (∑ i ∈ range M, ∑ i_1 ∈ range M, D i i_1 ^ 2 / (4 * e)) * gB ψ A A + e * ∑ i ∈ range M, ∑ i_1 ∈ range M, ⟪(an (phi i_1)) ((an (phi i)) ψ), (an (phi i_1)) ((an (phi i)) ψ)⟫
  rw [dot]; /-> ⊢ 0 ≤ ∑ i ∈ range M, ∑ j ∈ range M, D i j * gA ψ A i j + … + 342 * e * ⟪ψ, ψ⟫ -/ linarith [mul_le_mul_of_nonneg_left a he.le, mul_le_mul_of_nonneg_left b he.le]
theorem sum_lt_ite {m} (h : m ≤ M) (F : ℕ → ℝ) : ∑ i ∈ range M, (if i < m then F i else 0) = ∑ i ∈ range m, F i := by
  rw [← sum_filter]; congr 1; ext i; simp only [mem_filter, mem_range]; omega
theorem dot_pad {m} (h : m ≤ M) (A G : ℕ → ℕ → ℝ) : dot M (fun i j => if i < m ∧ j < m then A i j else 0) G = dot m A G := by
  simp only [dot, ite_and, ite_mul, zero_mul, sum_ite_irrel, sum_const_zero, sum_lt_ite h]
end BB
end
end

-- Module Cia
section
noncomputable section
namespace BB
open QM Finset Numerics
open scoped RealInnerProductSpace Real
open MeasureTheory
section
variable {V W : Space → ℝ}
theorem pf_int (h : Weight V) (f g : Orb) : Integrable fun x => V x * (f x * g x) := (h.mul_rapid (mul f g).rapid).integrable
theorem pf_add (h : Weight V) (k : Weight W) (f g : Orb) : pf (fun x => V x + W x) f g = pf V f g + pf W f g := by
  rw [pf_apply h, pf_apply k, pf_apply (h.add k), ← integral_add (pf_int h f g) (pf_int k f g)]; /-> ⊢ ∫ (x : Space), (V x + W x) * (Sp.f f x * Sp.f g x) = ∫ (a : Space), V a * (Sp.f f a * Sp.f g a) + W a * (Sp.f f a * Sp.f g a) -/ simp only [add_mul]
theorem pf_mul (h : Weight V) (c : ℝ) (f g : Orb) : pf (fun x => c * V x) f g = c * pf V f g := by
  rw [pf_apply h, pf_apply (h.const_mul c), ← integral_const_mul]; /-> ⊢ ∫ (x : Space), c * V x * (Sp.f f x * Sp.f g x) = ∫ (a : Space), c * (V a * (Sp.f f a * Sp.f g a)) -/ simp only [mul_assoc]
theorem pf_sum {V : ℕ → Space → ℝ} (h : ∀ a, Weight (V a)) (s : Finset ℕ) (f g : Orb) : pf (fun x => ∑ a ∈ s, V a x) f g = ∑ a ∈ s, pf (V a) f g := by
  rw [pf_apply (Weight.sum s fun a _ => h a)]; simp only [sum_mul, pf_apply (h _)]
  --> ⊢ ∫ (x : Space), ∑ i ∈ s, V i x * (Sp.f f x * Sp.f g x) = ∑ x ∈ s, ∫ (x_1 : Space), V x x_1 * (Sp.f f x_1 * Sp.f g x_1)
  exact integral_finsetSum s fun a _ => pf_int (h a) f g
theorem pf_const (c : ℝ) (f g : Orb) : pf (fun _ => c) f g = c * ⟪f, g⟫ := by
  rw [← pf_one, ← pf_mul (.const 1), mul_one]
theorem pf_mono (h : Weight V) (k : Weight W) (e : ∀ᵐ x, V x ≤ W x) (f : Orb) : pf V f f ≤ pf W f f := by
  rw [pf_apply h, pf_apply k]
  --> ⊢ ∫ (x : Space), V x * (Sp.f f x * Sp.f f x) ≤ ∫ (x : Space), W x * (Sp.f f x * Sp.f f x)
  exact integral_mono_ae (pf_int h f f) (pf_int k f f) (e.mono fun x e => mul_le_mul_of_nonneg_right e (mul_self_nonneg _))
theorem pf_Vn (f g : Orb) : pf Vn f g = ∑ a ∈ range 6, nZ a * pf (fun x => cou (x - nuc a)) f g := by
  unfold Vn; rw [pf_sum fun a => (weight_at weight_cou _).const_mul _]; /-> ⊢ ∑ a ∈ range 6, ((pf fun x => nZ a * cou (x - nuc a)) f) g = … -/ simp only [pf_mul (weight_at weight_cou _)]
end
theorem sum_supp {n M : ℕ} {s : ℕ → ℕ} {f : ℕ → ℝ} (h : ∀ a < n, s a < M ∧ ∀ b < a, s b ≠ s a) (k : ∀ i < M, f i ≠ 0 → ¬∀ a < n, s a ≠ i) :
    ∑ a ∈ range n, f (s a) = ∑ i ∈ range M, f i := by
  refine sum_of_injOn s (fun a ha b hb e => ?_) (fun a ha => by simpa using (h a (by simpa using ha)).1) (fun i hi c => ?_) fun _ _ => rfl
  --> a : ℕ;  ha : a ∈ ↑(range n);  b : ℕ;  hb : b ∈ ↑(range n);  e : s a = s b  ⊢ a = b
  · have := (h a (by simpa using ha)).2 b; have := (h b (by simpa using hb)).2 a; /-> this✝ : b < a → s b ≠ s a;  this : a < b → s a ≠ s b -/ omega
  --> i : ℕ;  hi : i ∈ range M;  c : i ∉ s '' ↑(range n)  ⊢ f i = 0
  · by_contra d; /-> d : ¬f i = 0  ⊢ False -/ exact k i (mem_range.1 hi) d fun a ha e => c ⟨a, by simpa using ha, e⟩
def vac : Fk 0 := Sp.mk (fun _ => 1) ⟨fun n => ⟨0, fun x y => by rw [Subsingleton.elim x y]; simp⟩⟩ fun _ _ _ => rfl
theorem vac_norm : ⟪vac, vac⟫ = 1 := by
  rw [← (hasI vac vac).2]
  --> ⊢ (↑(Nat.factorial 0))⁻¹ * ∫ (z : Config 0), (fun z => Sp.f vac z * Sp.f vac z) z = 1
  change _ * ∫ _ : Config 0, (1 * 1 : ℝ) = 1
  --> ⊢ (↑(Nat.factorial 0))⁻¹ * ∫ (x : Config 0), 1 * 1 = 1
  simp [volume_pi, Measure.real]
def dn (i : ℕ) (n : ℕ → ℤ) (m : ℕ) : ℤ := n m - if m = i then 1 else 0
def ivf (z : ℤ) : ℝ := if 0 ≤ z then (z.toNat.factorial : ℝ)⁻¹ else 0
theorem ivf_pred (z : ℤ) : ivf (z - 1) = z * ivf z := by
  rcases lt_trichotomy z 0 with h | h | h
  --> h : z < 0
  · rw [ivf, ivf, if_neg (by omega), if_neg (by omega), mul_zero]
  --> h : z = 0
  · simp [h, ivf]
  --> h : 0 < z
  · obtain ⟨k, rfl⟩ : ∃ k : ℕ, z = k + 1 := ⟨(z - 1).toNat, by omega⟩
    --> ⊢ ivf (↑k + 1 - 1) = ↑(↑k + 1) * ivf (↑k + 1)
    rw [ivf, ivf, if_pos (by omega), if_pos (by omega)]; simp [Nat.factorial_succ]; /-> ⊢ (↑k.factorial)⁻¹ = (↑k + 1) * ((↑k.factorial)⁻¹ * (↑k + 1)⁻¹) -/ field_simp
section
variable (M : ℕ) (φ : ℕ → Orb)
def Pv (n : ℕ → ℤ) : ℝ := ∏ i ∈ range M, ivf (n i)
def st : (N : ℕ) → (ℕ → ℤ) → Fk N
  | 0, n => if ∀ i < M, n i = 0 then vac else 0
  | N + 1, n => ((N : ℝ) + 1)⁻¹ • ∑ i ∈ range M, cr (φ i) (st N (dn i n))
def cmb (K : ℕ) (c : ℕ → ℝ) (N : ℕ) (n : ℕ → ℕ → ℤ) : Fk N := ∑ I ∈ range K, c I • st M φ N (n I)
def Spn {N} (ψ : Fk (N + 1)) : Prop := (∀ f, an f ψ = ∑ k ∈ range M, ⟪f, φ k⟫ • an (φ k) ψ) ∧ ∑ j ∈ range M, cr (φ j) (an (φ j) ψ) = ((N : ℝ) + 1) • ψ
variable {M φ}
theorem Pv_dn {i} (h : i < M) (n) : Pv M (dn i n) = n i * Pv M n := by
  have (m : ℕ) : ivf (dn i n m) = (if m = i then (n m : ℝ) else 1) * ivf (n m) := by unfold dn; /-> ⊢ ivf (n m - if m = i then 1 else 0) = (if m = i then ↑(n m) else 1) * ivf (n m) -/ split_ifs <;> simp [ivf_pred]
  simp only [Pv, this, prod_mul_distrib, prod_ite_eq', mem_range, h, if_true]
theorem sum_dn {i} (h : i < M) (n) : ∑ m ∈ range M, dn i n m = ∑ m ∈ range M, n m - 1 := by simp [dn, h]
theorem st_num (N n) : ∑ i ∈ range M, cr (φ i) (st M φ N (dn i n)) = ((N : ℝ) + 1) • st M φ (N + 1) n := by
  rw [st, smul_inv_smul₀ (by positivity)]
theorem an_st (f N n) : an f (st M φ (N + 1) n) = ∑ k ∈ range M, ⟪f, φ k⟫ • st M φ N (dn k n) := by
  induction N generalizing n with
  --> ⊢ (an f) (st M φ (0 + 1) n) = ∑ k ∈ range M, ⟪f, φ k⟫ • st M φ 0 (dn k n)
  | zero => rw [st]; /-> ⊢ (an f) ((↑0 + 1)⁻¹ • ∑ i ∈ range M, (cr (φ i)) (st M φ 0 (dn i n))) = … -/ simp only [map_smul, map_sum, ccr0, Nat.cast_zero, zero_add, inv_one, one_smul]
  | succ N ih =>
    --> ih : ∀ (n : ℕ → ℤ), (an f) (st M φ (N + 1) n) = ∑ k ∈ range M, ⟪f, φ k⟫ • st M φ N (dn k n)
    --> ⊢ (an f) (st M φ (N + 1 + 1) n) = ∑ k ∈ range M, ⟪f, φ k⟫ • st M φ (N + 1) (dn k n)
    have c (i k) : dn k (dn i n) = dn i (dn k n) := by funext m; simp only [dn]; /-> m : ℕ  ⊢ ((n m - if m = i then 1 else 0) - if m = k then 1 else 0) = (n m - if m = k then 1 else 0) - if m = i then 1 else 0 -/ ring
    have : ∑ i ∈ range M, cr (φ i) (an f (st M φ (N + 1) (dn i n))) = ((N : ℝ) + 1) • ∑ k ∈ range M, ⟪f, φ k⟫ • st M φ (N + 1) (dn k n) := by
      simp only [ih, map_sum, map_smul]; rw [sum_comm, smul_sum]
      --> ⊢ ∑ y ∈ range M, ∑ x ∈ range M, ⟪f, φ y⟫ • (cr (φ x)) (st M φ N (dn y (dn x n))) = ∑ x ∈ range M, (↑N + 1) • ⟪f, φ x⟫ • st M φ (N + 1) (dn x n)
      refine sum_congr rfl fun k _ => ?_
      --> k : ℕ;  x✝ : k ∈ range M
      --> ⊢ ∑ x ∈ range M, ⟪f, φ k⟫ • (cr (φ x)) (st M φ N (dn k (dn x n))) = (↑N + 1) • ⟪f, φ k⟫ • st M φ (N + 1) (dn k n)
      simp only [c _ k]; /-> ⊢ ∑ x ∈ range M, ⟪f, φ k⟫ • (cr (φ x)) (st M φ N (dn x (dn k n))) = … -/ rw [← smul_sum, st_num, smul_comm]
    rw [st, map_smul, inv_smul_eq_iff₀ (by positivity), map_sum]
    --> ⊢ ∑ x ∈ range M, (an f) ((cr (φ x)) (st M φ (N + 1) (dn x n))) = (↑(N + 1) + 1) • …
    simp only [ccr, sum_add_distrib, this]; push_cast; /-> ⊢ ∑ x ∈ range M, ⟪f, φ x⟫ • st M φ (N + 1) (dn x n) + (↑N + 1) • ∑ x ∈ range M, ⟪f, φ x⟫ • st M φ (N + 1) (dn x n) = (↑N + 1 + 1) • ∑ x ∈ range M, ⟪f, φ x⟫ • st M φ (N + 1) (dn x n) -/ module
theorem ON.pick (h : ON M φ) {V} [AddCommGroup V] [Module ℝ V] (v : ℕ → V) {i} (hi : i < M) : ∑ k ∈ range M, ⟪φ i, φ k⟫ • v k = v i := by
  rw [sum_congr rfl fun k hk => by rw [h i hi k (mem_range.1 hk)]]; /-> ⊢ ∑ k ∈ range M, (if i = k then 1 else 0) • v k = v i -/ simp [hi]
theorem an_st' (h : ON M φ) {i} (hi : i < M) (N n) : an (φ i) (st M φ (N + 1) n) = st M φ N (dn i n) := by rw [an_st, h.pick _ hi]
theorem inner_st (h : ON M φ) (N : ℕ) (n m) : ⟪st M φ N n, st M φ N m⟫ = if (∀ i < M, n i = m i) ∧ ∑ i ∈ range M, n i = N then Pv M n else 0 := by
  induction N generalizing n m with
  | zero =>
    --> ⊢ ⟪st M φ 0 n, st M φ 0 m⟫ = if (∀ i < M, n i = m i) ∧ ∑ i ∈ range M, n i = ↑0 then Pv M n else 0
    rw [st, st]
    --> ⊢ ⟪if ∀ i < M, n i = 0 then vac else 0, if ∀ i < M, m i = 0 then vac else 0⟫ = …
    by_cases a : ∀ i < M, n i = 0
    --> a : ∀ i < M, n i = 0
    · rw [if_pos a]
      --> ⊢ ⟪vac, if ∀ i < M, m i = 0 then vac else 0⟫ = …
      by_cases b : ∀ i < M, m i = 0
      --> b : ∀ i < M, m i = 0
      · rw [if_pos b, vac_norm, if_pos ⟨fun i k => by rw [a i k, b i k], sum_eq_zero fun i k => a i (mem_range.1 k)⟩]
        --> ⊢ 1 = Pv M n
        exact (prod_eq_one fun i k => by simp [a i (mem_range.1 k), ivf]).symm
      --> b : ¬∀ i < M, m i = 0
      · rw [if_neg b, inner_zero_right, if_neg]; /-> ⊢ ¬((∀ i < M, n i = m i) ∧ ∑ i ∈ range M, n i = ↑0) -/ exact fun c => b fun i k => c.1 i k ▸ a i k
    --> a : ¬∀ i < M, n i = 0
    · rw [if_neg a, inner_zero_left]
      --> ⊢ 0 = if (∀ i < M, n i = m i) ∧ ∑ i ∈ range M, n i = ↑0 then Pv M n else 0
      refine (ite_eq_right_iff.2 fun c => ?_).symm
      --> c : (∀ i < M, n i = m i) ∧ ∑ i ∈ range M, n i = ↑0  ⊢ Pv M n = 0
      by_contra d
      --> d : ¬Pv M n = 0  ⊢ False
      refine a fun i k => (sum_eq_zero_iff_of_nonneg fun j l => ?_).1 c.2 i (mem_range.2 k)
      --> i : ℕ;  k : i < M;  j : ℕ;  l : j ∈ range M  ⊢ 0 ≤ n j
      by_contra e; /-> e : ¬0 ≤ n j  ⊢ False -/ exact d (prod_eq_zero l (if_neg e))
  | succ N ih =>
    --> ih : ∀ (n m : ℕ → ℤ), ⟪st M φ N n, st M φ N m⟫ = if (∀ i < M, n i = m i) ∧ ∑ i ∈ range M, n i = ↑N then Pv M n else 0
    --> ⊢ ⟪st M φ (N + 1) n, st M φ (N + 1) m⟫ = if (∀ i < M, n i = m i) ∧ ∑ i ∈ range M, n i = ↑(N + 1) then Pv M n else 0
    rw [st.eq_2 M φ n, real_inner_smul_left, sum_inner, inv_mul_eq_iff_eq_mul₀ (by positivity)]
    --> ⊢ ∑ i ∈ range M, ⟪(cr (φ i)) (st M φ N (dn i n)), st M φ (N + 1) m⟫ = (↑N + 1) * …
    rw [sum_congr rfl (g := fun i => if (∀ i < M, n i = m i) ∧ ∑ i ∈ range M, n i = (N + 1 : ℕ) then n i * Pv M n else 0) fun i k => by
      --> i : ℕ;  k : i ∈ range M  ⊢ … = if … then ↑(n i) * Pv M n else 0
      have k := mem_range.1 k
      --> k : i < M
      rw [cr_adj, an_st' h k, ih, Pv_dn k, sum_dn k]
      --> ⊢ (if (∀ i_1 < M, dn i n i_1 = dn i m i_1) ∧ ∑ m ∈ range M, n m - 1 = ↑N then ↑(n i) * Pv M n else 0) = …
      exact if_congr (and_congr (by simp only [dn, sub_left_inj]) (by omega)) rfl rfl]
    --> ⊢ (∑ i ∈ range M, if … then ↑(n i) * Pv M n else 0) = (↑N + 1) * if (∀ i < M, n i = m i) ∧ ∑ i ∈ range M, n i = ↑(N + 1) then Pv M n else 0
    split_ifs with c
    --> c : (∀ i < M, n i = m i) ∧ ∑ i ∈ range M, n i = ↑(N + 1)
    --> ⊢ ∑ x ∈ range M, ↑(n x) * Pv M n = (↑N + 1) * Pv M n
    · rw [← sum_mul, ← Int.cast_sum, c.2]; /-> ⊢ ↑↑(N + 1) * Pv M n = (↑N + 1) * Pv M n -/ simp
    --> c : ¬((∀ i < M, n i = m i) ∧ ∑ i ∈ range M, n i = ↑(N + 1))  ⊢ ∑ x ∈ range M, 0 = (↑N + 1) * 0
    · simp
theorem an_cmb (h : ON M φ) {i} (hi : i < M) (K c N n) : an (φ i) (cmb M φ K c (N + 1) n) = cmb M φ K c N fun I => dn i (n I) := by
  simp only [cmb, map_sum, map_smul, an_st' h hi]
theorem spn_cmb (h : ON M φ) (K c N n) : Spn M φ (cmb M φ K c (N + 1) n) := by
  refine ⟨fun f => ?_, ?_⟩ <;> rw [sum_congr rfl fun i k => by rw [an_cmb h (mem_range.1 k)]]
  --> f : Orb
  --> ⊢ (an f) (cmb M φ K c (N + 1) n) = ∑ i ∈ range M, ⟪f, φ i⟫ • cmb M φ K c N fun I => dn i (n I)
  · simp only [cmb, map_sum, map_smul, an_st, smul_sum]; rw [sum_comm]; /-> ⊢ ∑ y ∈ range M, ∑ x ∈ range K, c x • ⟪f, φ y⟫ • st M φ N (dn y (n x)) = ∑ x ∈ range M, ∑ x_1 ∈ range K, ⟪f, φ x⟫ • c x_1 • st M φ N (dn x (n x_1)) -/ simp only [smul_comm (c _)]
  --> ⊢ ∑ i ∈ range M, (cr (φ i)) (cmb M φ K c N fun I => dn i (n I)) = (↑N + 1) • cmb M φ K c (N + 1) n
  · simp only [cmb, map_sum, map_smul]; rw [sum_comm, smul_sum]
    --> ⊢ ∑ y ∈ range K, ∑ x ∈ range M, c y • (cr (φ x)) (st M φ N (dn x (n y))) = ∑ x ∈ range K, (↑N + 1) • c x • st M φ (N + 1) (n x)
    exact sum_congr rfl fun I _ => by rw [← smul_sum, st_num, smul_comm]
variable {N : ℕ}
theorem Spn.con {ψ : Fk (N + 1)} (h : Spn M φ ψ) (χ) : ∑ j ∈ range M, ⟪an (φ j) ψ, an (φ j) χ⟫ = (N + 1) * ⟪ψ, χ⟫ := by
  simp only [← cr_adj]; /-> ⊢ ∑ x ∈ range M, ⟪(cr (φ x)) ((an (φ x)) ψ), χ⟫ = (↑N + 1) * ⟪ψ, χ⟫ -/ rw [← sum_inner, h.2, real_inner_smul_left]
theorem Spn.slice {ψ : Fk (N + 1)} (h : Spn M φ ψ) (z) : sl ψ z = ∑ k ∈ range M, an (φ k) ψ z • φ k := by
  refine ext_inner_left ℝ fun f => ?_
  --> f : Orb  ⊢ ⟪f, sl ψ z⟫ = ⟪f, ∑ k ∈ range M, Sp.f ((an (φ k)) ψ) z • φ k⟫
  rw [← an_ap, h.1 f]; /-> ⊢ Sp.f (∑ k ∈ range M, ⟪f, φ k⟫ • (an (φ k)) ψ) z = ⟪f, ∑ k ∈ range M, Sp.f ((an (φ k)) ψ) z • φ k⟫ -/ simp only [Sp.sum_apply, Sp.smul_apply, inner_sum, real_inner_smul_right, mul_comm]
theorem Spn.one {ψ : Fk (N + 1)} (h : Spn M φ ψ) (B : Frm) : e1 B ψ = ∑ i ∈ range M, ∑ k ∈ range M, B (φ i) (φ k) * ⟪an (φ i) ψ, an (φ k) ψ⟫ := by
  refine ((HasI.sum _ fun i => HasI.sum _ fun k => (hasI (an (φ i) ψ) (an (φ k) ψ)).mul (B (φ i) (φ k))).congr fun z => ?_).2
  --> z : Config N
  --> ⊢ ∑ i ∈ range M, ∑ i_1 ∈ range M, (B (φ i)) (φ i_1) * (Sp.f ((an (φ i)) ψ) z * Sp.f ((an (φ i_1)) ψ) z) = (B (sl ψ z)) (sl ψ z)
  rw [h.slice, bil_sum]; simp only [mul_sum]
  --> ⊢ … = ∑ x ∈ range M, ∑ i ∈ range M, Sp.f ((an (φ x)) ψ) z * (Sp.f ((an (φ i)) ψ) z * (B (φ x)) (φ i))
  exact sum_congr rfl fun i _ => sum_congr rfl fun k _ => by ring
theorem Spn.two {ψ : Fk (N + 2)} (h : Spn M φ ψ) (g : ∀ i < M, Spn M φ (an (φ i) ψ)) (v) : e2 v ψ = ∑ i ∈ range M, ∑ j ∈ range M, ∑ k ∈ range M, ∑ l ∈ range M,
    itf v (mul (φ i) (φ k)) (mul (φ j) (φ l)) * ⟪an (φ j) (an (φ i) ψ), an (φ l) (an (φ k) ψ)⟫ := by
  refine ((HasI.sum _ fun i => HasI.sum _ fun j => HasI.sum _ fun k => HasI.sum _ fun l => (hasI (an (φ j) (an (φ i) ψ)) (an (φ l) (an (φ k) ψ))).mul (itf v (mul (φ i) (φ k)) (mul (φ j) (φ l)))).congr fun z => ?_).2
  --> z : Config N
  --> ⊢ ∑ i ∈ range M, ∑ i_1 ∈ range M, ∑ i_2 ∈ range M, ∑ i_3 ∈ range M, ((itf v) ((mul (φ i)) (φ i_2))) ((mul (φ i_1)) (φ i_3)) * (Sp.f ((an (φ i_1)) ((an (φ i)) ψ)) z * Sp.f ((an (φ i_3)) ((an (φ i_2)) ψ)) z) = ((pf2 v) (sl2 ψ z)) (sl2 ψ z)
  have : sl2 ψ z = ∑ i ∈ range M, ∑ j ∈ range M, an (φ j) (an (φ i) ψ) z • tens (φ i) (φ j) := by
    refine Sp.ext fun p => ?_
    --> p : Space × Space  ⊢ Sp.f (sl2 ψ z) p = Sp.f (∑ i ∈ range M, …) p
    rw [sl2_ap, ← sl_ap, h.slice]; simp only [Sp.sum_apply, Sp.smul_apply]
    --> ⊢ ∑ i ∈ range M, Sp.f ((an (φ i)) ψ) (cn p.2 z) * Sp.f (φ i) p.1 = ∑ i ∈ range M, ∑ i_1 ∈ range M, Sp.f ((an (φ i_1)) ((an (φ i)) ψ)) z * Sp.f ((tens (φ i)) (φ i_1)) p
    refine sum_congr rfl fun i k => ?_
    --> i : ℕ;  k : i ∈ range M
    --> ⊢ Sp.f ((an (φ i)) ψ) (cn p.2 z) * Sp.f (φ i) p.1 = ∑ i_1 ∈ range M, Sp.f ((an (φ i_1)) ((an (φ i)) ψ)) z * Sp.f ((tens (φ i)) (φ i_1)) p
    rw [← sl_ap, (g i (mem_range.1 k)).slice]; simp only [Sp.sum_apply, Sp.smul_apply, sum_mul, tens_ap]
    --> ⊢ ∑ i_1 ∈ range M, … * Sp.f (φ i_1) p.2 * Sp.f (φ i) p.1 = ∑ i_1 ∈ range M, Sp.f ((an (φ i_1)) ((an (φ i)) ψ)) z * (Sp.f (φ i) p.1 * Sp.f (φ i_1) p.2)
    exact sum_congr rfl fun j _ => by ring
  nth_rw 1 [this]; simp only [map_sum, map_smul, LinearMap.sum_apply, LinearMap.smul_apply]
  --> ⊢ … = ∑ x ∈ range M, ∑ x_1 ∈ range M, Sp.f ((an (φ x_1)) ((an (φ x)) ψ)) z • ((pf2 v) ((tens (φ x)) (φ x_1))) (sl2 ψ z)
  refine sum_congr rfl fun i _ => sum_congr rfl fun j _ => ?_
  --> i : ℕ;  x✝¹ : i ∈ range M;  j : ℕ;  x✝ : j ∈ range M
  --> ⊢ ∑ i_1 ∈ range M, ∑ i_2 ∈ range M, ((itf v) ((mul (φ i)) (φ i_1))) ((mul (φ j)) (φ i_2)) * (Sp.f ((an (φ j)) ((an (φ i)) ψ)) z * Sp.f ((an (φ i_2)) ((an (φ i_1)) ψ)) z) = Sp.f ((an (φ j)) ((an (φ i)) ψ)) z • ((pf2 v) ((tens (φ i)) (φ j))) (sl2 ψ z)
  simp only [this, map_sum, map_smul, smul_eq_mul, mul_sum, pf2_tens]
  --> ⊢ … = ∑ x ∈ range M, ∑ i_1 ∈ range M, Sp.f ((an (φ j)) ((an (φ i)) ψ)) z * (Sp.f ((an (φ i_1)) ((an (φ x)) ψ)) z * ((itf v) ((mul (φ i)) (φ x))) ((mul (φ j)) (φ i_1)))
  exact sum_congr rfl fun i _ => sum_congr rfl fun k _ => by ring
theorem Spn.en {ψ : Fk 19} (h : Spn M φ ψ) (g : ∀ i < M, Spn M φ (an (φ i) ψ)) (E : ℝ) : En ψ - E * ⟪ψ, ψ⟫ = ∑ i ∈ range M, ∑ j ∈ range M, ∑ k ∈ range M, ∑ l ∈ range M,
    (itf cou (mul (φ i) (φ k)) (mul (φ j) (φ l)) / 2 + if j = l then (kin (φ i) (φ k) - pf Vn (φ i) (φ k) + if i = k then (enuc - E) / 19 else 0) / 18 else 0) * ⟪an (φ j) (an (φ i) ψ), an (φ l) (an (φ k) ψ)⟫ := by
  have a (G : ℕ → ℕ → ℝ) : ∑ i ∈ range M, ∑ j ∈ range M, ∑ k ∈ range M, ∑ l ∈ range M, (if j = l then G i k / 18 else 0) * ⟪an (φ j) (an (φ i) ψ), an (φ l) (an (φ k) ψ)⟫ = ∑ i ∈ range M, ∑ k ∈ range M, G i k * ⟪an (φ i) ψ, an (φ k) ψ⟫ := by
    refine sum_congr rfl fun i hi => sum_comm.trans (sum_congr rfl fun k _ => ?_)
    --> i : ℕ;  hi : i ∈ range M;  k : ℕ;  x✝ : k ∈ range M
    --> ⊢ ∑ x ∈ range M, ∑ l ∈ range M, (if x = l then G i k / 18 else 0) * ⟪(an (φ x)) ((an (φ i)) ψ), (an (φ l)) ((an (φ k)) ψ)⟫ = …
    simp +contextual only [ite_mul, zero_mul, sum_ite_eq, if_true]
    --> ⊢ ∑ x ∈ range M, G i k / 18 * ⟪(an (φ x)) ((an (φ i)) ψ), (an (φ x)) ((an (φ k)) ψ)⟫ = …
    rw [← mul_sum, (g i (mem_range.1 hi)).con]; push_cast; /-> ⊢ G i k / 18 * ((17 + 1) * ⟪(an (φ i)) ψ, (an (φ k)) ψ⟫) = G i k * ⟪(an (φ i)) ψ, (an (φ k)) ψ⟫ -/ ring
  have b : ∑ i ∈ range M, ∑ k ∈ range M, (if i = k then (enuc - E) / 19 else 0) * ⟪an (φ i) ψ, an (φ k) ψ⟫ = (enuc - E) * ⟪ψ, ψ⟫ := by
    simp +contextual only [ite_mul, zero_mul, sum_ite_eq, if_true]
    --> ⊢ ∑ x ∈ range M, (enuc - E) / 19 * ⟪(an (φ x)) ψ, (an (φ x)) ψ⟫ = (enuc - E) * ⟪ψ, ψ⟫
    rw [← mul_sum, h.con]; push_cast; /-> ⊢ (enuc - E) / 19 * ((18 + 1) * ⟪ψ, ψ⟫) = (enuc - E) * ⟪ψ, ψ⟫ -/ ring
  simp only [add_mul, sum_add_distrib, a]
  rw [b]; simp only [sub_mul, sum_sub_distrib, div_mul_eq_mul_div, ← sum_div]
  rw [En, h.one, h.one, h.two g]; ring
theorem cmb_two (h : ON M φ) (K c n) (s : ∀ I < K, ∑ m ∈ range M, n I m = 19) (W : ℕ → ℕ → ℕ → ℕ → ℝ) :
    ∑ i ∈ range M, ∑ j ∈ range M, ∑ k ∈ range M, ∑ l ∈ range M, W i j k l * ⟪an (φ j) (an (φ i) (cmb M φ K c 19 n)), an (φ l) (an (φ k) (cmb M φ K c 19 n))⟫ =
    ∑ I ∈ range K, c I * Pv M (n I) * ∑ J ∈ range K, c J * ∑ i ∈ range M, ∑ j ∈ range M, ∑ k ∈ range M, ∑ l ∈ range M,
      if ∀ m < M, dn j (dn i (n I)) m = dn l (dn k (n J)) m then n I i * dn i (n I) j * W i j k l else 0 := by
  simp only [mul_sum, sum_comm (s := range K) (t := range M)]
  --> ⊢ … = ∑ x ∈ range M, ∑ x_1 ∈ range M, ∑ x_2 ∈ range M, ∑ y ∈ range M, ∑ x_3 ∈ range K, ∑ i ∈ range K, c x_3 * Pv M (n x_3) * (c i * if ∀ m < M, dn x_1 (dn x (n x_3)) m = dn y (dn x_2 (n i)) m then ↑(n x_3 x) * ↑(dn x (n x_3) x_1) * W x x_1 x_2 y else 0)
  refine sum_congr rfl fun i hi => sum_congr rfl fun j hj => sum_congr rfl fun k hk => sum_congr rfl fun l hl => ?_
  --> i : ℕ;  hi : i ∈ range M;  j : ℕ;  hj : j ∈ range M;  k : ℕ;  hk : k ∈ range M;  l : ℕ
  --> hl : l ∈ range M
  --> ⊢ … = ∑ x ∈ range K, ∑ i_1 ∈ range K, c x * Pv M (n x) * (c i_1 * if ∀ m < M, dn j (dn i (n x)) m = dn l (dn k (n i_1)) m then ↑(n x i) * ↑(dn i (n x) j) * W i j k l else 0)
  rw [mem_range] at hi hj hk hl
  --> hi : i < M;  hj : j < M;  hk : k < M;  hl : l < M
  rw [an_cmb h hi, an_cmb h hj, an_cmb h hk, an_cmb h hl, cmb, sum_inner, mul_sum]
  --> ⊢ ∑ i_1 ∈ range K, W i j k l * ⟪c i_1 • st M φ 17 (dn j (dn i (n i_1))), cmb M φ K c 17 fun I => dn l (dn k (n I))⟫ = …
  refine sum_congr rfl fun I hI => ?_
  --> I : ℕ;  hI : I ∈ range K
  --> ⊢ W i j k l * ⟪c I • st M φ 17 (dn j (dn i (n I))), …⟫ = ∑ i_1 ∈ range K, c I * Pv M (n I) * (c i_1 * if ∀ m < M, dn j (dn i (n I)) m = dn l (dn k (n i_1)) m then ↑(n I i) * ↑(dn i (n I) j) * W i j k l else 0)
  rw [cmb, inner_sum, mul_sum]
  --> ⊢ ∑ i_1 ∈ range K, W i j k l * ⟪c I • st M φ 17 (dn j (dn i (n I))), c i_1 • st M φ 17 (dn l (dn k (n i_1)))⟫ = …
  refine sum_congr rfl fun J _ => ?_
  --> J : ℕ;  x✝ : J ∈ range K
  --> ⊢ W i j k l * ⟪c I • st M φ 17 (dn j (dn i (n I))), c J • st M φ 17 (dn l (dn k (n J)))⟫ = c I * Pv M (n I) * (c J * if ∀ m < M, dn j (dn i (n I)) m = dn l (dn k (n J)) m then … else 0)
  rw [real_inner_smul_left, real_inner_smul_right, inner_st h, sum_dn hj, sum_dn hi, s I (mem_range.1 hI), Pv_dn hj, Pv_dn hi]
  --> ⊢ W i j k l * (c I * (c J * if (∀ i_1 < M, dn j (dn i (n I)) i_1 = dn l (dn k (n J)) i_1) ∧ 19 - 1 - 1 = ↑17 then ↑(dn i (n I) j) * (↑(n I i) * Pv M (n I)) else 0)) = …
  simp only [show (19 - 1 - 1 : ℤ) = (17 : ℕ) from rfl, and_true]; /-> ⊢ W i j k l * (c I * (c J * if ∀ i_1 < M, … then … else 0)) = … -/ split_ifs <;> ring
end
end BB
end
end

-- Module Zfa
section
noncomputable section
namespace BB
open QM Finset Numerics
open scoped RealInnerProductSpace Real
theorem zE_ce : zE_c = zE := by
  funext e s k i w; /-> e s k i w : ℕ  ⊢ zE_c e s k i w = zE e s k i w -/ exact cache5 zE
theorem yD_ce : yD_c = yD := by
  funext e s r k n; /-> e s r k n : ℕ  ⊢ yD_c e s r k n = yD e s r k n -/ exact cache5 yD
theorem yO_ce : yO_c = yO := by
  funext e s r k i j; /-> e s r k i j : ℕ  ⊢ yO_c e s r k i j = yO e s r k i j -/ exact cache6 yO
theorem xD_ce : xD_c = xD := by
  funext e g s r k n; /-> e g s r k n : ℕ  ⊢ xD_c e g s r k n = xD e g s r k n -/ exact cache6 xD
open MeasureTheory QM.HermiteGaussian QM.Gaussian
theorem eb_pos (e) : 0 < eb e := pos_pos _
theorem zq_pos (e s) : 0 < zq e s := by have := eb_pos e; have := pp_pos s (es e); unfold zq; /-> this✝ : 0 < eb e;  this : 0 < pp s (es e)  ⊢ 0 < pp s (es e) * eb e / (pp s (es e) + eb e) -/ positivity
theorem zp_pos (e s) : 0 < zp e s := by unfold zp; split_ifs; /-> h✝ : e < 48  ⊢ 0 < zq e s + sex (es e) -/ exacts [add_pos (zq_pos _ _) (sex_pos _), sex_pos _]
def env (z : ℕ) : Orb := gt z fun _ => 0
theorem gau_pr (b) (x y : Space) : gau b (x - y) = ∏ k, Real.exp (-b * (x k - y k) ^ 2) := exp_norm_sq _ _
theorem gau_neg (b x) : gau b (-x) = gau b x := by simp [gau]
theorem gau_add (a b x) : gau (a + b) x = gau a x * gau b x := by simp only [gau, ← Real.exp_add]; congr 1; ring
def ecg (e : ℕ) : Orb2 := tr (fun p => gau (eb e) (p.1 - p.2) * (env (es e) p.1 * env (es e) p.2))
  (((env _).trial.tensor (env _).trial).tempered_mul (Tempered.gaussian (A := fun p : SS => p.1 - p.2) (by fun_prop) (eb_pos e).le))
theorem ecg_ap (e p) : ecg e p = gau (eb e) (p.1 - p.2) * (env (es e) p.1 * env (es e) p.2) := rfl
def chi (m : ℕ) : Orb2 := ∑ x ∈ range (ecn m), eco m x • ecg (16 * m + x)
theorem swp_chi (m) : swp (chi m) = chi m := by
  have q (e) : swp (ecg e) = ecg e := by ext p; simp only [swp_ap, ecg_ap]; rw [← gau_neg, neg_sub]; /-> p : Space × Space  ⊢ gau (eb e) (p.1 - p.2) * (Sp.f (env (es e)) p.2 * Sp.f (env (es e)) p.1) = gau (eb e) (p.1 - p.2) * (Sp.f (env (es e)) p.1 * Sp.f (env (es e)) p.2) -/ ring
  simp only [chi, map_sum, map_smul, q]
def zop (m : ℕ) : Orb →ₗ[ℝ] Orb := if m < 3 then app (chi m) else .id
def zden (m n : ℕ) : Orb := zop m (ao n)
theorem mul_env (s i z x) : mul (gt s i) (env z) x = ∏ k : Fin 3, ∑ t ∈ range (i k + 1), pE_c s z k (i k) 0 t * D t (pp s z) (pP s z k - x k) := by
  simp only [mul_ap, env, gt_ap, ← prod_mul_distrib, pE_eq]
  --> ⊢ ∏ x_1, line (sex s) (nX (sat s) ↑x_1) (i ↑x_1) (x.ofLp x_1) * line (sex z) (nX (sat z) ↑x_1) 0 (x.ofLp x_1) = ∏ x_1, ∑ x_2 ∈ range (i ↑x_1 + 1), qm_product (sex s) (nX (sat s) ↑x_1) (i ↑x_1) (sex z) (nX (sat z) ↑x_1) 0 x_2 * D x_2 (pp s z) (pP s z ↑x_1 - x.ofLp x_1)
  exact prod_congr rfl fun k _ => line_mul (j := 0) (pp_pos s z).ne' _
theorem int_DD {p q} (hp : 0 < p) (hq : 0 < q) (t u P C) : Integrable fun y => D t p (P - y) * D u q (y - C) :=
  (((trial_D hp t).comp (Proper.id.const_sub P)).mul_tempered ((trial_D hq u).comp (Proper.id.sub_const C)).tempered).integrable
theorem sum_DD {p q} (hp : 0 < p) (hq : 0 < q) (n m) (e f : ℕ → ℝ) (P Q) : ∫ y, (∑ t ∈ range n, e t * D t p (P - y)) * ∑ u ∈ range m, f u * D u q (Q - y) =
    ∑ t ∈ range n, ∑ u ∈ range m, e t * f u * (-1) ^ u * (√(π / (p + q)) * D (t + u) (p * q / (p + q)) (P - Q)) := by
  have a (t u y) : e t * D t p (P - y) * (f u * D u q (Q - y)) = e t * f u * (-1) ^ u * (D t p (P - y) * D u q (y - Q)) := by
    rw [← neg_sub y Q, D_neg]; /-> ⊢ e t * D t p (P - y) * (f u * ((-1) ^ u * D u q (y - Q))) = … -/ ring
  simp only [sum_mul_sum, a]
  --> ⊢ ∫ (y : ℝ), ∑ x ∈ range n, ∑ x_1 ∈ range m, e x * f x_1 * (-1) ^ x_1 * (D x p (P - y) * D x_1 q (y - Q)) = …
  rw [integral_finsetSum _ fun t _ => integrable_finsetSum _ fun u _ => (int_DD hp hq _ _ _ _).const_mul _]
  --> ⊢ ∑ i ∈ range n, ∫ (a : ℝ), ∑ i_1 ∈ range m, e i * f i_1 * (-1) ^ i_1 * (D i p (P - a) * D i_1 q (a - Q)) = …
  refine sum_congr rfl fun t _ => ?_
  --> t : ℕ;  x✝ : t ∈ range n
  --> ⊢ ∫ (a : ℝ), ∑ i ∈ range m, e t * f i * (-1) ^ i * (D t p (P - a) * D i q (a - Q)) = …
  rw [integral_finsetSum _ fun u _ => (int_DD hp hq _ _ _ _).const_mul _]
  --> ⊢ ∑ i ∈ range m, ∫ (a : ℝ), … = …
  simp only [integral_const_mul, integral_D_mul_D hp hq.le]
theorem smear {b} (hb : 0 < b) (s i z x) : ∫ y, mul (gt s i) (env z) y * gau b (y - x) =
    ∏ k : Fin 3, ∑ t ∈ range (i k + 1), pE_c s z k (i k) 0 t * √(π / (pp s z + b)) * D t (pp s z * b / (pp s z + b)) (pP s z k - x k) := by
  simp only [mul_env, gau_pr, ← prod_mul_distrib]
  --> ⊢ ∫ (y : Space), ∏ x_1, (∑ x ∈ range (i ↑x_1 + 1), pE_c s z (↑x_1) (i ↑x_1) 0 x * D x (pp s z) (pP s z ↑x_1 - y.ofLp x_1)) * rexp (-b * (y.ofLp x_1 - x.ofLp x_1) ^ 2) = ∏ x_1, ∑ x_2 ∈ range (i ↑x_1 + 1), pE_c s z (↑x_1) (i ↑x_1) 0 x_2 * √(π / (pp s z + b)) * D x_2 (pp s z * b / (pp s z + b)) (pP s z ↑x_1 - x.ofLp x_1)
  rw [integral_prod_coord fun k y => (∑ t ∈ range (i k + 1), pE_c s z k (i k) 0 t * D t (pp s z) (pP s z k - y)) * Real.exp (-b * (y - x k) ^ 2)]
  --> ⊢ ∏ k, ∫ (x_1 : ℝ), (∑ t ∈ range (i ↑k + 1), pE_c s z (↑k) (i ↑k) 0 t * D t (pp s z) (pP s z ↑k - x_1)) * rexp (-b * (x_1 - x.ofLp k) ^ 2) = …
  refine prod_congr rfl fun k _ => ?_
  --> k : Fin 3;  x✝ : k ∈ univ
  --> ⊢ … = ∑ x_1 ∈ range (i ↑k + 1), pE_c s z (↑k) (i ↑k) 0 x_1 * √(π / (pp s z + b)) * D x_1 (pp s z * b / (pp s z + b)) (pP s z ↑k - x.ofLp k)
  have := sum_DD (pp_pos s z) hb (i k + 1) 1 (pE_c s z k (i k) 0) (fun _ => 1) (pP s z k) (x k)
  --> this : ∫ (y : ℝ), (∑ t ∈ range (i ↑k + 1), pE_c s z (↑k) (i ↑k) 0 t * D t (pp s z) (pP s z ↑k - y)) * ∑ u ∈ range 1, 1 * D u b (x.ofLp k - y) = ∑ t ∈ range (i ↑k + 1), ∑ u ∈ range 1, pE_c s z (↑k) (i ↑k) 0 t * 1 * (-1) ^ u * (√(π / (pp s z + b)) * D (t + u) (pp s z * b / (pp s z + b)) (pP s z ↑k - x.ofLp k))
  simpa only [sum_range_one, D_zero, one_mul, mul_one, pow_zero, add_zero, mul_assoc, sub_sq_comm (x k)] using this
theorem dD_eq (t p x) : dD t p x = D t p x := by
  rw [D_eq_sum t.lt_succ_self, dD, sum_mul]; /-> ⊢ ∑ i ∈ range (t + 1), cc1 t i * x ^ (2 * i - t) * (-2 * p) ^ i * rexp (-p * x ^ 2) = ∑ n ∈ range t.succ, qm_gauss_coefficient t n x * ((-2 * p) ^ n * rexp (-p * x ^ 2)) -/ simp only [cc_eq, mul_assoc]
theorem gau_gt {b} (hb : 0 < b) (z s i r j) : itf (gau b) (mul (gt s i) (env z)) (mul (gt r j) (env z)) = ∏ k ∈ range 3, yy1 z s r k (i k) (j k) b := by
  rw [itf_comm (weight_gau hb.le) (gau_neg b), itf_iter (weight_gau hb.le)]
  --> ⊢ ∫ (x : Space) (y : Space), Sp.f ((mul (gt r j)) (env z)) x * Sp.f ((mul (gt s i)) (env z)) y * gau b (x - y) = …
  have a (x : Space) : ∫ y, mul (gt r j) (env z) x * mul (gt s i) (env z) y * gau b (x - y) = (∫ y, mul (gt s i) (env z) y * gau b (y - x)) * mul (gt r j) (env z) x := by
    rw [← integral_mul_const]; congr 1; funext y; rw [← gau_neg, neg_sub]; /-> y : Space  ⊢ … * gau b (y - x) = … * Sp.f ((mul (gt r j)) (env z)) x -/ ring
  simp only [a, smear hb]; simp only [mul_env, ← prod_mul_distrib]
  --> ⊢ ∫ (x : Space), ∏ x_1, (∑ x_2 ∈ range (i ↑x_1 + 1), pE_c s z (↑x_1) (i ↑x_1) 0 x_2 * √(π / (pp s z + b)) * D x_2 (pp s z * b / (pp s z + b)) (pP s z ↑x_1 - x.ofLp x_1)) * ∑ x_2 ∈ range (j ↑x_1 + 1), pE_c r z (↑x_1) (j ↑x_1) 0 x_2 * D x_2 (pp r z) (pP r z ↑x_1 - x.ofLp x_1) = …
  rw [prod_range, integral_prod_coord fun k y => (∑ t ∈ range (i k + 1), pE_c s z k (i k) 0 t * √(π / (pp s z + b)) * D t (pp s z * b / (pp s z + b)) (pP s z k - y)) * ∑ t ∈ range (j k + 1), pE_c r z k (j k) 0 t * D t (pp r z) (pP r z k - y)]
  --> ⊢ ∏ k, ∫ (x : ℝ), (∑ t ∈ range (i ↑k + 1), pE_c s z (↑k) (i ↑k) 0 t * √(π / (pp s z + b)) * D t (pp s z * b / (pp s z + b)) (pP s z ↑k - x)) * ∑ t ∈ range (j ↑k + 1), pE_c r z (↑k) (j ↑k) 0 t * D t (pp r z) (pP r z ↑k - x) = ∏ i_1, yy1 z s r (↑i_1) (i ↑i_1) (j ↑i_1) b
  refine prod_congr rfl fun k _ => ?_
  --> k : Fin 3;  x✝ : k ∈ univ  ⊢ … = yy1 z s r (↑k) (i ↑k) (j ↑k) b
  rw [sum_DD (by have := pp_pos s z; positivity) (pp_pos r z)]
  --> ⊢ ∑ t ∈ range (i ↑k + 1), ∑ u ∈ range (j ↑k + 1), … * pE_c r z (↑k) (j ↑k) 0 u * (-1) ^ u * (√(π / (pp s z * b / (pp s z + b) + pp r z)) * D (t + u) (pp s z * b / (pp s z + b) * pp r z / (pp s z * b / (pp s z + b) + pp r z)) (pP s z ↑k - pP r z ↑k)) = yy1 z s r (↑k) (i ↑k) (j ↑k) b
  simp only [yy1, yy0, sgn_eq, dD_eq, mul_sum]
  --> ⊢ … = ∑ x ∈ range (i ↑k + 1), ∑ i_1 ∈ range (j ↑k + 1), pE_c s z (↑k) (i ↑k) 0 x * ((-1) ^ i_1 * (pE_c r z (↑k) (j ↑k) 0 i_1 * (√(π / (pp s z + b)) * (√(π / (pp s z * b / (pp s z + b) + pp r z)) * D (x + i_1) (pp s z * b / (pp s z + b) * pp r z / (pp s z * b / (pp s z + b) + pp r z)) (pP s z ↑k - pP r z ↑k)))))
  exact sum_congr rfl fun t _ => sum_congr rfl fun u _ => by ring
theorem gau_ao {b} (hb : 0 < b) (z m n) : itf (gau b) (mul (ao m) (env z)) (mul (ao n) (env z)) =
    ∑ x ∈ range (tn m), tco m x * ∑ y ∈ range (tn n), tco n y * ∏ k ∈ range 3, yy1 z (tsh m x) (tsh n y) k (tpw m x k) (tpw n y k) b := by
  simp only [← gau_gt hb]
  --> ⊢ … = ∑ x ∈ range (tn m), tco m x * ∑ x_1 ∈ range (tn n), tco n x_1 * ((itf (gau b)) ((mul (gt (tsh m x) (tpw m x))) (env z))) ((mul (gt (tsh n x_1) (tpw n x_1))) (env z))
  exact bil_sum ((itf (gau b)).compl₁₂ (mul.flip (env z)) (mul.flip (env z))) _ _ _ _ _ _
theorem inner_app (κ f g) : ⟪g, app κ f⟫ = ⟪tens f g, κ⟫ := by
  rw [inner_orb2, inner_tr]; congr 1; funext x
  --> x : Space
  --> ⊢ Sp.f g x * Sp.f ((app κ) f) x = ∫ (x_1 : Space), Sp.f ((tens f) g) (x_1, x) * Sp.f κ (x_1, x)
  rw [app_ap, ← integral_const_mul]; congr 1; funext y; rw [tens_ap]; /-> y : Space  ⊢ Sp.f g x * (Sp.f f y * Sp.f κ (y, x)) = Sp.f f (y, x).1 * Sp.f g (y, x).2 * Sp.f κ (y, x) -/ ring
theorem inner_chi (A f g) : ⟪g, app (chi A) f⟫ = ∑ e ∈ range (ecn A), eco A e * itf (gau (eb (16 * A + e))) (mul f (env (es (16 * A + e)))) (mul g (env (es (16 * A + e)))) := by
  rw [inner_app, chi, inner_sum]; refine sum_congr rfl fun e _ => ?_
  --> e : ℕ;  x✝ : e ∈ range (ecn A)  ⊢ ⟪(tens f) g, eco A e • ecg (16 * A + e)⟫ = …
  rw [real_inner_smul_right, itf_apply (weight_gau (eb_pos _).le), inner_tr]; congr 2; funext p
  --> p : Space × Space
  --> ⊢ Sp.f ((tens f) g) p * Sp.f (ecg (16 * A + e)) p = gau (eb (16 * A + e)) (p.1 - p.2) * (Sp.f ((mul f) (env (es (16 * A + e)))) p.1 * Sp.f ((mul g) (env (es (16 * A + e)))) p.2)
  simp only [tens_ap, ecg_ap, mul_ap]; /-> ⊢ Sp.f f p.1 * Sp.f g p.2 * (gau (eb (16 * A + e)) (p.1 - p.2) * (Sp.f (env (es (16 * A + e))) p.1 * Sp.f (env (es (16 * A + e))) p.2)) = gau (eb (16 * A + e)) (p.1 - p.2) * (Sp.f f p.1 * Sp.f (env (es (16 * A + e))) p.1 * (Sp.f g p.2 * Sp.f (env (es (16 * A + e))) p.2)) -/ ring
theorem chi_comm (A f g) : ⟪f, app (chi A) g⟫ = ⟪g, app (chi A) f⟫ := by
  rw [inner_chi, inner_chi]; /-> ⊢ ∑ e ∈ range (ecn A), eco A e * ((itf (gau (eb (16 * A + e)))) ((mul g) (env (es (16 * A + e))))) ((mul f) (env (es (16 * A + e)))) = ∑ e ∈ range (ecn A), eco A e * ((itf (gau (eb (16 * A + e)))) ((mul f) (env (es (16 * A + e))))) ((mul g) (env (es (16 * A + e)))) -/ exact sum_congr rfl fun e _ => congrArg _ (itf_comm (weight_gau (eb_pos _).le) (gau_neg _) _ _)
theorem yC_eq (A m n) : yC A m n = ⟪ao m, app (chi A) (ao n)⟫ := by
  rw [chi_comm, inner_chi]; /-> ⊢ yC A m n = ∑ e ∈ range (ecn A), eco A e * ((itf (gau (eb (16 * A + e)))) ((mul (ao m)) (env (es (16 * A + e))))) ((mul (ao n)) (env (es (16 * A + e)))) -/ simp only [gau_ao (eb_pos _), yC, yO_ce, yO, yD_ce, yD, yy1]
theorem pf2_ap {k} (h : Weight k) (F G) : pf2 k F G = ∫ p : SS, k (p.1 - p.2) * (F p * G p) := pf_apply (weight_sub h) F G
theorem pf2_int {k : Space → ℝ} (h : Weight k) (F G : Orb2) : Integrable fun p : SS => k (p.1 - p.2) * (F p * G p) := ((weight_sub h).mul_rapid (mul F G).rapid).integrable
theorem pf2_ker {K} (h : kz K = 0) (F G) : pf2 (ker K) F G = ∑ g ∈ range (kn K), kc K g * pf2 (gau |ke K g|) F G := by
  simp only [pf2_ap (weight_ker K), pf2_ap (weight_gau (abs_nonneg _)), ← integral_const_mul]
  --> ⊢ ∫ (p : SS), ker K (p.1 - p.2) * (Sp.f F p * Sp.f G p) = ∑ x ∈ range (kn K), ∫ (a : SS), kc K x * (gau |ke K x| (a.1 - a.2) * (Sp.f F a * Sp.f G a))
  rw [← integral_finsetSum _ fun g _ => (pf2_int (weight_gau (abs_nonneg _)) F G).const_mul _]
  --> ⊢ … = ∫ (a : SS), ∑ i ∈ range (kn K), kc K i * (gau |ke K i| (a.1 - a.2) * (Sp.f F a * Sp.f G a))
  simp only [ker, h, Nat.cast_zero, zero_mul, zero_add, sum_mul, mul_assoc]
theorem ebk (c e) : 0 < |c| + eb e := add_pos_of_nonneg_of_pos (abs_nonneg _) (eb_pos e)
theorem pf2_chi (h : kz 13 = 0) (A f g) : pf2 (ker 13) (tens f g) (chi A) = ∑ e ∈ range (ecn A), eco A e * ∑ c ∈ range (kn 13), kc 13 c *
    itf (gau (|ke 13 c| + eb (16 * A + e))) (mul f (env (es (16 * A + e)))) (mul g (env (es (16 * A + e)))) := by
  rw [chi, map_sum]; refine sum_congr rfl fun e _ => ?_
  --> e : ℕ;  x✝ : e ∈ range (ecn A)  ⊢ ((pf2 (ker 13)) ((tens f) g)) (eco A e • ecg (16 * A + e)) = …
  rw [map_smul, pf2_ker h]; refine congrArg _ (sum_congr rfl fun c _ => congrArg _ ?_)
  --> c : ℕ;  x✝ : c ∈ range (kn 13)  ⊢ ((pf2 (gau |ke 13 c|)) ((tens f) g)) (ecg (16 * A + e)) = …
  rw [pf2_ap (weight_gau (abs_nonneg _)), itf_apply (weight_gau (ebk _ _).le)]; congr 1; funext p
  --> p : SS
  --> ⊢ gau |ke 13 c| (p.1 - p.2) * (Sp.f ((tens f) g) p * Sp.f (ecg (16 * A + e)) p) = gau (|ke 13 c| + eb (16 * A + e)) (p.1 - p.2) * (Sp.f ((mul f) (env (es (16 * A + e)))) p.1 * Sp.f ((mul g) (env (es (16 * A + e)))) p.2)
  simp only [tens_ap, ecg_ap, mul_ap, gau_add]; /-> ⊢ gau |ke 13 c| (p.1 - p.2) * (Sp.f f p.1 * Sp.f g p.2 * (gau (eb (16 * A + e)) (p.1 - p.2) * (Sp.f (env (es (16 * A + e))) p.1 * Sp.f (env (es (16 * A + e))) p.2))) = gau |ke 13 c| (p.1 - p.2) * gau (eb (16 * A + e)) (p.1 - p.2) * (Sp.f f p.1 * Sp.f (env (es (16 * A + e))) p.1 * (Sp.f g p.2 * Sp.f (env (es (16 * A + e))) p.2)) -/ ring
theorem pf2_chi_comm (h : kz 13 = 0) (A f g) : pf2 (ker 13) (tens f g) (chi A) = pf2 (ker 13) (tens g f) (chi A) := by
  rw [pf2_chi h, pf2_chi h]
  --> ⊢ ∑ e ∈ range (ecn A), eco A e * ∑ c ∈ range (kn 13), kc 13 c * ((itf (gau (|ke 13 c| + eb (16 * A + e)))) ((mul f) (env (es (16 * A + e))))) ((mul g) (env (es (16 * A + e)))) = ∑ e ∈ range (ecn A), eco A e * ∑ c ∈ range (kn 13), kc 13 c * ((itf (gau (|ke 13 c| + eb (16 * A + e)))) ((mul g) (env (es (16 * A + e))))) ((mul f) (env (es (16 * A + e))))
  exact sum_congr rfl fun e _ => congrArg _ (sum_congr rfl fun c _ => congrArg _ (itf_comm (weight_gau (ebk _ _).le) (gau_neg _) _ _))
theorem xC_eq (h : kz 13 = 0) (A m n) : xC A m n = pf2 (ker 13) (tens (ao m) (ao n)) (chi A) := by
  simp only [pf2_chi h, gau_ao (ebk _ _), xC, xO, xD_ce, xD, yy1]
theorem rcc_eq (h : kz 13 = 0) (A B) : rcc A B = pf2 (ker 13) (chi A) (chi B) := by
  have q (e f) : pf2 (ker 13) (ecg e) (ecg f) = rcc0 e f := by
    rw [pf2_ker h]; refine sum_congr rfl fun g _ => congrArg _ ?_
    --> g : ℕ;  x✝ : g ∈ range (kn 13)
    --> ⊢ ((pf2 (gau |ke 13 g|)) (ecg e)) (ecg f) = ∏ k ∈ range 3, yy1 (es f) (es e) (es e) k 0 0 (|ke 13 g| + eb e + eb f)
    have hb := add_pos (ebk (ke 13 g) e) (eb_pos f)
    --> hb : 0 < |ke 13 g| + eb e + eb f
    refine Eq.trans ?_ (gau_gt hb (es f) (es e) (fun _ => 0) (es e) fun _ => 0)
    --> ⊢ … = ((itf (gau (|ke 13 g| + eb e + eb f))) ((mul (gt (es e) fun x => 0)) (env (es f)))) ((mul (gt (es e) fun x => 0)) (env (es f)))
    rw [pf2_ap (weight_gau (abs_nonneg _)), itf_apply (weight_gau hb.le)]; congr 1; funext p
    --> p : SS
    --> ⊢ gau |ke 13 g| (p.1 - p.2) * (Sp.f (ecg e) p * Sp.f (ecg f) p) = gau (|ke 13 g| + eb e + eb f) (p.1 - p.2) * (Sp.f … p.1 * Sp.f … p.2)
    simp only [ecg_ap, mul_ap, gau_add, env]; ring
  simp only [chi, bil_sum, q, rcc]

theorem zE1_eq {q a : ℝ} (h : q + a ≠ 0) {t i} (ht : t ≤ i) (P C x) : D t q (P - x) * line a C 0 x =
    ∑ w ∈ range (i + 1), zE1 t w q P a C * D w (q + a) ((q * P + a * C) / (q + a) - x) := by
  simp only [zE1, sum_mul]
  --> ⊢ D t q (P - x) * line a C 0 x = ∑ w ∈ range (i + 1), ∑ i ∈ range (t + 1), (cc1 t i * sgn (2 * i - t) ((-2 * q) ^ i) * if w ≤ 2 * i - t then qm_product q P (2 * i - t) a C 0 w else 0) * …
  rw [sum_comm, D_eq_sum t.lt_succ_self, sum_mul]
  --> ⊢ ∑ i ∈ range t.succ, qm_gauss_coefficient t i (P - x) * ((-2 * q) ^ i * rexp (-q * (P - x) ^ 2)) * line a C 0 x = ∑ y ∈ range (t + 1), ∑ x_1 ∈ range (i + 1), (cc1 t y * sgn (2 * y - t) ((-2 * q) ^ y) * if x_1 ≤ 2 * y - t then qm_product q P (2 * y - t) a C 0 x_1 else 0) * D x_1 (q + a) ((q * P + a * C) / (q + a) - x)
  refine sum_congr rfl fun n hn => ?_
  --> n : ℕ;  hn : n ∈ range (t + 1)
  --> ⊢ qm_gauss_coefficient t n (P - x) * ((-2 * q) ^ n * rexp (-q * (P - x) ^ 2)) * line a C 0 x = ∑ x_1 ∈ range (i + 1), (cc1 t n * sgn (2 * n - t) ((-2 * q) ^ n) * if x_1 ≤ 2 * n - t then qm_product q P (2 * n - t) a C 0 x_1 else 0) * …
  have e : (range (i + 1)).filter (· ≤ 2 * n - t) = range (2 * n - t + 0 + 1) := by ext w; simp only [mem_filter, mem_range] at *; /-> w : ℕ;  hn : n < t + 1  ⊢ w < i + 1 ∧ w ≤ 2 * n - t ↔ w < 2 * n - t + 0 + 1 -/ omega
  simp only [mul_assoc _ (ite _ _ _), ← mul_sum, ite_mul, zero_mul, ← sum_filter]
  --> ⊢ … = … * ∑ a_1 ∈ range (i + 1) with a_1 ≤ 2 * n - t, qm_product q P (2 * n - t) a C 0 a_1 * D a_1 (q + a) ((q * P + a * C) / (q + a) - x)
  rw [e, ← line_mul (A := P) (B := C) (i := 2 * n - t) (j := 0) h x, cc_eq, sgn_eq, ← neg_sub x P, neg_pow (x - P), neg_sq]; simp only [line]; /-> ⊢ cc1 t n * ((-1) ^ (2 * n - t) * (x - P) ^ (2 * n - t)) * ((-2 * q) ^ n * rexp (-q * (x - P) ^ 2)) * ((x - C) ^ 0 * rexp (-a * (x - C) ^ 2)) = cc1 t n * ((-1) ^ (2 * n - t) * (-2 * q) ^ n) * ((x - P) ^ (2 * n - t) * rexp (-q * (x - P) ^ 2) * ((x - C) ^ 0 * rexp (-a * (x - C) ^ 2))) -/ ring
def zo (e : ℕ) : Orb →ₗ[ℝ] Orb := if e < 48 then app (ecg e) else .id
theorem zo_ap (e s i x) : zo e (gt s i) x = ∏ k : Fin 3, ∑ t ∈ range (i k + 1), zE e s k (i k) t * D t (zp e s) (zP e s k - x k) := by
  by_cases h : e < 48 <;> simp only [zo, zE, zp, zP, h, if_true, if_false, nXt]
  --> h : e < 48
  --> ⊢ Sp.f ((app (ecg e)) (gt s i)) x = ∏ x_1, ∑ x_2 ∈ range (i ↑x_1 + 1), (∑ t ∈ range (i ↑x_1 + 1), pE_c s (es e) (↑x_1) (i ↑x_1) 0 t * √(π / (pp s (es e) + eb e)) * zE1 t x_2 (zq e s) (pP s (es e) ↑x_1) (sex (es e)) (nX (sat (es e)) ↑x_1)) * D x_2 (zq e s + sex (es e)) ((zq e s * pP s (es e) ↑x_1 + sex (es e) * nX (sat (es e)) ↑x_1) / (zq e s + sex (es e)) - x.ofLp x_1)
  · have a : app (ecg e) (gt s i) x = (∫ y, mul (gt s i) (env (es e)) y * gau (eb e) (y - x)) * env (es e) x := by
      rw [app_ap, ← integral_mul_const]; congr 1; funext y; simp only [ecg_ap, mul_ap]; /-> y : Space  ⊢ Sp.f (gt s i) y * (gau (eb e) (y - x) * (Sp.f (env (es e)) y * Sp.f (env (es e)) x)) = Sp.f (gt s i) y * Sp.f (env (es e)) y * gau (eb e) (y - x) * Sp.f (env (es e)) x -/ ring
    rw [a, smear (eb_pos e), env, gt_ap, ← prod_mul_distrib]
    --> ⊢ ∏ x_1, (∑ t ∈ range (i ↑x_1 + 1), … * D t (pp s (es e) * eb e / (pp s (es e) + eb e)) (pP s (es e) ↑x_1 - x.ofLp x_1)) * line (sex (es e)) (nX (sat (es e)) ↑x_1) 0 (x.ofLp x_1) = ∏ x_1, ∑ x_2 ∈ range (i ↑x_1 + 1), (∑ t ∈ range (i ↑x_1 + 1), pE_c s (es e) (↑x_1) (i ↑x_1) 0 t * √(π / (pp s (es e) + eb e)) * …) * …
    refine prod_congr rfl fun k _ => ?_
    --> k : Fin 3;  x✝ : k ∈ univ  ⊢ (long)
    simp only [sum_mul]; rw [sum_comm]
    refine sum_congr rfl fun t ht => ?_
    --> t : ℕ;  ht : t ∈ range (i ↑k + 1)  ⊢ (long)
    rw [mul_assoc, ← zq, zE1_eq (add_pos (zq_pos e s) (sex_pos _)).ne' (mem_range_succ_iff.1 ht), mul_sum]; simp only [mul_assoc]
  --> h : ¬e < 48
  --> ⊢ Sp.f (LinearMap.id (gt s i)) x = ∏ x_1, ∑ x_2 ∈ range (i ↑x_1 + 1), qm_product (sex s) (nX (sat s) ↑x_1) (i ↑x_1) 0 (nX (sat s) ↑x_1) 0 x_2 * D x_2 (sex s) (nX (sat s) ↑x_1 - x.ofLp x_1)
  · rw [LinearMap.id_apply, gt_ap]; refine prod_congr rfl fun k _ => ?_
    --> k : Fin 3;  x✝ : k ∈ univ
    --> ⊢ line (sex s) (nX (sat s) ↑k) (i ↑k) (x.ofLp k) = ∑ x_1 ∈ range (i ↑k + 1), qm_product (sex s) (nX (sat s) ↑k) (i ↑k) 0 (nX (sat s) ↑k) 0 x_1 * D x_1 (sex s) (nX (sat s) ↑k - x.ofLp k)
    have := line_mul (a := sex s) (b := 0) (A := nX (sat s) k) (B := nX (sat s) k) (i := i k) (j := 0) (by simpa using (sex_pos s).ne') (x k)
    --> this : line (sex s) (nX (sat s) ↑k) (i ↑k) (x.ofLp k) * line 0 (nX (sat s) ↑k) 0 (x.ofLp k) = ∑ t ∈ range (i ↑k + 0 + 1), qm_product (sex s) (nX (sat s) ↑k) (i ↑k) 0 (nX (sat s) ↑k) 0 t * D t (sex s + 0) ((sex s * nX (sat s) ↑k + 0 * nX (sat s) ↑k) / (sex s + 0) - x.ofLp k)
    simpa [line, (sex_pos s).ne'] using this
def zin (F : ℕ → ℕ → ℕ → ℕ → ℕ → ℝ) (e s : ℕ) (i : ℕ → ℕ) : ℝ :=
  ∑ t ∈ range (i 0 + 1), if zz e s 0 (i 0) t = 1 then 0 else zE_c e s 0 (i 0) t *
  ∑ u ∈ range (i 1 + 1), if zz e s 1 (i 1) u = 1 then 0 else zE_c e s 1 (i 1) u *
  ∑ v ∈ range (i 2 + 1), if zz e s 2 (i 2) v = 1 then 0 else zE_c e s 2 (i 2) v * F e s t u v
theorem zlam (L : Orb →ₗ[ℝ] ℝ) (F : ℕ → ℕ → ℕ → ℕ → ℕ → ℝ) (h : ∀ a b t u v, F a b t u v = L (hg (zp a b) (zP a b) t u v)) (m n) :
    ∑ x ∈ range (ecn m), eco m x * ∑ y ∈ range (tn n), tco n y * zin F (16 * m + x) (tsh n y) (tpw n y) = L (zden m n) := by
  have z (e s k i t y) : (if zz e s k i t = 1 then 0 else zE_c e s k i t * y) = zE e s k i t * y := by
    rw [← zE_ce]; refine ite_eq_right_iff.2 fun c => ?_
    --> c : zz e s k i t = 1  ⊢ 0 = zE_c e s k i t * y
    unfold zz at c; split_ifs at c with d
    --> d : (i + t) % 2 = 1 ∧ (k = 0 ∨ 48 ≤ e ∨ k = 1 ∧ offa (sat s) = 0) ∧ zE_c e s k i t = 0;  c : 1 = 1
    rw [d.2.2, zero_mul]
  have e (e s i) : zin F e s i = L (zo e (gt s i)) := by
    simp only [zin, z, h]
    --> ⊢ ∑ x ∈ range (i 0 + 1), zE e s 0 (i 0) x * ∑ x_1 ∈ range (i 1 + 1), zE e s 1 (i 1) x_1 * ∑ x_2 ∈ range (i 2 + 1), zE e s 2 (i 2) x_2 * L (hg (zp e s) (zP e s) x x_1 x_2) = L ((zo e) (gt s i))
    exact lin3 (zp_pos e s) _ (fun k => i k + 1) (fun k => zE e s k (i k)) _ (zo_ap e s i) L
  have o : zop m = ∑ x ∈ range (ecn m), eco m x • zo (16 * m + x) := by
    unfold zop; split_ifs with c
    --> c : m < 3  ⊢ app (chi m) = ∑ x ∈ range (ecn m), eco m x • zo (16 * m + x)
    · rw [chi, map_sum]; refine sum_congr rfl fun x hx => ?_
      --> x : ℕ;  hx : x ∈ range (ecn m)  ⊢ app (eco m x • ecg (16 * m + x)) = eco m x • zo (16 * m + x)
      rw [mem_range, ecn, if_pos c] at hx
      --> hx : x < min (ecN m) 16
      rw [map_smul, zo, if_pos (by omega)]
    --> c : ¬m < 3  ⊢ LinearMap.id = ∑ x ∈ range (ecn m), eco m x • zo (16 * m + x)
    · rw [ecn, if_neg c, sum_range_one, eco, if_neg c, one_smul, zo, if_neg (by omega)]
  rw [zden, o, LinearMap.sum_apply, map_sum]; refine sum_congr rfl fun x _ => ?_
  --> x : ℕ;  x✝ : x ∈ range (ecn m)  ⊢ … = L ((eco m x • zo (16 * m + x)) (ao n))
  rw [LinearMap.smul_apply, map_smul]; /-> ⊢ … = eco m x • L ((zo (16 * m + x)) (ao n)) -/ simp only [e, ao, map_sum, map_smul, smul_eq_mul]
end BB
end
end

-- Module Onr
def Onr.Facts : Prop :=
  (∀ «A» : ℕ, «A» < (6 : ℕ) → (∀ «i» : ℕ, «i» < ((Numerics.«rN» «A») + (1 : ℕ)) → ((0 : ℝ) < (Numerics.«rV» «A» «i» ((Nat.cast (Numerics.«kz» «A») : ℝ)) (0 : ℝ) (0 : ℝ) «A» (12 : ℕ) (0 : ℝ) ((6 : ℕ) + «A»))))) ∧
  (∀ «i» : ℕ, «i» < ((Numerics.«rN» (6 : ℕ)) + (1 : ℕ)) → ((0 : … (the rest restates the numerics in Lean)
section
noncomputable section
namespace BB
open QM Finset Numerics
open scoped RealInnerProductSpace Real
open MeasureTheory
def Hy (f g : ℝ) : Prop := ∀ u v : ℝ, 2 * (u * v) ≤ f * (u * u) + g * (v * v)
theorem Hy.of {f g} (h : 0 < rH f g) : Hy f g := fun u v => by
  --> ⊢ 2 * (u * v) ≤ f * (u * u) + g * (v * v)
  obtain ⟨a, b⟩ := lt_min_iff.1 h
  --> a : 0 < f;  b : 0 < f * g - 1
  refine le_of_mul_le_mul_left ?_ a
  --> ⊢ f * (2 * (u * v)) ≤ f * (f * (u * u) + g * (v * v))
  nlinarith [sq_nonneg (f * u - v), mul_nonneg b.le (mul_self_nonneg v)]
theorem Hy.mono {f g F G} (h : Hy f g) (a : f ≤ F) (b : g ≤ G) : Hy F G := fun u v => by
  --> ⊢ 2 * (u * v) ≤ F * (u * u) + G * (v * v)
  linarith [h u v, mul_le_mul_of_nonneg_right a (mul_self_nonneg u), mul_le_mul_of_nonneg_right b (mul_self_nonneg v)]
theorem Hy.mix {f g F G t} (h : Hy f g) (k : Hy F G) (a : 0 ≤ t) (b : t ≤ 1) : Hy ((1 - t) * f + t * F) ((1 - t) * g + t * G) := fun u v => by
  --> ⊢ 2 * (u * v) ≤ ((1 - t) * f + t * F) * (u * u) + ((1 - t) * g + t * G) * (v * v)
  linarith [mul_le_mul_of_nonneg_left (h u v) (sub_nonneg.2 b), mul_le_mul_of_nonneg_left (k u v) a]
theorem exp3 {u : ℝ} (h : 0 ≤ u) : |Real.exp (-u) - (1 - u + u ^ 2 / 2)| ≤ u ^ 3 / 2 := …  -- left out, as it's proved elsewhere
theorem rT_le (c : ℝ) {u t : ℝ} (h : 0 ≤ u) (a : 0 ≤ t) (b : t ≤ 1) :
    (1 - t) * c + t * (1 - t) * rT c u 0 + t ^ 2 * rT c u 1 ≤ c * Real.exp (-(t * u)) := by
  have k := mul_le_mul_of_nonneg_left (exp3 (mul_nonneg a h)) (abs_nonneg c)
  --> k : |c| * |rexp (-(t * u)) - (1 - t * u + (t * u) ^ 2 / 2)| ≤ |c| * ((t * u) ^ 3 / 2)
  rw [← abs_mul] at k; have k := (abs_le.1 k).1
  --> k✝ : |c * (rexp (-(t * u)) - (1 - t * u + (t * u) ^ 2 / 2))| ≤ |c| * ((t * u) ^ 3 / 2)
  --> k : -(|c| * ((t * u) ^ 3 / 2)) ≤ c * (rexp (-(t * u)) - (1 - t * u + (t * u) ^ 2 / 2))
  have : 0 ≤ |c| * u ^ 3 * t ^ 2 * (1 - t) := mul_nonneg (by positivity) (sub_nonneg.2 b)
  unfold rT; /-> ⊢ (1 - t) * c + t * (1 - t) * (c * (1 - u) + 0 * u ^ 2 * (c - |c| * u) / 2) + t ^ 2 * (c * (1 - u) + 1 * u ^ 2 * (c - |c| * u) / 2) ≤ c * rexp (-(t * u)) -/ linarith
theorem rB_le (K g x) {h t : ℝ} (p : 0 ≤ h) (a : 0 ≤ t) (b : t ≤ 1) :
    (1 - t) * (g * rF K x) + t * rB K g x h ≤ g * rF K (x + t * h) := by
  have : (1 - t) * (g * rF K x) + t * (1 - t) * rS K g x h 0 + t ^ 2 * rS K g x h 1 ≤ g * rF K (x + t * h) := by
    simp only [rF, rS, mul_sum, ← sum_add_distrib]; refine sum_le_sum fun i _ => ?_
    --> i : ℕ;  x✝ : i ∈ range (kn K)
    --> ⊢ (1 - t) * (g * (kc K i * rexp (-|ke K i| * x))) + t * (1 - t) * (rexp (-|ke K i| * x) * rT (g * kc K i) (|ke K i| * h) 0) + t ^ 2 * (rexp (-|ke K i| * x) * rT (g * kc K i) (|ke K i| * h) 1) ≤ g * (kc K i * rexp (-|ke K i| * (x + t * h)))
    have := mul_le_mul_of_nonneg_left (rT_le (g * kc K i) (mul_nonneg (abs_nonneg (ke K i)) p) a b) (Real.exp_pos (-|ke K i| * x)).le
    --> this : rexp (-|ke K i| * x) * ((1 - t) * (g * kc K i) + t * (1 - t) * rT (g * kc K i) (|ke K i| * h) 0 + t ^ 2 * rT (g * kc K i) (|ke K i| * h) 1) ≤ rexp (-|ke K i| * x) * (g * kc K i * rexp (-(t * (|ke K i| * h))))
    rw [show -|ke K i| * (x + t * h) = -|ke K i| * x + -(t * (|ke K i| * h)) by ring, Real.exp_add]; /-> ⊢ … ≤ g * (kc K i * (rexp (-|ke K i| * x) * rexp (-(t * (|ke K i| * h))))) -/ linarith
  have u : rB K g x h ≤ _ := min_le_left _ _
  --> u : rB K g x h ≤ rS K g x h 0
  have v : rB K g x h ≤ _ := min_le_right _ _
  --> v : rB K g x h ≤ rS K g x h 1
  linarith [mul_le_mul_of_nonneg_left u (mul_nonneg a (sub_nonneg.2 b)), mul_le_mul_of_nonneg_left v (sq_nonneg t)]
theorem rI_le (K g) {a s : ℝ} (h : a ≤ s) : rI K g a ≤ g * rF K s := by
  simp only [rF, rI, mul_sum]; refine sum_le_sum fun i _ => ?_
  --> i : ℕ;  x✝ : i ∈ range (kn K)
  --> ⊢ (if ke K i = 0 then g * kc K i else min (g * kc K i) 0 * rexp (-|ke K i| * a)) ≤ g * (kc K i * rexp (-|ke K i| * s))
  split_ifs with e
  --> e : ke K i = 0  ⊢ g * kc K i ≤ g * (kc K i * rexp (-|ke K i| * s))
  · simp [e]
  --> e : ¬ke K i = 0  ⊢ min (g * kc K i) 0 * rexp (-|ke K i| * a) ≤ g * (kc K i * rexp (-|ke K i| * s))
  rw [← mul_assoc]
  --> ⊢ min (g * kc K i) 0 * rexp (-|ke K i| * a) ≤ g * kc K i * rexp (-|ke K i| * s)
  refine le_trans ?_ (mul_le_mul_of_nonneg_right (min_le_left _ 0) (Real.exp_pos _).le)
  --> ⊢ min (g * kc K i) 0 * rexp (-|ke K i| * a) ≤ min (g * kc K i) 0 * rexp (-|ke K i| * s)
  exact mul_le_mul_of_nonpos_left (Real.exp_le_exp.2 (mul_le_mul_of_nonpos_left h (by simp))) (min_le_right _ _)
theorem rP_le {z y a h t r : ℝ} (hy : 0 ≤ y) (hr : 0 < r) (p : 0 ≤ h) (t0 : 0 ≤ t) (t1 : t ≤ 1) (e : a + t * h = r ^ 2)
    (c : 0 < if 0 < a then 1 else z * √(a + h) + y) : (1 - t) * rP z y a h 0 + t * rP z y a h 1 ≤ z / r + y / r ^ 2 := by
  have l : r ^ 2 ≤ a + h := by nlinarith
  unfold rP; split_ifs at c ⊢ with k
  --> k : 0 < a;  c : 0 < 1
  --> ⊢ (1 - t) * (y / (a + h) + (z / √a - 0 * max z 0 * h / (2 * a * √a))) + t * (y / (a + h) + (z / √a - 1 * max z 0 * h / (2 * a * √a))) ≤ z / r + y / r ^ 2
  · have u := div_le_div_of_nonneg_left hy (pow_pos hr 2) l
    --> u : y / (a + h) ≤ y / r ^ 2
    suffices z / √a - max z 0 * (t * h) / (2 * a * √a) ≤ z / r by linear_combination this + u
    obtain ⟨q, hq, rfl⟩ : ∃ q, 0 < q ∧ q ^ 2 = a := ⟨√a, Real.sqrt_pos.2 k, Real.sq_sqrt k.le⟩
    --> ⊢ z / √(q ^ 2) - max z 0 * (t * h) / (2 * q ^ 2 * √(q ^ 2)) ≤ z / r
    have w : q ≤ r := le_of_sq_le_sq (by nlinarith) hr.le
    rw [Real.sqrt_sq hq.le, show t * h = r ^ 2 - q ^ 2 by linarith]
    --> ⊢ z / q - max z 0 * (r ^ 2 - q ^ 2) / (2 * q ^ 2 * q) ≤ z / r
    rcases le_total z 0 with s | s
    --> s : z ≤ 0
    · rw [max_eq_right s]; have := div_le_div_of_nonneg_left (neg_nonneg.2 s) hq w; /-> this : -z / r ≤ -z / q  ⊢ z / q - 0 * (r ^ 2 - q ^ 2) / (2 * q ^ 2 * q) ≤ z / r -/ linear_combination this
    --> s : 0 ≤ z
    · rw [max_eq_left s, ← sub_nonneg, show z / r - (z / q - z * (r ^ 2 - q ^ 2) / (2 * q ^ 2 * q)) = z * (r - q) ^ 2 * (r + 2 * q) / (2 * q ^ 3 * r) by field_simp; /-> ⊢ z * (q ^ 3 * 2 - r * (q ^ 2 * 2 - (r ^ 2 - q ^ 2))) = z * (r - q) ^ 2 * (r + q * 2) -/ ring]
      --> ⊢ 0 ≤ z * (r - q) ^ 2 * (r + 2 * q) / (2 * q ^ 3 * r)
      positivity
  --> k : ¬0 < a;  c : 0 < z * √(a + h) + y
  --> ⊢ (1 - t) * (y / (a + h) + z / √(a + h)) + t * (y / (a + h) + z / √(a + h)) ≤ z / r + y / r ^ 2
  · suffices y / (a + h) + z / √(a + h) ≤ z / r + y / r ^ 2 by linarith
    have k := (pow_pos hr 2).trans_le l
    --> k : 0 < a + h
    generalize a + h = b at *
    --> b : ℝ;  l : r ^ 2 ≤ b;  c : 0 < z * √b + y;  k : 0 < b  ⊢ y / b + z / √b ≤ z / r + y / r ^ 2
    obtain ⟨q, hq, rfl⟩ : ∃ q, 0 < q ∧ q ^ 2 = b := ⟨√b, Real.sqrt_pos.2 k, Real.sq_sqrt k.le⟩
    --> ⊢ y / q ^ 2 + z / √(q ^ 2) ≤ z / r + y / r ^ 2
    have w : 0 ≤ q - r := sub_nonneg.2 (le_of_sq_le_sq l hq.le)
    rw [Real.sqrt_sq hq.le] at c ⊢
    --> c : 0 < z * q + y  ⊢ y / q ^ 2 + z / q ≤ z / r + y / r ^ 2
    rw [← sub_nonneg, show z / r + y / r ^ 2 - (y / q ^ 2 + z / q) = (q - r) * (r * (z * q + y) + y * q) / (r * q) ^ 2 by field_simp; /-> ⊢ (z * r + y) * q ^ 2 - r ^ 2 * (y + z * q) = (q - r) * (r * (z * q + y) + y * q) -/ ring]
    --> ⊢ 0 ≤ (q - r) * (r * (z * q + y) + y * q) / (r * q) ^ 2
    positivity
theorem cover (G : ℕ → ℝ) {s} (h : G 0 ≤ s) (n : ℕ) : ∃ i < n + 1, G i ≤ s ∧ (i < n → s < G (i + 1)) := by
  induction n with
  | zero => exact ⟨0, by simp [h]⟩
  | succ n ih =>
    obtain ⟨i, a, b, c⟩ := ih
    by_cases k : G (n + 1) ≤ s
    · exact ⟨n + 1, by simp [k]⟩
    refine ⟨i, by omega, b, fun _ => ?_⟩
    rcases (Nat.lt_succ_iff.1 a).eq_or_lt with rfl | l
    exacts [not_le.1 k, c l]
theorem rV_ok {j z y c K L d M} (H : ∀ i < rN j + 1, 0 < rV j i z y c K L d M) (hy : 0 ≤ y) {r : ℝ} (hr : 0 < r) :
    Hy (z / r + y / r ^ 2 + c + rF K (r ^ 2) - rF L (r ^ 2)) (d + rF M (r ^ 2)) := by
  obtain ⟨i, hi, lo, up⟩ := cover (rG j) (s := r ^ 2) (by simp [rG, sq_nonneg]) (rN j)
  --> i : ℕ;  hi : i < rN j + 1;  lo : rG j i ≤ r ^ 2;  up : i < rN j → r ^ 2 < rG j (i + 1)
  have H := H i hi; simp only [rV] at H; generalize rG j i = a at *
  --> a : ℝ;  lo : a ≤ r ^ 2
  --> H : 0 < if i < rN j then rW a (rG j (i + 1) - a) z y c K L d M else min a (rH (min z 0 / √a + c + rI K 1 a + rI L (-1) a) (d + rI M 1 a))
  split_ifs at H with k
  --> k : i < rN j;  H : 0 < rW a (rG j (i + 1) - a) z y c K L d M
  · have up := up k; have p : 0 < rG j (i + 1) - a := by linarith
    --> up : r ^ 2 < rG j (i + 1)
    obtain ⟨t, t0, t1, e⟩ : ∃ t, 0 ≤ t ∧ t ≤ 1 ∧ a + t * (rG j (i + 1) - a) = r ^ 2 :=
      ⟨(r ^ 2 - a) / _, div_nonneg (by linarith) p.le, (div_le_one p).2 (by linarith), by field_simp; /-> ⊢ a + (r ^ 2 - a) = r ^ 2 -/ ring⟩
    simp only [rW, lt_min_iff] at H
    --> H : (0 < if 0 < a then 1 else z * √(a + (rG j (i + 1) - a)) + y) ∧ 0 < rH (rP z y a (rG j (i + 1) - a) 0 + c + rF K a - rF L a) (d + rF M a) ∧ 0 < rH (rP z y a (rG j (i + 1) - a) 1 + c + rB K 1 a (rG j (i + 1) - a) + rB L (-1) a (rG j (i + 1) - a)) (d + rB M 1 a (rG j (i + 1) - a))
    have P := rP_le hy hr p.le t0 t1 e H.1
    --> P : (1 - t) * rP z y a (rG j (i + 1) - a) 0 + t * rP z y a (rG j (i + 1) - a) 1 ≤ z / r + y / r ^ 2
    have B := fun K g => rB_le K g a p.le t0 t1; rw [e] at B
    --> B : ∀ (K : ℕ) (g : ℝ), (1 - t) * (g * rF K a) + t * rB K g a (rG j (i + 1) - a) ≤ g * rF K (r ^ 2)
    refine ((Hy.of H.2.1).mix (Hy.of H.2.2) t0 t1).mono ?_ ?_
    --> ⊢ (1 - t) * (rP z y a (rG j (i + 1) - a) 0 + c + rF K a - rF L a) + t * (rP z y a (rG j (i + 1) - a) 1 + c + rB K 1 a (rG j (i + 1) - a) + rB L (-1) a (rG j (i + 1) - a)) ≤ … - rF L (r ^ 2)
    · linarith [B K 1, B L (-1)]
    --> ⊢ (1 - t) * (d + rF M a) + t * (d + rB M 1 a (rG j (i + 1) - a)) ≤ d + rF M (r ^ 2)
    · linarith [B M 1]
  --> k : ¬i < rN j;  H : 0 < min a (rH (min z 0 / √a + c + rI K 1 a + rI L (-1) a) (d + rI M 1 a))
  · rw [lt_min_iff] at H; refine (Hy.of H.2).mono ?_ (by linarith [rI_le M 1 lo])
    --> H : 0 < a ∧ 0 < rH (min z 0 / √a + c + rI K 1 a + rI L (-1) a) (d + rI M 1 a)
    --> ⊢ min z 0 / √a + c + rI K 1 a + rI L (-1) a ≤ z / r + y / r ^ 2 + c + rF K (r ^ 2) - rF L (r ^ 2)
    have u := div_le_div_of_nonneg_left (neg_nonneg.2 (min_le_right z 0)) (Real.sqrt_pos.2 H.1) (Real.sqrt_le_iff.2 ⟨hr.le, lo⟩)
    --> u : -min z 0 / r ≤ -min z 0 / √a
    rw [neg_div, neg_div] at u
    --> u : -(min z 0 / r) ≤ -(min z 0 / √a)
    linarith [rI_le K 1 lo, rI_le L (-1) lo, div_nonneg hy (sq_nonneg r), div_le_div_of_nonneg_right (min_le_left z 0) hr.le]
theorem ker_rF (K x) : ker K x = kz K / ‖x‖ + rF K (‖x‖ ^ 2) := rfl
def kat (K A : ℕ) (x : Space) : ℝ := ker K (x - nuc A)
theorem weight_kat (K A) : Weight (kat K A) := weight_at (weight_ker K) _
def Wk (x : Space) : ℝ := cou x - ker 14 x + rdl
theorem weight_Wk : Weight Wk := (weight_cou.sub (weight_ker 14)).add (Weight.const _)
theorem ae_pos (C : Space) : ∀ᵐ x : Space, 0 < ‖x - C‖ := by
  filter_upwards [Measure.ae_ne volume C] with x h; exact norm_pos_iff.2 (sub_ne_zero.2 h)
section
variable (h : Onr.Facts)
include h
theorem rF12 (s) : rF 12 s = 0 := by simp [rF, h.2.2.2.1.1]
theorem pfU {A} (a : A < 6) (f g : Orb) : 2 * ⟪f, g⟫ ≤ pf (kat A A) f f + pf (kat (6 + A) A) g g := by
  have i := pf_int (weight_kat A A) f f; have j := pf_int (weight_kat (6 + A) A) g g
  --> i : Integrable (fun x => kat A A x * (Sp.f f x * Sp.f f x)) volume
  --> j : Integrable (fun x => kat (6 + A) A x * (Sp.f g x * Sp.f g x)) volume
  rw [← pf_const, pf_apply (weight_kat _ _), pf_apply (weight_kat _ _), pf_apply (Weight.const _), ← integral_add i j]
  --> ⊢ ∫ (x : Space), 2 * (Sp.f f x * Sp.f g x) ≤ ∫ (a : Space), kat A A a * (Sp.f f a * Sp.f f a) + kat (6 + A) A a * (Sp.f g a * Sp.f g a)
  refine integral_mono_ae (pf_int (Weight.const _) f g) (i.add j) ?_
  --> ⊢ (fun x => 2 * (Sp.f f x * Sp.f g x)) ≤ᵐ[volume] fun a => …
  filter_upwards [ae_pos (nuc A)] with x p
  --> x : Space;  p : 0 < ‖x - nuc A‖
  --> ⊢ 2 * (Sp.f f x * Sp.f g x) ≤ kat A A x * (Sp.f f x * Sp.f f x) + kat (6 + A) A x * (Sp.f g x * Sp.f g x)
  simpa [kat, ker_rF, rF12 h, (h.2.2.2.2.1 A a).1] using rV_ok (h.1 A a) le_rfl p (f x) (g x)
theorem pfW (f g : Orb2) : 2 * ⟪f, g⟫ ≤ pf2 Wk f f + pf2 (ker 13) g g := by
  have i := pf2_int weight_Wk f f; have j := pf2_int (weight_ker 13) g g
  --> i : Integrable (fun p => Wk (p.1 - p.2) * (Sp.f f p * Sp.f f p)) volume
  --> j : Integrable (fun p => ker 13 (p.1 - p.2) * (Sp.f g p * Sp.f g p)) volume
  rw [show ⟪f, g⟫ = ∫ p, f.f p * g.f p from inner_tr f g, ← integral_const_mul, pf2_ap weight_Wk, pf2_ap (weight_ker _), ← integral_add i j]
  --> ⊢ ∫ (a : Space × Space), 2 * (Sp.f f a * Sp.f g a) ≤ ∫ (a : SS), Wk (a.1 - a.2) * (Sp.f f a * Sp.f f a) + ker 13 (a.1 - a.2) * (Sp.f g a * Sp.f g a)
  refine integral_mono_ae (pf2_int (Weight.const 2) f g) (i.add j) ?_
  --> ⊢ (fun a => 2 * (Sp.f f a * Sp.f g a)) ≤ᵐ[volume] fun a => …
  have : ∀ᵐ p : SS, 0 < ‖p.2 - p.1‖ := (Measure.ae_prod_iff_ae_ae (measurableSet_lt measurable_const (measurable_snd.sub measurable_fst).norm)).2 (.of_forall ae_pos)
  filter_upwards [this] with x p
  --> x : Space × Space;  p : 0 < ‖x.2 - x.1‖
  --> ⊢ 2 * (Sp.f f x * Sp.f g x) ≤ Wk (x.1 - x.2) * (Sp.f f x * Sp.f f x) + ker 13 (x.1 - x.2) * (Sp.f g x * Sp.f g x)
  rw [norm_sub_rev] at p
  --> p : 0 < ‖x.1 - x.2‖
  refine (rV_ok h.2.1 le_rfl p).mono (le_of_eq ?_) (le_of_eq ?_) (f x) (g x) <;>
    simp only [Wk, cou, ker_rF, rF12 h, h.2.2.2.1.2.1, h.2.2.2.1.2.2.1] <;> push_cast <;> ring
theorem leP {A} (a : A < 6) {x : Space} (p : 0 < ‖x‖) : ker A x ≤ rF (15 + A) (‖x‖ ^ 2) + (sK A + sH A * cou2 x) := by
  have := rV_ok (h.2.2.1 A a).2 (h.2.2.1 A a).1 p 1 1
  --> this : 2 * (1 * 1) ≤ (-↑(kz A) / ‖x‖ + sH A / ‖x‖ ^ 2 + (1 + sK A) + rF (15 + A) (‖x‖ ^ 2) - rF A (‖x‖ ^ 2)) * (1 * 1) + (1 + rF 12 (‖x‖ ^ 2)) * (1 * 1)
  rw [rF12 h] at this; rw [ker_rF, cou2]; /-> this : 2 * (1 * 1) ≤ … + (1 + 0) * (1 * 1)  ⊢ ↑(kz A) / ‖x‖ + rF A (‖x‖ ^ 2) ≤ rF (15 + A) (‖x‖ ^ 2) + (sK A + sH A * (‖x‖ ^ 2)⁻¹) -/ linear_combination this
def Ut (x : Space) : ℝ := ∑ A ∈ range 6, kat A A x
omit h in theorem weight_Ut : Weight Ut := Weight.sum _ fun A _ => weight_kat A A
theorem En_low (ψ : Fk 19) : e1 kin ψ - e1 (pf Ut) ψ + 2⁻¹ * e2 Wk ψ + rE0 * ⟪ψ, ψ⟫ ≤ En ψ := by
  have w : ∀ x, ker 14 x = rF 14 (‖x‖ ^ 2) := fun x => by simp [ker_rF, h.2.2.2.1.2.2.1]
  refine le_trans (le_of_eq ?_) (En_ge (weight_ker 14) weight_Ut ?_ rq (∑ A ∈ range 6, kc A (kn 14)) rdl (fun x => ?_) ψ)
  --> ⊢ … = e1 kin ψ - e1 (pf Ut) ψ + 2⁻¹ * e2 (fun x => cou x - ker 14 x + rdl) ψ + (enuc + 19 * ∑ A ∈ range 6, kc A (kn 14) - 171 * rdl - 19 * ker 14 0 / 2 - (∑ a ∈ range 6, ∑ b ∈ range 6, rq a * ker 14 (nuc a - nuc b) * rq b) / 2) * ⟪ψ, ψ⟫
  · refine congrArg₂ _ rfl (congrArg₂ _ ?_ rfl)
    --> ⊢ rE0 = enuc + 19 * ∑ A ∈ range 6, kc A (kn 14) - 171 * rdl - 19 * ker 14 0 / 2 - (∑ a ∈ range 6, ∑ b ∈ range 6, rq a * ker 14 (nuc a - nuc b) * rq b) / 2
    simp only [w, ← nD_eq, norm_zero, zero_pow two_ne_zero]; /-> ⊢ rE0 = … - 19 * rF 14 0 / 2 - (∑ x ∈ range 6, ∑ x_1 ∈ range 6, rq x * rF 14 (nD x x_1) * rq x_1) / 2 -/ rfl
  --> ⊢ PosKernel fun x y => ker 14 (x - y)
  · simp only [w, rF]
    --> ⊢ PosKernel fun x y => ∑ i ∈ range (kn 14), kc 14 i * rexp (-|ke 14 i| * ‖x - y‖ ^ 2)
    exact PosKernel.sum fun g k => (posKernel_gaussian (abs_nonneg _)).const_mul (h.2.2.2.1.2.2.2 g (mem_range.1 k))
  --> x : Space  ⊢ Ut x = Vn x - ∑ a ∈ range 6, rq a * ker 14 (x - nuc a) + ∑ A ∈ range 6, kc A (kn 14)
  · rw [Ut, Vn, ← sum_sub_distrib, ← sum_add_distrib]; refine sum_congr rfl fun A a => ?_
    --> A : ℕ;  a : A ∈ range 6
    --> ⊢ kat A A x = nZ A * cou (x - nuc A) - rq A * ker 14 (x - nuc A) + kc A (kn 14)
    obtain ⟨-, z, n, e, c⟩ := h.2.2.2.2.1 A (mem_range.1 a)
    --> z : ↑(kz A) = nZ A;  n : kn A = kn 14 + 1;  e : ke A (kn 14) = 0
    --> c : ∀ g < kn 14, kc A g = -rq A * kc 14 g ∧ ke A g = ke 14 g
    rw [kat, ker_rF, w, rF, rF, n, sum_range_succ, z, e, sum_congr rfl fun g k => by rw [(c g (mem_range.1 k)).1, (c g (mem_range.1 k)).2, mul_assoc], ← mul_sum]
    --> ⊢ nZ A / ‖x - nuc A‖ + (-rq A * ∑ i ∈ range (kn 14), kc 14 i * rexp (-|ke 14 i| * ‖x - nuc A‖ ^ 2) + kc A (kn 14) * rexp (-|0| * ‖x - nuc A‖ ^ 2)) = nZ A * cou (x - nuc A) - rq A * ∑ i ∈ range (kn 14), kc 14 i * rexp (-|ke 14 i| * ‖x - nuc A‖ ^ 2) + kc A (kn 14)
    simp [cou]; /-> ⊢ nZ A / ‖x - nuc A‖ + (-(rq A * ∑ x_1 ∈ range (kn 14), kc 14 x_1 * rexp (-(|ke 14 x_1| * ‖x - nuc A‖ ^ 2))) + kc A (kn 14)) = nZ A * ‖x - nuc A‖⁻¹ - rq A * ∑ x_1 ∈ range (kn 14), kc 14 x_1 * rexp (-(|ke 14 x_1| * ‖x - nuc A‖ ^ 2)) + kc A (kn 14) -/ ring
end
end BB
end
end

-- Module Erl
section
noncomputable section
namespace BB
open QM Finset Numerics
open scoped RealInnerProductSpace Real
theorem lT_ce : lT_c = lT := by
  funext a b c d; /-> a b c d : ℕ  ⊢ lT_c a b c d = lT a b c d -/ exact cache4 lT
theorem lF_ce : lF_c = lF := by
  funext a b c d n; /-> a b c d n : ℕ  ⊢ lF_c a b c d n = lF a b c d n -/ exact cache5 lF
theorem lR_ce : lR_c = lR := by
  funext a b c d t u v; /-> a b c d t u v : ℕ  ⊢ lR_c a b c d t u v = lR a b c d t u v -/ exact cache7 lR
theorem lR_rs (a b c d t u v) : lR_c a b c d t u v = Rs (lF a b c d) (lX a b c d) t u v := by
  simp only [lR_ce, lR, lF_ce, gz_eq, Rs]
theorem lW_ce : lW_c = lW := by
  funext a b t u v m n; /-> a b t u v m n : ℕ  ⊢ lW_c a b t u v m n = lW a b t u v m n -/ exact cache7 lW
theorem lI_he (x_) : lI_h x_ = lI := by
  funext c d m n; /-> c d m n : ℕ  ⊢ lI_h x_ c d m n = lI c d m n -/ exact cache4 lI
theorem lI_ce : lI_c = lI := by
  funext c d m n; /-> c d m n : ℕ  ⊢ lI_c c d m n = lI c d m n -/ exact cache4 lI
theorem lR_eq (a b t u v c d x y z) : sgn (x + y + z) (lR_c a b c d (t + x) (u + y) (v + z)) = itf (ker 13) (hg (pp a b) (pP a b) t u v) (hg (pp c d) (pP c d) x y z) := by
  rw [lR_rs, int_eq _ (pp_pos a b) (pp_pos c d), sgn_eq]
  --> ⊢ (-1) ^ (x + y + z) * Rs (lF a b c d) (lX a b c d) (t + x) (u + y) (v + z) = (-1) ^ (x + y + z) * Rs (fun n => √(π / (pp a b + pp c d)) ^ 3 * kB 13 (pp a b * pp c d / (pp a b + pp c d)) (sq3 fun k => pP a b k - pP c d k) n) (fun k => pP a b k - pP c d k) (t + x) (u + y) (v + z)
  refine congrArg _ (Rs_congr (fun n => ?_) fun k => rfl)
  --> n : ℕ  ⊢ lF a b c d n = …
  rw [lF, lT_ce, lT, kF_eq]; /-> ⊢ √(π / (pp a b + pp c d)) ^ 3 * kB 13 (lA a b c d) (lQ a b c d) n = … -/ rfl
theorem lJ_eq (a b t u v c d x y z) : lJ a b t u v c d x y z = itf (ker 13) (hg (pp a b) (pP a b) t u v) (hg (pp c d) (pP c d) x y z) := by
  rw [lJ, lR_eq, lR_eq, ker_comm, ite_self]
theorem lI_eq (c d m n) : lI c d m n = itf (ker 13) (pden c d) (pden m n) := by
  refine plam (itf (ker 13) (pden c d)) (fun a b t u v => lW_c a b t u v c d) (fun a b t u v => ?_) m n
  --> a b t u v : ℕ  ⊢ lW_c a b t u v c d = ((itf (ker 13)) (pden c d)) (hg (pp a b) (pP a b) t u v)
  rw [lW_ce, ker_comm]
  --> ⊢ lW a b t u v c d = ((itf (ker 13)) (hg (pp a b) (pP a b) t u v)) (pden c d)
  exact plam _ (lJ a b t u v) (lJ_eq a b t u v) c d
theorem lS_eq (c d m n) : lS c d m n = itf (ker 13) (pden c d) (pden m n) := by
  rw [lS, lI_ce, lI_eq, lI_eq, ker_comm, ite_self]
theorem lQ1_he (x_) : lQ1_h x_ = lQ1 := by
  funext c d i n; /-> c d i n : ℕ  ⊢ lQ1_h x_ c d i n = lQ1 c d i n -/ exact cache4 lQ1
theorem lQ1_ce : lQ1_c = lQ1 := by
  funext c d i n; /-> c d i n : ℕ  ⊢ lQ1_c c d i n = lQ1 c d i n -/ exact cache4 lQ1
theorem lQ2_he (x_) : lQ2_h x_ = lQ2 := by
  funext i j c d; /-> i j c d : ℕ  ⊢ lQ2_h x_ i j c d = lQ2 i j c d -/ exact cache4 lQ2
theorem lQ2_ce : lQ2_c = lQ2 := by
  funext i j c d; /-> i j c d : ℕ  ⊢ lQ2_c i j c d = lQ2 i j c d -/ exact cache4 lQ2
theorem lQ3_he (x_) : lQ3_h x_ = lQ3 := by
  funext i j k n; /-> i j k n : ℕ  ⊢ lQ3_h x_ i j k n = lQ3 i j k n -/ exact cache4 lQ3
theorem lQ3_ce : lQ3_c = lQ3 := by
  funext i j k n; /-> i j k n : ℕ  ⊢ lQ3_c i j k n = lQ3 i j k n -/ exact cache4 lQ3
theorem lQ4_ce : lQ4_c = lQ4 := by
  funext i j k l; /-> i j k l : ℕ  ⊢ lQ4_c i j k l = lQ4 i j k l -/ exact cache4 lQ4
theorem lQ2_eq (i j c d) : lQ2 i j c d = itf (ker 13) (mul (phi i) (phi j)) (pden c d) := by
  have (n : ℕ) : lQ1 c d i n = itf (ker 13) (pden c d) (mul (phi i) (ao n)) := by
    simp only [lQ1, lQ0, lI_he, lI_eq, ker_comm _ (pden (max _ _) _), ite_self]; simp only [pden_max]; /-> ⊢ ∑ x ∈ range (oN i), oC i x * ((itf (ker 13)) (pden c d)) ((mul (ao (aL (oI i) x))) (ao n)) = … -/ exact lin_phi (itf (ker 13) (pden c d) ∘ₗ (mul (E := Space)).flip (ao n)) i
  simp only [lQ2, lQ1_he, this]; rw [ker_comm]; /-> ⊢ ∑ x ∈ range (oN j), oC j x * ((itf (ker 13)) (pden c d)) ((mul (phi i)) (ao (aL (oI j) x))) = ((itf (ker 13)) (pden c d)) ((mul (phi i)) (phi j)) -/ exact lin_phi (itf (ker 13) (pden c d) ∘ₗ mul (phi i)) j
theorem lQ4_eq (i j k l) : lQ4 i j k l = itf (ker 13) (mul (phi i) (phi j)) (mul (phi k) (phi l)) := by
  have (n : ℕ) : lQ3 i j k n = itf (ker 13) (mul (phi i) (phi j)) (mul (phi k) (ao n)) := by
    simp only [lQ3, lQ5, lQ2_he, lQ2_eq, pden_max]; /-> ⊢ ∑ x ∈ range (oN k), oC k x * … ((mul (ao (aL (oI k) x))) (ao n)) = ((itf (ker 13)) ((mul (phi i)) (phi j))) ((mul (phi k)) (ao n)) -/ exact lin_phi (itf (ker 13) (mul (phi i) (phi j)) ∘ₗ (mul (E := Space)).flip (ao n)) k
  simp only [lQ4, lQ3_he, this]; /-> ⊢ ∑ x ∈ range (oN l), oC l x * … ((mul (phi k)) (ao (aL (oI l) x))) = ((itf (ker 13)) ((mul (phi i)) (phi j))) ((mul (phi k)) (phi l)) -/ exact lin_phi (itf (ker 13) (mul (phi i) (phi j)) ∘ₗ mul (phi k)) l
theorem lV_eq (i j k l) : lV i j k l = itf (ker 13) (mul (phi i) (phi j)) (mul (phi k) (phi l)) := by
  have a (i j k l) : lV2 i j k l = itf (ker 13) (mul (phi i) (phi j)) (mul (phi k) (phi l)) := by
    rw [lV2, lQ4_ce, lQ4_eq, lQ4_eq, ker_comm, ite_self]
  have b (i j) : lV1 i j k l = itf (ker 13) (mul (phi i) (phi j)) (mul (phi k) (phi l)) := by
    rw [lV1, a, a, mul_cm (phi l), ite_self]
  rw [lV, b, b, mul_cm (phi j), ite_self]
end BB
end
end

-- Module Inp
def Inp.Facts : Prop :=
  (((Numerics.«jm») ≤ (Numerics.«nOb»)) ∧ (((3 : ℕ) ≤ (Numerics.«jP» (0 : ℕ))) ∧ (∀ «A» : ℕ, «A» < (3 : ℕ) → (((Numerics.«jI» (0 : ℕ) «A») = «A») ∧ ((Numerics.«jJ» (0 : ℕ) «A») = «A»))))) ∧
  (∀ «r» : ℕ, «r» < (4 : ℕ) → (∀ «p» : ℕ, «p» < (Numerics.«jN» «r») → … (the rest restates the numerics in Lean)
section
noncomputable section
namespace BB
open QM Finset Numerics
open scoped RealInnerProductSpace Real
theorem jR_ce : jR_c = jR := by
  funext r p q; /-> r p q : ℕ  ⊢ jR_c r p q = jR r p q -/ exact cache3 jR
theorem jT_ce : jT_c = jT := by
  funext r q p; /-> r q p : ℕ  ⊢ jT_c r q p = jT r q p -/ exact cache3 jT
theorem jQ_ce : jQ_c = jQ := by
  funext r q s; /-> r q s : ℕ  ⊢ jQ_c r q s = jQ r q s -/ exact cache3 jQ
def jB (r p : ℕ) : Orb2 := (2⁻¹ : ℝ) • (tens (phi (jI r p)) (phi (jJ r p)) + tens (phi (jJ r p)) (phi (jI r p)))
def jG (r q : ℕ) : Orb2 := ∑ t ∈ range (jL r q), jg (jO r q + t) • jB r t + if r = 0 ∧ q < 3 then chi q else 0
def jF (ψ : Fk 19) (r p : ℕ) : Fk 17 := aa phi ψ (jI r p) (jJ r p)
theorem pf2_cm (k) (f g : Orb2) : pf2 k f g = pf2 k g f := pf_comm _ f g
theorem jR_eq (r p q) : jR r p q = pf2 (ker 13) (jB r p) (jB r q) := by
  simp only [jR, lV_eq, jB, map_smul, map_add, LinearMap.smul_apply, LinearMap.add_apply, smul_eq_mul, pf2_tens, ker_comm 13 (mul (phi (jJ r p)) _)]; ring
theorem jS1_eq (r p q) : jS1 r (jP r) p q = jS r p q := by
  rw [jS1]; split_ifs with h
  --> h : p < jP r ∧ q < jP r  ⊢ jS0 r p q = jS r p q
  · rw [jS0, if_pos h]
  --> h : ¬(p < jP r ∧ q < jP r)  ⊢ jS r p q = jS r p q
  · rfl
theorem jT1_eq (r p q) : jT1 r (jP r) p q = jT r p q := by
  rw [jT1]; split_ifs with h
  --> h : p < jP r ∧ q < jP r  ⊢ jT0 r p q = jT r p q
  · rw [jT0, if_pos h, jT_ce]
  --> h : ¬(p < jP r ∧ q < jP r)  ⊢ jT_c r p q = jT r p q
  · rw [jT_ce]
theorem jS_eq (r p q) : jS r p q = pf2 (ker 13) (jB r p) (jB r q) := by
  rw [jS, jR_ce, jR_eq, jR_eq, pf2_cm, ite_self]
theorem jZ_eq (h : kz 13 = 0) (A r a s b) : jZ A r a s b = pf2 (ker 13) (tens (ao (aL r a)) (ao (aL s b))) (chi A) := by
  rw [jZ]; split_ifs with e f
  --> e : s = r ∧ a < nA r ∧ b < nA r;  f : b ≤ a
  --> ⊢ jY A r a b = ((pf2 (ker 13)) ((tens (ao (aL r a))) (ao (aL s b)))) (chi A)
  · rw [jY, if_pos ⟨e.2.1, f⟩, xC_eq h, e.1]
  --> e : s = r ∧ a < nA r ∧ b < nA r;  f : ¬b ≤ a
  --> ⊢ jY A r b a = ((pf2 (ker 13)) ((tens (ao (aL r a))) (ao (aL s b)))) (chi A)
  · rw [jY, if_pos ⟨e.2.2, by omega⟩, xC_eq h, e.1, pf2_chi_comm h]
  --> e : ¬(s = r ∧ a < nA r ∧ b < nA r)
  --> ⊢ xC A (aL r a) (aL s b) = ((pf2 (ker 13)) ((tens (ao (aL r a))) (ao (aL s b)))) (chi A)
  · exact xC_eq h _ _ _
theorem jX_eq (h : kz 13 = 0) (A p) : jX A p = pf2 (ker 13) (jB 0 p) (chi A) := by
  have a (f : Orb) (j : ℕ) : ∑ b ∈ range (oN j), oC j b * pf2 (ker 13) (tens f (ao (aL (oI j) b))) (chi A) = pf2 (ker 13) (tens f (phi j)) (chi A) :=
    lin_phi ((pf2 (ker 13)).flip (chi A) ∘ₗ tens f) j
  have b (f : Orb) (j : ℕ) : ∑ b ∈ range (oN j), oC j b * pf2 (ker 13) (tens (ao (aL (oI j) b)) f) (chi A) = pf2 (ker 13) (tens (phi j) f) (chi A) :=
    lin_phi ((pf2 (ker 13)).flip (chi A) ∘ₗ tens.flip f) j
  simp only [jX, jZ_eq h, a, b, jB, map_smul, map_add, LinearMap.smul_apply, LinearMap.add_apply, smul_eq_mul]
  --> ⊢ ((pf2 (ker 13)) ((tens (phi (jI 0 p))) (phi (jJ 0 p)))) (chi A) = 2⁻¹ * (((pf2 (ker 13)) ((tens (phi (jI 0 p))) (phi (jJ 0 p)))) (chi A) + ((pf2 (ker 13)) ((tens (phi (jJ 0 p))) (phi (jI 0 p)))) (chi A))
  rw [pf2_chi_comm h A (phi (jJ 0 p))]; /-> ⊢ … = 2⁻¹ * (… + ((pf2 (ker 13)) ((tens (phi (jI 0 p))) (phi (jJ 0 p)))) (chi A)) -/ ring
theorem lin_jG (L : Orb2 →ₗ[ℝ] ℝ) (r q) : L (jG r q) = ∑ t ∈ range (jL r q), jg (jO r q + t) * L (jB r t) + if r = 0 ∧ q < 3 then L (chi q) else 0 := by
  rw [jG, map_add, map_sum, apply_ite L, map_zero]; /-> ⊢ (∑ x ∈ range (jL r q), L (jg (jO r q + x) • jB r x) + …) = ∑ t ∈ range (jL r q), jg (jO r q + t) * L (jB r t) + if r = 0 ∧ q < 3 then L (chi q) else 0 -/ simp only [map_smul, smul_eq_mul]
theorem jT_eq (h : kz 13 = 0) (r q p) : jT r q p = pf2 (ker 13) (jB r p) (jG r q) := by
  rw [lin_jG]; simp only [jT, jS1_eq, jS_eq, jX_eq h]; congr 1; split_ifs with e; rw [e.1]; /-> e : ¬(r = 0 ∧ q < 3)  ⊢ 0 = 0 -/ rfl
theorem jQ_eq (h : kz 13 = 0) (r q s) : jQ r q s = pf2 (ker 13) (jG r s) (jG r q) := by
  rw [lin_jG]; simp only [jQ, jT1_eq, jT_eq h, pf2_cm _ (jG r s)]
  --> ⊢ (∑ x ∈ range (jL r q), jg (jO r q + x) * ((pf2 (ker 13)) (jB r x)) (jG r s) + if r = 0 ∧ q < 3 then ∑ t ∈ range (jL r s), jg (jO r s + t) * jX q t + if s < 3 then rcc q s else 0 else 0) = ∑ x ∈ range (jL r q), jg (jO r q + x) * ((pf2 (ker 13)) (jB r x)) (jG r s) + if r = 0 ∧ q < 3 then ((pf2 (ker 13)) (chi q)) (jG r s) else 0
  refine congrArg _ (ite_congr rfl (fun e => ?_) fun _ => rfl)
  --> e : r = 0 ∧ q < 3  ⊢ (… + if s < 3 then rcc q s else 0) = ((pf2 (ker 13)) (chi q)) (jG r s)
  obtain ⟨rfl, -⟩ := e
  --> ⊢ (∑ t ∈ range (jL 0 s), jg (jO 0 s + t) * jX q t + if s < 3 then rcc q s else 0) = ((pf2 (ker 13)) (chi q)) (jG 0 s)
  rw [lin_jG]; /-> ⊢ … = ∑ t ∈ range (jL 0 s), jg (jO 0 s + t) * ((pf2 (ker 13)) (chi q)) (jB 0 t) + if 0 = 0 ∧ s < 3 then ((pf2 (ker 13)) (chi q)) (chi s) else 0 -/ simp only [jX_eq h, rcc_eq h, true_and, pf2_cm _ (jB 0 _)]
theorem jU_eq (h : kz 13 = 0) (r q s) : jU r q s = pf2 (ker 13) (jG r q) (jG r s) := by
  rw [jU, jQ_ce, jQ_eq h, jQ_eq h, pf2_cm, ite_self]
theorem inproj (h : Onr.Facts) (ψ : Fk 19) {ι : Type} (s : Finset ι) (G : ι → Orb2) (F : ι → Fk 17) :
    2 * ∑ a ∈ s, ⟪an2 ψ (G a), F a⟫ ≤ e2 Wk ψ + ∑ a ∈ s, ∑ b ∈ s, pf2 (ker 13) (G a) (G b) * ⟪F a, F b⟫ := by
  refine ((HasI.sum s fun a => hasI (an2 ψ (G a)) (F a)).mul 2).le
    ((hasI_pf2 weight_Wk ψ).1.add (HasI.sum s fun a => HasI.sum s fun b => (hasI (F a) (F b)).mul (pf2 (ker 13) (G a) (G b)))) fun z => ?_
  --> z : Config 17
  --> ⊢ 2 * ∑ i ∈ s, Sp.f ((an2 ψ) (G i)) z * Sp.f (F i) z ≤ ((pf2 Wk) (sl2 ψ z)) (sl2 ψ z) + ∑ i ∈ s, ∑ i_1 ∈ s, ((pf2 (ker 13)) (G i)) (G i_1) * (Sp.f (F i) z * Sp.f (F i_1) z)
  refine le_trans (le_of_eq ?_) ((pfW h (sl2 ψ z) (∑ a ∈ s, F a z • G a)).trans (le_of_eq ?_))
  --> ⊢ 2 * ∑ i ∈ s, Sp.f ((an2 ψ) (G i)) z * Sp.f (F i) z = 2 * ⟪sl2 ψ z, ∑ a ∈ s, Sp.f (F a) z • G a⟫
  · rw [inner_sum]; /-> ⊢ 2 * ∑ i ∈ s, Sp.f ((an2 ψ) (G i)) z * Sp.f (F i) z = 2 * ∑ i ∈ s, ⟪sl2 ψ z, Sp.f (F i) z • G i⟫ -/ exact congrArg _ (sum_congr rfl fun a _ => by rw [inner_smul_right, an2_ap, real_inner_comm, mul_comm])
  --> ⊢ ((pf2 Wk) (sl2 ψ z)) (sl2 ψ z) + ((pf2 (ker 13)) (∑ a ∈ s, Sp.f (F a) z • G a)) (∑ a ∈ s, Sp.f (F a) z • G a) = …
  · refine congrArg _ ?_
    --> ⊢ ((pf2 (ker 13)) (∑ a ∈ s, Sp.f (F a) z • G a)) (∑ a ∈ s, Sp.f (F a) z • G a) = ∑ i ∈ s, ∑ i_1 ∈ s, ((pf2 (ker 13)) (G i)) (G i_1) * (Sp.f (F i) z * Sp.f (F i_1) z)
    rw [map_sum (pf2 (ker 13)), LinearMap.sum_apply]; refine sum_congr rfl fun a _ => ?_
    --> a : ι;  x✝ : a ∈ s
    --> ⊢ ((pf2 (ker 13)) (Sp.f (F a) z • G a)) (∑ a ∈ s, Sp.f (F a) z • G a) = ∑ i ∈ s, ((pf2 (ker 13)) (G a)) (G i) * (Sp.f (F a) z * Sp.f (F i) z)
    rw [map_sum]; refine sum_congr rfl fun b _ => ?_
    --> b : ι;  x✝ : b ∈ s
    --> ⊢ … (Sp.f (F b) z • G b) = ((pf2 (ker 13)) (G a)) (G b) * (Sp.f (F a) z * Sp.f (F b) z)
    simp only [map_smul, LinearMap.smul_apply, smul_eq_mul]; /-> ⊢ Sp.f (F b) z * (Sp.f (F a) z * ((pf2 (ker 13)) (G a)) (G b)) = … -/ ring
variable {ψ : Fk 19}
theorem jF_irr (h : Bas.Facts) (v : Vec.Facts) (j : Inp.Facts) (S : Sec ψ) {r s p q} (hr : r < 4) (hs : s < 4) (hp : p < jN r) (hq : q < jN s) (e : r ≠ s) : ⟪jF ψ r p, jF ψ s q⟫ = 0 := by
  obtain ⟨a1, a2, a3, -⟩ := j.2.1 r hr p hp
  --> a1 : jJ r p ≤ jI r p;  a2 : jI r p < jm;  a3 : xr (oI (jI r p)) (oI (jJ r p)) = r
  obtain ⟨b1, b2, b3, -⟩ := j.2.1 s hs q hq
  --> b1 : jJ s q ≤ jI s q;  b2 : jI s q < jm;  b3 : xr (oI (jI s q)) (oI (jJ s q)) = s
  have a := a2.trans_le j.1.1
  --> a : jI r p < nOb
  have b := b2.trans_le j.1.1
  --> b : jI s q < nOb
  exact S.g2 (lo_irr h v a) (lo_irr h v (a1.trans_lt a)) (lo_irr h v b) (lo_irr h v (b1.trans_lt b)) (by rwa [a3, b3])
theorem an2_jB (r p) : an2 ψ (jB r p) = jF ψ r p := by
  rw [jB, map_smul, map_add, an2_tens, an2_tens, an_comm (phi (jI r p)), ← two_smul ℝ, inv_smul_smul₀ two_ne_zero]; /-> ⊢ (an (phi (jJ r p))) ((an (phi (jI r p))) ψ) = jF ψ r p -/ rfl
theorem inp_le (h : Bas.Facts) (v : Vec.Facts) (u : Onr.Facts) (j : Inp.Facts) (S : Sec ψ) :
    ∑ r ∈ range 4, dot (jN r) (jW r) (grm (jF ψ r)) + ∑ A ∈ range 3, ⟪an2 ψ (chi A), aa phi ψ A A⟫ ≤ 2⁻¹ * e2 Wk ψ := by
  have a := inproj u ψ ((range 4).sigma fun r => range (jP r)) (fun a => jG a.1 a.2) (fun a => jF ψ a.1 a.2)
  --> a : 2 * ∑ a ∈ (range 4).sigma fun r => range (jP r), ⟪(an2 ψ) (jG a.fst a.snd), jF ψ a.fst a.snd⟫ ≤ e2 Wk ψ + ∑ a ∈ (range 4).sigma fun r => range (jP r), ∑ b ∈ (range 4).sigma fun r => range (jP r), ((pf2 (ker 13)) (jG a.fst a.snd)) (jG b.fst b.snd) * ⟪jF ψ a.fst a.snd, jF ψ b.fst b.snd⟫
  simp only [sum_sigma] at a
  --> a : 2 * ∑ x ∈ range 4, ∑ x_1 ∈ range (jP x), ⟪(an2 ψ) (jG x x_1), jF ψ x x_1⟫ ≤ e2 Wk ψ + ∑ x ∈ range 4, ∑ x_1 ∈ range (jP x), ∑ x_2 ∈ range 4, ∑ x_3 ∈ range (jP x_2), ((pf2 (ker 13)) (jG x x_1)) (jG x_2 x_3) * ⟪jF ψ x x_1, jF ψ x_2 x_3⟫
  have b (r q : ℕ) : ⟪an2 ψ (jG r q), jF ψ r q⟫ = ∑ t ∈ range (jL r q), jg (jO r q + t) * grm (jF ψ r) q t + if r = 0 ∧ q < 3 then ⟪an2 ψ (chi q), jF ψ r q⟫ else 0 := by
    rw [jG, map_add, inner_add_left, map_sum, sum_inner]; refine congrArg₂ _ (sum_congr rfl fun t _ => ?_) ?_
    --> t : ℕ;  x✝ : t ∈ range (jL r q)
    --> ⊢ ⟪(an2 ψ) (jg (jO r q + t) • jB r t), jF ψ r q⟫ = jg (jO r q + t) * grm (jF ψ r) q t
    · rw [map_smul, an2_jB, real_inner_smul_left, real_inner_comm]; /-> ⊢ jg (jO r q + t) * ⟪jF ψ r q, jF ψ r t⟫ = jg (jO r q + t) * grm (jF ψ r) q t -/ rfl
    --> ⊢ ⟪(an2 ψ) (if r = 0 ∧ q < 3 then chi q else 0), jF ψ r q⟫ = …
    · split_ifs
      --> h✝ : r = 0 ∧ q < 3  ⊢ ⟪(an2 ψ) (chi q), jF ψ r q⟫ = ⟪(an2 ψ) (chi q), jF ψ r q⟫
      · rfl
      --> h✝ : ¬(r = 0 ∧ q < 3)  ⊢ ⟪(an2 ψ) 0, jF ψ r q⟫ = 0
      · rw [map_zero, inner_zero_left]
  have c : ∑ r ∈ range 4, ∑ q ∈ range (jP r), (if r = 0 ∧ q < 3 then ⟪an2 ψ (chi q), jF ψ r q⟫ else 0) = ∑ A ∈ range 3, ⟪an2 ψ (chi A), aa phi ψ A A⟫ := by
    rw [sum_eq_single_of_mem 0 (by decide) fun r _ e => sum_eq_zero fun q _ => if_neg fun k => e k.1]
    --> ⊢ (∑ x ∈ range (jP 0), if 0 = 0 ∧ x < 3 then ⟪(an2 ψ) (chi x), jF ψ 0 x⟫ else 0) = …
    simp only [true_and]; rw [sum_lt_ite j.1.2.1]; refine sum_congr rfl fun A hA => ?_
    --> A : ℕ;  hA : A ∈ range 3  ⊢ ⟪(an2 ψ) (chi A), jF ψ 0 A⟫ = ⟪(an2 ψ) (chi A), aa phi ψ A A⟫
    obtain ⟨x, y⟩ := j.1.2.2 A (mem_range.1 hA)
    --> x : jI 0 A = A;  y : jJ 0 A = A
    rw [jF, x, y]
  have d (r : ℕ) (hr : r ∈ range 4) : dot (jN r) (jW r) (grm (jF ψ r)) = ∑ q ∈ range (jP r), ∑ t ∈ range (jL r q), jg (jO r q + t) * grm (jF ψ r) q t -
      0.5 * ∑ q ∈ range (jP r), ∑ s ∈ range 4, ∑ p ∈ range (jP s), pf2 (ker 13) (jG r q) (jG s p) * ⟪jF ψ r q, jF ψ s p⟫ := by
    obtain ⟨x, y⟩ := j.2.2.2.1 r (mem_range.1 hr)
    --> x : jP r ≤ jN r;  y : ∀ q < jP r, jL r q ≤ jN r
    unfold jW; rw [dot_sub, dot_pad x, dot_mul]; refine congrArg₂ _ ?_ (congrArg _ (sum_congr rfl fun q hq => ?_))
    --> ⊢ dot (jN r) (fun q p => if q < jP r then if p < jL r q then jg (jO r q + p) else 0 else 0) (grm (jF ψ r)) = …
    · simp only [dot, ite_mul, zero_mul, sum_ite_irrel, sum_const_zero]
      --> ⊢ (∑ x ∈ range (jN r), if x < jP r then ∑ x_1 ∈ range (jN r), if x_1 < jL r x then jg (jO r x + x_1) * grm (jF ψ r) x x_1 else 0 else 0) = …
      rw [sum_lt_ite x]; /-> ⊢ (∑ i ∈ range (jP r), ∑ x ∈ range (jN r), if x < jL r i then jg (jO r i + x) * grm (jF ψ r) i x else 0) = … -/ exact sum_congr rfl fun q hq => sum_lt_ite (y q (mem_range.1 hq)) _
    --> q : ℕ;  hq : q ∈ range (jP r)  ⊢ ∑ j ∈ range (jP r), jU r q j * grm (jF ψ r) q j = …
    · symm
      --> ⊢ … = ∑ j ∈ range (jP r), jU r q j * grm (jF ψ r) q j
      rw [sum_eq_single_of_mem r hr fun s hs e => sum_eq_zero fun p hp => by
        --> s : ℕ;  hs : s ∈ range 4;  e : s ≠ r;  p : ℕ;  hp : p ∈ range (jP s)
        --> ⊢ ((pf2 (ker 13)) (jG r q)) (jG s p) * ⟪jF ψ r q, jF ψ s p⟫ = 0
        rw [jF_irr h v j S (mem_range.1 hr) (mem_range.1 hs) ((mem_range.1 hq).trans_le x) ((mem_range.1 hp).trans_le (j.2.2.2.1 s (mem_range.1 hs)).1) (Ne.symm e), mul_zero]]
      --> ⊢ ∑ x ∈ range (jP r), ((pf2 (ker 13)) (jG r q)) (jG r x) * ⟪jF ψ r q, jF ψ r x⟫ = …
      simp only [jU_eq u.2.2.2.1.2.1, grm]
  simp only [b, sum_add_distrib, c] at a
  --> a : 2 * (∑ x ∈ range 4, ∑ x_1 ∈ range (jP x), ∑ t ∈ range (jL x x_1), jg (jO x x_1 + t) * grm (jF ψ x) x_1 t + ∑ A ∈ range 3, ⟪(an2 ψ) (chi A), aa phi ψ A A⟫) ≤ …
  rw [sum_congr rfl d, sum_sub_distrib, ← mul_sum]; /-> ⊢ ∑ x ∈ range 4, ∑ q ∈ range (jP x), ∑ t ∈ range (jL x q), jg (jO x q + t) * grm (jF ψ x) q t - 0.5 * ∑ i ∈ range 4, ∑ q ∈ range (jP i), ∑ s ∈ range 4, ∑ p ∈ range (jP s), ((pf2 (ker 13)) (jG i q)) (jG s p) * ⟪jF ψ i q, jF ψ s p⟫ + … ≤ 2⁻¹ * e2 Wk ψ -/ linarith only [a]
theorem sum_tri (M : ℕ) (f : ℕ → ℕ → ℝ) : ∑ i ∈ range M, ∑ j ∈ range M, f i j = ∑ i ∈ range M, ∑ j ∈ range (i + 1), (f i j + if i = j then 0 else f j i) := by
  induction M with
  | zero => rfl
  | succ n ih =>
    have : ∑ j ∈ range n, (if n = j then 0 else f j n) = ∑ j ∈ range n, f j n := sum_congr rfl fun j hj => if_neg (mem_range.1 hj).ne'
    rw [sum_range_succ (fun i => ∑ j ∈ range (i + 1), (f i j + if i = j then 0 else f j i)), ← ih]
    simp only [sum_range_succ, sum_add_distrib, this, if_true]; ring
theorem dot_prs (j : Inp.Facts) (c G : ℕ → ℕ → ℝ) (s : ∀ i j, G i j = G j i) :
    dot jm c G = ∑ r ∈ range 4, ∑ p ∈ range (jN r), (c (jI r p) (jJ r p) + if jI r p = jJ r p then 0 else c (jJ r p) (jI r p)) * G (jI r p) (jJ r p) := by
  rw [dot, sum_tri, sum_sigma', sum_sigma']; symm
  --> ⊢ ∑ x ∈ (range 4).sigma fun r => range (jN r), (c (jI x.fst x.snd) (jJ x.fst x.snd) + if jI x.fst x.snd = jJ x.fst x.snd then 0 else c (jJ x.fst x.snd) (jI x.fst x.snd)) * G (jI x.fst x.snd) (jJ x.fst x.snd) = ∑ x ∈ (range jm).sigma fun i => range (i + 1), (c x.fst x.snd * G x.fst x.snd + if x.fst = x.snd then 0 else c x.snd x.fst * G x.snd x.fst)
  refine sum_nbij' (fun a => ⟨jI a.1 a.2, jJ a.1 a.2⟩) (fun a => ⟨xr (oI a.1) (oI a.2), jid a.1 a.2⟩) ?_ ?_ ?_ ?_ ?_
  --> ⊢ ∀ a ∈ …, ⟨jI a.fst a.snd, jJ a.fst a.snd⟩ ∈ …
  all_goals rintro ⟨a, b⟩ k; simp only [mem_sigma, mem_range] at k ⊢
  --> a b : ℕ;  k : a < 4 ∧ b < jN a  ⊢ jI a b < jm ∧ jJ a b < jI a b + 1
  · obtain ⟨x, y, -⟩ := j.2.1 a k.1 b k.2; /-> x : jJ a b ≤ jI a b;  y : jI a b < jm -/ exact ⟨y, Nat.lt_succ_of_le x⟩
  --> a b : ℕ;  k : a < jm ∧ b < a + 1  ⊢ xr (oI a) (oI b) < 4 ∧ jid a b < jN (xr (oI a) (oI b))
  · exact ⟨xr_lt _ _, (j.2.2.1 a k.1 b k.2).1⟩
  --> a b : ℕ;  k : a < 4 ∧ b < jN a  ⊢ ⟨xr (oI (jI a b)) (oI (jJ a b)), jid (jI a b) (jJ a b)⟩ = ⟨a, b⟩
  · obtain ⟨-, -, x, y⟩ := j.2.1 a k.1 b k.2; /-> x : xr (oI (jI a b)) (oI (jJ a b)) = a;  y : jid (jI a b) (jJ a b) = b -/ rw [x, y]
  --> a b : ℕ;  k : a < jm ∧ b < a + 1
  --> ⊢ ⟨jI (xr (oI a) (oI b)) (jid a b), jJ (xr (oI a) (oI b)) (jid a b)⟩ = ⟨a, b⟩
  · obtain ⟨-, x, y⟩ := j.2.2.1 a k.1 b k.2; /-> x : jI (xr (oI a) (oI b)) (jid a b) = a;  y : jJ (xr (oI a) (oI b)) (jid a b) = b -/ rw [x, y]
  --> a b : ℕ;  k : a < 4 ∧ b < jN a
  --> ⊢ (c (jI a b) (jJ a b) + if jI a b = jJ a b then 0 else c (jJ a b) (jI a b)) * G (jI a b) (jJ a b) = c (jI a b) (jJ a b) * G (jI a b) (jJ a b) + if jI a b = jJ a b then 0 else c (jJ a b) (jI a b) * G (jJ a b) (jI a b)
  · rw [s (jJ a b), add_mul, ite_mul, zero_mul]
end BB
end
end

-- Module Sos
section
noncomputable section
namespace BB
open QM Finset Numerics
open scoped RealInnerProductSpace Real
def dot4 (M : ℕ) (c G : ℕ → ℕ → ℕ → ℕ → ℝ) : ℝ := ∑ i ∈ range M, ∑ j ∈ range M, ∑ k ∈ range M, ∑ l ∈ range M, c i j k l * G i j k l
def Gam (ψ : Fk 19) (i j k l : ℕ) : ℝ := ⟪aa phi ψ i j, aa phi ψ k l⟫
def Cone (M : ℕ) (ψ : Fk 19) (a : ℝ) (b : ℕ → ℕ → ℝ) (c : ℕ → ℕ → ℕ → ℕ → ℝ) : Prop := 0 ≤ a * ⟪ψ, ψ⟫ + dot M b (g1 phi ψ) + dot4 M c (Gam ψ)
variable {M : ℕ} {ψ : Fk 19}
theorem dot4_add (c d G) : dot4 M (fun i j k l => c i j k l + d i j k l) G = dot4 M c G + dot4 M d G := by
  simp only [dot4, add_mul, sum_add_distrib]
theorem dot4_sub (c d G) : dot4 M (fun i j k l => c i j k l - d i j k l) G = dot4 M c G - dot4 M d G := by
  simp only [dot4, sub_mul, sum_sub_distrib]
theorem dot4_mul (t : ℝ) (c G) : dot4 M (fun i j k l => t * c i j k l) G = t * dot4 M c G := by
  simp only [dot4, mul_assoc, mul_sum]
theorem dot4_zero (G) : dot4 M (fun i j k l => 0) G = 0 := by simp only [dot4, zero_mul, sum_const_zero]
theorem dot4_sum (s : Finset ℕ) (c : ℕ → ℕ → ℕ → ℕ → ℕ → ℝ) (G) : dot4 M (fun i j k l => ∑ a ∈ s, c a i j k l) G = ∑ a ∈ s, dot4 M (c a) G := by
  induction s using Finset.induction with
  --> ⊢ dot4 M (fun i j k l => ∑ a ∈ ∅, c a i j k l) G = ∑ a ∈ ∅, dot4 M (c a) G
  | empty => exact dot4_zero G
  --> a : ℕ;  h : a ∉ s;  ih : dot4 M (fun i j k l => ∑ a ∈ s, c a i j k l) G = ∑ a ∈ s, dot4 M (c a) G
  --> ⊢ dot4 M (fun i j k l => ∑ a ∈ insert a s, c a i j k l) G = ∑ a ∈ insert a s, dot4 M (c a) G
  | insert a s h ih => simp only [sum_insert h]; /-> ⊢ dot4 M (fun i j k l => c a i j k l + ∑ a ∈ s, c a i j k l) G = dot4 M (c a) G + ∑ a ∈ s, dot4 M (c a) G -/ rw [dot4_add, ih]
theorem dot_one {A} (h : A ∈ range M) (c : ℝ) (G) : dot M (fun i j => if i = A ∧ j = A then c else 0) G = c * G A A := by
  simp only [dot, ite_and, ite_mul, zero_mul, sum_ite_irrel, sum_const_zero, sum_ite_eq', h, if_true]
theorem dot4_kl {A} (h : A ∈ range M) (c : ℕ → ℕ → ℝ) (G) : dot4 M (fun i j k l => if k = A ∧ l = A then c i j else 0) G = dot M c fun i j => G i j A A := by
  simp only [dot, dot4, ite_and, ite_mul, zero_mul, sum_ite_irrel, sum_const_zero, sum_ite_eq', h, if_true]
theorem dot4_jl {A} (h : A ∈ range M) (c : ℕ → ℕ → ℝ) (G) : dot4 M (fun i j k l => if j = A ∧ l = A then c i k else 0) G = dot M c fun i k => G i A k A := by
  simp only [dot, dot4, ite_and, ite_mul, zero_mul, sum_ite_irrel, sum_const_zero, sum_ite_eq', h, if_true]
theorem dot4_tr (c : ℕ → ℕ → ℝ) (G) : dot4 M (fun i j k l => if j = l then c i k else 0) G = ∑ j ∈ range M, dot M c fun i k => G i j k j := by
  rw [dot4, sum_comm]; refine sum_congr rfl fun j h => ?_
  --> j : ℕ;  h : j ∈ range M
  --> ⊢ ∑ x ∈ range M, ∑ k ∈ range M, ∑ l ∈ range M, (if j = l then c x k else 0) * G x j k l = dot M c fun i k => G i j k j
  simp only [dot, ite_mul, zero_mul, sum_ite_eq, h, if_true]
theorem dot4_dg (c : ℕ → ℕ → ℝ) (G) : dot4 M (fun i j k l => if i = k ∧ j = l then c i j else 0) G = dot M c fun i j => G i j i j := by
  refine sum_congr rfl fun i g => sum_congr rfl fun j h => ?_
  --> i : ℕ;  g : i ∈ range M;  j : ℕ;  h : j ∈ range M
  --> ⊢ ∑ k ∈ range M, ∑ l ∈ range M, … i j k l * G i j k l = c i j * (fun i j => G i j i j) i j
  simp only [ite_and, ite_mul, zero_mul, sum_ite_irrel, sum_const_zero, sum_ite_eq, h, g, if_true]
theorem Cone.add {a b c d e f} (h : Cone M ψ a b c) (g : Cone M ψ d e f) : Cone M ψ (a + d) (fun i j => b i j + e i j) fun i j k l => c i j k l + f i j k l := by
  unfold Cone at *; rw [dot_add, dot4_add]; /-> h : 0 ≤ a * ⟪ψ, ψ⟫ + dot M b (g1 phi ψ) + dot4 M c (Gam ψ);  g : 0 ≤ d * ⟪ψ, ψ⟫ + dot M e (g1 phi ψ) + dot4 M f (Gam ψ)  ⊢ 0 ≤ (a + d) * ⟪ψ, ψ⟫ + (dot M b (g1 phi ψ) + dot M e (g1 phi ψ)) + (dot4 M c (Gam ψ) + dot4 M f (Gam ψ)) -/ linarith
theorem Cone.mul {a b c} (h : Cone M ψ a b c) (t : ℝ) : Cone M ψ (|t| * a) (fun i j => |t| * b i j) fun i j k l => |t| * c i j k l := by
  unfold Cone at *; rw [dot_mul, dot4_mul]; /-> h : 0 ≤ a * ⟪ψ, ψ⟫ + dot M b (g1 phi ψ) + dot4 M c (Gam ψ)  ⊢ 0 ≤ |t| * a * ⟪ψ, ψ⟫ + |t| * dot M b (g1 phi ψ) + |t| * dot4 M c (Gam ψ) -/ linarith [mul_nonneg (abs_nonneg t) h]
theorem Cone.sum (s : Finset ℕ) {a : ℕ → ℝ} {b : ℕ → ℕ → ℕ → ℝ} {c : ℕ → ℕ → ℕ → ℕ → ℕ → ℝ} (h : ∀ u ∈ s, Cone M ψ (a u) (b u) (c u)) :
    Cone M ψ (∑ u ∈ s, a u) (fun i j => ∑ u ∈ s, b u i j) fun i j k l => ∑ u ∈ s, c u i j k l := by
  unfold Cone at *; rw [dot_sum, dot4_sum, sum_mul, ← sum_add_distrib, ← sum_add_distrib]; /-> h : ∀ u ∈ s, 0 ≤ a u * ⟪ψ, ψ⟫ + dot M (b u) (g1 phi ψ) + dot4 M (c u) (Gam ψ)  ⊢ 0 ≤ ∑ x ∈ s, (a x * ⟪ψ, ψ⟫ + dot M (b x) (g1 phi ψ) + dot4 M (c x) (Gam ψ)) -/ exact sum_nonneg h
theorem Cone.cg {a b c d e f} (h : Cone M ψ a b c) (x : d = a) (y : ∀ i j, e i j = b i j) (z : ∀ i j k l, f i j k l = c i j k l) : Cone M ψ d e f := by
  rwa [x, show e = b from funext₂ y, show f = c from funext₂ fun i j => funext₂ (z i j)]
theorem an_an (x : ℕ → ℝ) (j : ℕ) : an (phi j) (an (vec M phi x) ψ) = ∑ i ∈ range M, x i • aa phi ψ i j := by
  rw [an_vec, map_sum]; simp only [map_smul]; /-> ⊢ ∑ x_1 ∈ range M, x x_1 • (an (phi j)) ((an (phi x_1)) ψ) = ∑ i ∈ range M, x i • aa phi ψ i j -/ rfl
theorem gam_vec (x y : ℕ → ℝ) (j l : ℕ) : ⟪an (phi j) (an (vec M phi x) ψ), an (phi l) (an (vec M phi y) ψ)⟫ = dot M (fun i k => x i * y k) fun i k => Gam ψ i j k l := by
  rw [an_an, an_an, inner_q, dot_comm]; /-> ⊢ ∑ i ∈ range M, ∑ j_1 ∈ range M, ⟪aa phi ψ i j, aa phi ψ j_1 l⟫ * (x i * y j_1) = dot M (fun i k => Gam ψ i j k l) fun i k => x i * y k -/ rfl
theorem coneG (h : ON M phi) (ψ : Fk 19) (t : ℝ) (y : ℕ → ℕ → ℝ) : Cone M ψ (t * t) (fun i j => 2 * (t * y i j) + ∑ k ∈ range M, y k i * y k j) fun i j k l => y l i * y j k := by
  have a := real_inner_self_nonneg (x := t • ψ + ∑ i ∈ range M, cr (phi i) (an (vec M phi (y i)) ψ))
  --> a : 0 ≤ ⟪t • ψ + ∑ i ∈ range M, (cr (phi i)) ((an (vec M phi (y i))) ψ), t • ψ + ∑ i ∈ range M, (cr (phi i)) ((an (vec M phi (y i))) ψ)⟫
  rw [real_inner_add_add_self, inner_ss, real_inner_smul_left, real_inner_smul_left, inner_smul_right, inner_sum] at a
  --> a : 0 ≤ t * (t * ⟪ψ, ψ⟫) + 2 * (t * ∑ i ∈ range M, ⟪ψ, …⟫) + ∑ i ∈ range M, ∑ j ∈ range M, ⟪…, (cr (phi j)) ((an (vec M phi (y j))) ψ)⟫
  simp only [inner_cr_cr, sum_add_distrib, gam_vec] at a
  --> a : 0 ≤ … + (∑ x ∈ range M, ∑ x_1 ∈ range M, ⟪phi x, phi x_1⟫ * ⟪(an (vec M phi (y x))) ψ, (an (vec M phi (y x_1))) ψ⟫ + ∑ x ∈ range M, ∑ x_1 ∈ range M, dot M (fun i k => y x i * y x_1 k) fun i k => Gam ψ i x_1 k x)
  have b : ∑ i ∈ range M, ⟪ψ, cr (phi i) (an (vec M phi (y i)) ψ)⟫ = dot M y (g1 phi ψ) := sum_congr rfl fun i _ => by
    --> i : ℕ;  x✝ : i ∈ range M
    --> ⊢ ⟪ψ, (cr (phi i)) ((an (vec M phi (y i))) ψ)⟫ = ∑ j ∈ range M, y i j * g1 phi ψ i j
    rw [an_adj, an_vec, inner_sum]; simp only [inner_smul_right]; /-> ⊢ ∑ x ∈ range M, y i x * ⟪(an (phi i)) ψ, (an (phi x)) ψ⟫ = ∑ j ∈ range M, y i j * g1 phi ψ i j -/ rfl
  have c (i : ℕ) (hi : i ∈ range M) : ∑ j ∈ range M, ⟪phi i, phi j⟫ * ⟪an (vec M phi (y i)) ψ, an (vec M phi (y j)) ψ⟫ = dot M (fun a b => y i a * y i b) (g1 phi ψ) := by
    rw [sum_eq_single_of_mem i hi fun j hj e => by rw [h i (mem_range.1 hi) j (mem_range.1 hj), if_neg (Ne.symm e), zero_mul],
      h i (mem_range.1 hi) i (mem_range.1 hi), if_pos rfl, one_mul, g1_vec, dot_comm]
  have d : ∑ l ∈ range M, ∑ j ∈ range M, dot M (fun i k => y l i * y j k) (fun i k => Gam ψ i j k l) = dot4 M (fun i j k l => y l i * y j k) (Gam ψ) := by
    rw [sum_comm, dot4, eq_comm, sum_comm]; refine sum_congr rfl fun j _ => ?_
    --> j : ℕ;  x✝ : j ∈ range M
    --> ⊢ ∑ x ∈ range M, ∑ k ∈ range M, ∑ l ∈ range M, y l x * y j k * Gam ψ x j k l = ∑ x ∈ range M, dot M (fun i k => y x i * y j k) fun i k => Gam ψ i j k x
    unfold dot; symm; rw [sum_comm]; /-> ⊢ ∑ y_1 ∈ range M, ∑ x ∈ range M, ∑ j_1 ∈ range M, (fun i k => y x i * y j k) y_1 j_1 * (fun i k => Gam ψ i j k x) y_1 j_1 = … -/ exact sum_congr rfl fun i _ => sum_comm
  rw [b, sum_congr rfl c, d] at a
  --> a : 0 ≤ t * (t * ⟪ψ, ψ⟫) + 2 * (t * dot M y (g1 phi ψ)) + (∑ x ∈ range M, dot M (fun a b => y x a * y x b) (g1 phi ψ) + dot4 M (fun i j k l => y l i * y j k) (Gam ψ))
  rw [Cone, dot_add, dot_mul, dot_mul, dot_sum]; /-> ⊢ 0 ≤ t * t * ⟪ψ, ψ⟫ + (2 * (t * dot M y (g1 phi ψ)) + ∑ a ∈ range M, dot M (fun i j => y a i * y a j) (g1 phi ψ)) + dot4 M (fun i j k l => y l i * y j k) (Gam ψ) -/ linarith only [a]
theorem coneC (h : ON M phi) (ψ : Fk 19) (x : ℕ → ℝ) : Cone M ψ 0 (fun i j => 18 * (x i * x j)) fun i j k l => if j = l then -1 * (x i * x k) else 0 := by
  have a := h.bessel (an (vec M phi x) ψ)
  --> a : ∑ i ∈ range M, ⟪(an (phi i)) ((an (vec M phi x)) ψ), (an (phi i)) ((an (vec M phi x)) ψ)⟫ ≤ (↑17 + 1) * ⟪(an (vec M phi x)) ψ, (an (vec M phi x)) ψ⟫
  simp only [gam_vec] at a; rw [g1_vec, dot_comm] at a
  --> a : (∑ x_1 ∈ range M, dot M (fun i k => x i * x k) fun i k => Gam ψ i x_1 k x_1) ≤ (↑17 + 1) * dot M (fun i j => x i * x j) (g1 phi ψ)
  rw [Cone, dot4_tr, dot_mul]; simp only [dot_mul (-1), ← mul_sum]; push_cast at a; /-> a : … ≤ (17 + 1) * dot M (fun i k => x i * x k) (g1 phi ψ)  ⊢ 0 ≤ 0 * ⟪ψ, ψ⟫ + 18 * dot M (fun i j => x i * x j) (g1 phi ψ) + -1 * ∑ i ∈ range M, dot M (fun i j => x i * x j) fun i_1 k => Gam ψ i_1 i k i -/ linarith only [a]
theorem coneT (h : ON M phi) (ψ : Fk 19) {A} (hA : A ∈ range M) (x y : ℕ → ℝ) : Cone M ψ 0 (fun i j => x i * x j) fun i j k l =>
    (if k = A ∧ l = A then 2 * (x i * y j) + (if i = A ∧ j = A then ∑ a ∈ range M, y a * y a else 0) else 0) + if j = A ∧ l = A then 17 * (y i * y k) else 0 := by
  have a := real_inner_self_nonneg (x := an (vec M phi x) ψ + cr (vec M phi y) (aa phi ψ A A))
  --> a : 0 ≤ ⟪(an (vec M phi x)) ψ + (cr (vec M phi y)) (aa phi ψ A A), (an (vec M phi x)) ψ + (cr (vec M phi y)) (aa phi ψ A A)⟫
  rw [real_inner_add_add_self, inner_cr_cr, an_adj, h.vv, gA_vec, g1_vec, dot_comm, an_aa] at a
  --> a : 0 ≤ dot M (fun i j => x i * x j) (g1 phi ψ) + 2 * dot M (fun i j => x i * y j) (gA ψ A) + ((∑ i ∈ range M, y i * y i) * ⟪aa phi ψ A A, aa phi ψ A A⟫ + ⟪aa phi ((an (vec M phi y)) ψ) A A, aa phi ((an (vec M phi y)) ψ) A A⟫)
  have b := (single_le_sum (f := fun j => ⟪aa phi (an (vec M phi y) ψ) A j, aa phi (an (vec M phi y) ψ) A j⟫) (fun _ _ => real_inner_self_nonneg) hA).trans (h.bessel (an (phi A) (an (vec M phi y) ψ)))
  --> b : ⟪aa phi ((an (vec M phi y)) ψ) A A, aa phi ((an (vec M phi y)) ψ) A A⟫ ≤ (↑16 + 1) * ⟪(an (phi A)) ((an (vec M phi y)) ψ), (an (phi A)) ((an (vec M phi y)) ψ)⟫
  rw [gam_vec] at b; push_cast at b
  --> b : … ≤ (16 + 1) * dot M (fun i k => y i * y k) fun i k => Gam ψ i A k A
  have c : (fun i j => Gam ψ i j A A) = gA ψ A := rfl
  have d : gA ψ A A A = ⟪aa phi ψ A A, aa phi ψ A A⟫ := rfl
  rw [Cone, dot4_add, dot4_kl hA, dot4_jl hA, c, dot_add, dot_one hA, dot_mul 2, dot_mul 17, d]; /-> ⊢ 0 ≤ 0 * ⟪ψ, ψ⟫ + dot M (fun i j => x i * x j) (g1 phi ψ) + (2 * dot M (fun i j => x i * y j) (gA ψ A) + (∑ a ∈ range M, y a * y a) * ⟪aa phi ψ A A, aa phi ψ A A⟫ + 17 * dot M (fun i k => y i * y k) fun i k => Gam ψ i A k A) -/ linarith only [a, b]
theorem coneN (h : ON M phi) (ψ : Fk 19) : Cone M ψ 19 (fun i j => if i = j then -1 else 0) fun _ _ _ _ => 0 := by
  have a := h.bessel ψ
  --> a : ∑ i ∈ range M, ⟪(an (phi i)) ψ, (an (phi i)) ψ⟫ ≤ (↑18 + 1) * ⟪ψ, ψ⟫
  rw [Cone, dot4_zero, dot_diag, ← mul_sum]; simp only [g1, grm]; push_cast at a; /-> a : ∑ x ∈ range M, ⟪(an (phi x)) ψ, (an (phi x)) ψ⟫ ≤ (18 + 1) * ⟪ψ, ψ⟫  ⊢ 0 ≤ 19 * ⟪ψ, ψ⟫ + -1 * ∑ i ∈ range M, ⟪(an (phi i)) ψ, (an (phi i)) ψ⟫ + 0 -/ linarith only [a]
theorem coneI (h : ON M phi) (ψ : Fk 19) (s : ℕ → ℕ) (n : ℕ) : Cone M ψ (n * (n + 1)) (fun i j => if i = j then (if s i = 1 then -2 * n else 0) else 0)
    fun i j k l => if i = k ∧ j = l then (if s i = 1 ∧ s j = 1 then 1 else 0) else 0 := by
  have a := h.cut (filter_subset (fun i => s i = 1) _) n ψ
  --> a : 0 ≤ ↑n * (↑n + 1) * ⟪ψ, ψ⟫ - 2 * ↑n * ∑ i ∈ range M with s i = 1, ⟪(an (phi i)) ψ, (an (phi i)) ψ⟫ + ∑ i ∈ range M with s i = 1, ∑ j ∈ range M with s j = 1, ⟪(an (phi j)) ((an (phi i)) ψ), (an (phi j)) ((an (phi i)) ψ)⟫
  rw [Cone, dot4_dg, dot_diag, dot]
  --> ⊢ 0 ≤ ↑n * (↑n + 1) * ⟪ψ, ψ⟫ + ∑ i ∈ range M, (if s i = 1 then -2 * ↑n else 0) * g1 phi ψ i i + ∑ i ∈ range M, ∑ j ∈ range M, (if s i = 1 ∧ s j = 1 then 1 else 0) * Gam ψ i j i j
  simp only [ite_and, ite_mul, zero_mul, one_mul, sum_ite_irrel, sum_const_zero]
  --> ⊢ 0 ≤ (↑n * (↑n + 1) * ⟪ψ, ψ⟫ + ∑ x ∈ range M, if s x = 1 then -2 * ↑n * g1 phi ψ x x else 0) + ∑ x ∈ range M, if s x = 1 then ∑ x_1 ∈ range M, if s x_1 = 1 then Gam ψ x x_1 x x_1 else 0 else 0
  simp only [← sum_filter, ← mul_sum, g1, grm, Gam, aa]; /-> ⊢ 0 ≤ ↑n * (↑n + 1) * ⟪ψ, ψ⟫ + -2 * ↑n * ∑ i ∈ range M with s i = 1, ⟪(an (phi i)) ψ, (an (phi i)) ψ⟫ + ∑ a ∈ range M with s a = 1, ∑ a_1 ∈ range M with s a_1 = 1, ⟪(an (phi a_1)) ((an (phi a)) ψ), (an (phi a_1)) ((an (phi a)) ψ)⟫ -/ linarith only [a]
def mYY (w u : ℕ) : ℝ := if w = 0 then 0 else if u < mN w then mY (mO w + u) else 0
theorem mZ_eq (w v) : mZ w v = ∑ u ∈ range 2000, mYY w u * mYY v u := by
  rw [mZ]; split_ifs with e
  --> e : w = 0 ∨ v = 0  ⊢ 0 = ∑ u ∈ range 2000, mYY w u * mYY v u
  · refine (sum_eq_zero fun u _ => ?_).symm
    --> u : ℕ;  x✝ : u ∈ range 2000  ⊢ mYY w u * mYY v u = 0
    rcases e with e | e <;> simp only [mYY, if_pos e, zero_mul, mul_zero]
  --> e : ¬(w = 0 ∨ v = 0)  ⊢ mP w v = ∑ u ∈ range 2000, mYY w u * mYY v u
  · rw [not_or] at e; simp only [mP]; rw [← sum_lt_ite (min_le_left _ _)]; refine sum_congr rfl fun u hu => ?_
    --> e : ¬w = 0 ∧ ¬v = 0;  u : ℕ;  hu : u ∈ range 2000
    --> ⊢ (if u < min 2000 (min (mN w) (mN v)) then mY (mO w + u) * mY (mO v + u) else 0) = mYY w u * mYY v u
    simp only [mYY, if_neg e.1, if_neg e.2, lt_min_iff, mem_range.1 hu, true_and, ite_zero_mul_ite_zero]
theorem sos (h : ON mM phi) (h3 : 3 ≤ mM) (ψ : Fk 19) : Cone mM ψ mA mB mG := by
  have g (r : ℕ) (_ : r ∈ range 4) : Cone mM ψ (mZ (mK r) (mK r)) (fun i j => 2 * mZ (mK r) (mW r i j) + ∑ k ∈ range mM, mZ (mW r k i) (mW r k j)) fun i j k l => mZ (mW r l i) (mW r j k) := by
    refine (Cone.sum (range 2000) fun u _ => coneG h ψ (mYY (mK r) u) fun i j => mYY (mW r i j) u).cg (mZ_eq _ _) (fun i j => ?_) fun i j k l => mZ_eq _ _
    --> i j : ℕ
    --> ⊢ … = ∑ u ∈ range 2000, (2 * (mYY (mK r) u * mYY (mW r i j) u) + ∑ k ∈ range mM, mYY (mW r k i) u * mYY (mW r k j) u)
    simp only [mZ_eq]; /-> ⊢ 2 * ∑ u ∈ range 2000, mYY (mK r) u * mYY (mW r i j) u + ∑ x ∈ range mM, ∑ u ∈ range 2000, mYY (mW r x i) u * mYY (mW r x j) u = … -/ rw [sum_add_distrib, mul_sum, sum_comm]
  have c : Cone mM ψ 0 (fun i j => 18 * mZ (mC i) (mC j)) fun i j k l => if j = l then -mZ (mC i) (mC k) else 0 := by
    refine (Cone.sum (range 2000) fun u _ => coneC h ψ fun i => mYY (mC i) u).cg sum_const_zero.symm (fun i j => ?_) fun i j k l => ?_
    --> i j : ℕ  ⊢ 18 * mZ (mC i) (mC j) = ∑ u ∈ range 2000, 18 * (mYY (mC i) u * mYY (mC j) u)
    · rw [mZ_eq, mul_sum]
    --> i j k l : ℕ
    --> ⊢ (if j = l then -mZ (mC i) (mC k) else 0) = ∑ u ∈ range 2000, if j = l then -1 * (mYY (mC i) u * mYY (mC k) u) else 0
    · simp only [sum_ite_irrel, sum_const_zero, neg_one_mul, sum_neg_distrib, mZ_eq]
  have t : Cone mM ψ 0 (fun i j => ∑ A ∈ range 3, mZ (mX A i) (mX A j)) mF := by
    refine (Cone.sum (range 3) fun A hA => Cone.sum (range 2000) fun u _ => coneT h ψ (range_subset_range.2 h3 hA) (fun i => mYY (mX A i) u) fun i => mYY (mV A i) u).cg ?_ (fun i j => ?_) fun i j k l => ?_
    --> ⊢ 0 = ∑ u ∈ range 3, ∑ u ∈ range 2000, 0
    · simp only [sum_const_zero]
    --> i j : ℕ
    --> ⊢ ∑ A ∈ range 3, mZ (mX A i) (mX A j) = ∑ u ∈ range 3, ∑ u_1 ∈ range 2000, mYY (mX u i) u_1 * mYY (mX u j) u_1
    · simp only [mZ_eq]
    --> i j k l : ℕ
    --> ⊢ mF i j k l = ∑ u ∈ range 3, ∑ u_1 ∈ range 2000, ((if k = u ∧ l = u then 2 * (mYY (mX u i) u_1 * mYY (mV u j) u_1) + if i = u ∧ j = u then ∑ a ∈ range mM, mYY (mV u a) u_1 * mYY (mV u a) u_1 else 0 else 0) + if j = u ∧ l = u then 17 * (mYY (mV u i) u_1 * mYY (mV u k) u_1) else 0)
    · rw [mF]; refine sum_congr rfl fun A _ => ?_
      --> A : ℕ;  x✝ : A ∈ range 3  ⊢ (long)
      simp only [sum_add_distrib, sum_ite_irrel, sum_const_zero, mZ_eq, mul_sum]; rw [sum_comm]
  refine (((((Cone.sum _ g).add c).add t).add ((coneN h ψ).mul mE)).add (Cone.sum (range mT) fun t _ => (coneI h ψ (mS t) (mU t)).mul (mD t))).cg ?_ (fun i j => ?_) fun i j k l => ?_
  --> ⊢ mA = ∑ u ∈ range 4, mZ (mK u) (mK u) + 0 + 0 + |mE| * 19 + ∑ u ∈ range mT, |mD u| * (↑(mU u) * (↑(mU u) + 1))
  · rw [mA, add_zero, add_zero]
  --> i j : ℕ
  --> ⊢ mB i j = (∑ u ∈ range 4, (2 * mZ (mK u) (mW u i j) + ∑ k ∈ range mM, mZ (mW u k i) (mW u k j)) + 18 * mZ (mC i) (mC j) + ∑ A ∈ range 3, mZ (mX A i) (mX A j) + |mE| * if i = j then -1 else 0) + ∑ u ∈ range mT, |mD u| * if i = j then if mS u i = 1 then -2 * ↑(mU u) else 0 else 0
  · rw [mB]
  --> i j k l : ℕ
  --> ⊢ mG i j k l = (∑ u ∈ range 4, mZ (mW u l i) (mW u j k) + if j = l then -mZ (mC i) (mC k) else 0) + mF i j k l + |mE| * 0 + ∑ u ∈ range mT, |mD u| * if i = k ∧ j = l then if mS u i = 1 ∧ mS u j = 1 then 1 else 0 else 0
  · rw [mG, mul_zero, add_zero]; refine congrArg₂ _ (congrArg _ ?_) ?_
    --> ⊢ (if l < 3 then mF i j k l else 0) = mF i j k l
    · refine ite_eq_left_iff.2 fun e => (sum_eq_zero fun A hA => ?_).symm
      --> e : ¬l < 3;  A : ℕ;  hA : A ∈ range 3
      --> ⊢ ((if k = A ∧ l = A then 2 * mZ (mX A i) (mV A j) + if i = A ∧ j = A then ∑ a ∈ range mM, mZ (mV A a) (mV A a) else 0 else 0) + if j = A ∧ l = A then 17 * mZ (mV A i) (mV A k) else 0) = 0
      have : l ≠ A := fun k => e (k ▸ mem_range.1 hA)
      simp only [this, and_false, if_false, add_zero]
    --> ⊢ (if i = k ∧ j = l then mI i j else 0) = …
    · by_cases e : i = k ∧ j = l
      --> e : i = k ∧ j = l
      · simp only [if_pos e, mI, show (0.0 : ℝ) = 0 by norm_num]
      --> e : ¬(i = k ∧ j = l)
      · simp only [if_neg e, mul_zero, sum_const_zero]
end BB
end
end

-- Module Erd
section
noncomputable section
namespace BB
open QM Finset Numerics
open scoped RealInnerProductSpace Real
theorem dT_ce : dT_c = dT := by
  funext a b c d; /-> a b c d : ℕ  ⊢ dT_c a b c d = dT a b c d -/ exact cache4 dT
theorem dF_ce : dF_c = dF := by
  funext a b c d n; /-> a b c d n : ℕ  ⊢ dF_c a b c d n = dF a b c d n -/ exact cache5 dF
theorem dR_ce : dR_c = dR := by
  funext a b c d t u v; /-> a b c d t u v : ℕ  ⊢ dR_c a b c d t u v = dR a b c d t u v -/ exact cache7 dR
theorem dR_rs (a b c d t u v) : dR_c a b c d t u v = Rs (dF a b c d) (dX a b c d) t u v := by
  simp only [dR_ce, dR, dF_ce, gz_eq, Rs]
theorem dW_ce : dW_c = dW := by
  funext a b t u v m n; /-> a b t u v m n : ℕ  ⊢ dW_c a b t u v m n = dW a b t u v m n -/ exact cache7 dW
theorem dI_ce : dI_c = dI := by
  funext c d m n; exact cache4 dI
theorem dR_eq (a b t u v c d x y z) : sgn (x + y + z) (dR_c a b c d (t + x) (u + y) (v + z)) = itf (ker 12) (hg (zp a b) (zP a b) t u v) (hg (zp c d) (zP c d) x y z) := by
  rw [dR_rs, int_eq _ (zp_pos a b) (zp_pos c d), sgn_eq]
  --> ⊢ (-1) ^ (x + y + z) * Rs (dF a b c d) (dX a b c d) (t + x) (u + y) (v + z) = (-1) ^ (x + y + z) * Rs (fun n => √(π / (zp a b + zp c d)) ^ 3 * kB 12 (zp a b * zp c d / (zp a b + zp c d)) (sq3 fun k => zP a b k - zP c d k) n) (fun k => zP a b k - zP c d k) (t + x) (u + y) (v + z)
  refine congrArg _ (Rs_congr (fun n => ?_) fun k => rfl)
  --> n : ℕ  ⊢ dF a b c d n = …
  rw [dF, dT_ce, dT, kF_eq]; /-> ⊢ √(π / (zp a b + zp c d)) ^ 3 * kB 12 (dA a b c d) (dQ a b c d) n = … -/ rfl
theorem dJ_eq (a b t u v c d x y z) : dJ a b t u v c d x y z = itf (ker 12) (hg (zp a b) (zP a b) t u v) (hg (zp c d) (zP c d) x y z) := by
  rw [dJ, dR_eq, dR_eq, ker_comm, ite_self]
theorem dI_eq (c d m n) : dI c d m n = itf (ker 12) (zden c d) (zden m n) := by
  refine zlam (itf (ker 12) (zden c d)) (fun a b t u v => dW_c a b t u v c d) (fun a b t u v => ?_) m n
  --> a b t u v : ℕ  ⊢ dW_c a b t u v c d = ((itf (ker 12)) (zden c d)) (hg (zp a b) (zP a b) t u v)
  rw [dW_ce, ker_comm]
  --> ⊢ dW a b t u v c d = ((itf (ker 12)) (hg (zp a b) (zP a b) t u v)) (zden c d)
  exact zlam _ (dJ a b t u v) (dJ_eq a b t u v) c d
theorem dS_eq (c d m n) : dS c d m n = itf (ker 12) (zden c d) (zden m n) := by
  rw [dS, dI_ce, dI_eq, dI_eq, ker_comm, ite_self]
end BB
end
end

-- Module Obd
def Obd.Facts : Prop :=
  (∀ «r» : ℕ, «r» < (4 : ℕ) → (∀ «a» : ℕ, «a» < (Numerics.«bT» «r») → (∀ «k» : ℕ, «k» < (2 : ℕ) → (∀ «x» : ℕ, «x» < (Numerics.«tn» (Numerics.«aL» «r» «a»)) → (((Numerics.«mi» «k» (Numerics.«aL» «r» «a») «x») < (Numerics.«tn» (Numerics.«aL» «r» «a»))) ∧ (((Numerics.«mi» «k» … (the rest restates the numerics in Lean)
section
noncomputable section
namespace BB
open QM Finset Numerics
open scoped RealInnerProductSpace Real
theorem bA_ce : bA_c = bA := by
  funext k m n; /-> k m n : ℕ  ⊢ bA_c k m n = bA k m n -/ exact cache3 bA
theorem ao_irT (h : Obd.Facts) {r a} (hr : r < 4) (ha : a < bT r) : Irr (r % 4) (ao (aL r a)) := …  -- left out, as it's much like another proof
def bF (K : ℕ) : Frm := if K = 9 then Dc else if K < 6 then pf (kat (6 + K) K) else if K = 6 then kin - (1 + 1 / 0.12 : ℝ) • pf Ut + (2.04 : ℝ) • ov else if K = 7 then kin else ov
theorem pf_Ut (f g : Orb) : pf Ut f g = ∑ A ∈ range 6, pf (kat A A) f g := pf_sum (fun A => weight_kat A A) _ f g
theorem bF_comm (K f g) : bF K f g = bF K g f := by
  unfold bF; split_ifs
  --> h✝ : K = 9  ⊢ (Dc f) g = (Dc g) f
  · exact Dc_comm f g
  --> h✝¹ : ¬K = 9;  h✝ : K < 6  ⊢ ((pf (kat (6 + K) K)) f) g = ((pf (kat (6 + K) K)) g) f
  · exact pf_comm _ f g
  --> h✝² : ¬K = 9;  h✝¹ : ¬K < 6;  h✝ : K = 6
  --> ⊢ ((kin - (1 + 1 / 0.12) • pf Ut + 2.04 • ov) f) g = ((kin - (1 + 1 / 0.12) • pf Ut + 2.04 • ov) g) f
  · simp only [LinearMap.add_apply, LinearMap.sub_apply, LinearMap.smul_apply, ov_ap, kin_comm f, pf_comm _ f, real_inner_comm f]
  --> h✝³ : ¬K = 9;  h✝² : ¬K < 6;  h✝¹ : ¬K = 6;  h✝ : K = 7  ⊢ (kin f) g = (kin g) f
  · exact kin_comm f g
  --> h✝³ : ¬K = 9;  h✝² : ¬K < 6;  h✝¹ : ¬K = 6;  h✝ : ¬K = 7  ⊢ (ov f) g = (ov g) f
  · rw [ov_ap, ov_ap, real_inner_comm]
theorem bA_eq {K} (k : K ≠ 9) (m n) : bA K m n = bF K (ao m) (ao n) := by
  rw [bF, if_neg k, bA]; split_ifs
  --> h✝ : K < 6  ⊢ aoV (6 + K) K m n = ((pf (kat (6 + K) K)) (ao m)) (ao n)
  · exact aoV_eq _ _ _ _
  --> h✝¹ : ¬K < 6;  h✝ : K = 6
  --> ⊢ aoT m n - (1 + 1 / 0.12) * ∑ a ∈ range 6, aoV a a m n + 2.04 * aoS m n = ((kin - (1 + 1 / 0.12) • pf Ut + 2.04 • ov) (ao m)) (ao n)
  · simp only [LinearMap.add_apply, LinearMap.sub_apply, LinearMap.smul_apply, aoT_eq, aoS_eq, aoV_eq, pf_Ut, smul_eq_mul]; /-> ⊢ (kin (ao m)) (ao n) - (1 + 1 / 0.12) * ∑ x ∈ range 6, ((pf fun x_1 => ker x (x_1 - nuc x)) (ao m)) (ao n) + 2.04 * (ov (ao m)) (ao n) = (kin (ao m)) (ao n) - (1 + 1 / 0.12) * ∑ A ∈ range 6, ((pf (kat A A)) (ao m)) (ao n) + 2.04 * (ov (ao m)) (ao n) -/ rfl
  --> h✝² : ¬K < 6;  h✝¹ : ¬K = 6;  h✝ : K = 7  ⊢ aoT m n = (kin (ao m)) (ao n)
  · exact aoT_eq _ _
  --> h✝² : ¬K < 6;  h✝¹ : ¬K = 6;  h✝ : ¬K = 7  ⊢ aoS m n = (ov (ao m)) (ao n)
  · exact aoS_eq _ _
theorem bB_eq (h : Bas.Facts) (K m n) : bB K m n = bF K (ao m) (ao n) := by
  rw [bB, bA_ce]; split_ifs with k
  --> k : K = 9  ⊢ dS 3 m 3 n = ((bF K) (ao m)) (ao n)
  · rw [dS_eq, ker_cou h, bF, if_pos k]; /-> ⊢ ((itf cou) (zden 3 m)) (zden 3 n) = (Dc (ao m)) (ao n) -/ rfl
  --> k : ¬K = 9;  h✝ : n ≤ m  ⊢ bA K m n = ((bF K) (ao m)) (ao n)
  · exact bA_eq k m n
  --> k : ¬K = 9;  h✝ : ¬n ≤ m  ⊢ bA K n m = ((bF K) (ao m)) (ao n)
  · rw [bA_eq k, bF_comm]
def Xv (z i : ℕ) : Orb := lc (oI i) (bn z (oI i)) (bx z i)
def gv (z i : ℕ) : Orb := phi i + Xv z i - msk (oI i) (bp z i)
def Vv (t i : ℕ) : Orb := lc (oI i) (bl t (oI i)) (bU t i)
def Hv (i k : ℕ) : ℝ := ∑ j ∈ range 12, bw j * bF (bK j) (Vv (bt j) i) (Vv (bu j) k)
theorem Vv_eq (t i) : Vv t i = lc (oI i) (bl t (oI i)) (bV t i) := (lc_ite le_rfl).symm
theorem tri_two (B : ℕ → ℕ → ℝ) (s : ∀ a b, B a b = B b a) (c d : ℕ → ℝ) (n) :
    ∑ a ∈ range n, c a * (2 * ∑ b ∈ range a, d b * B a b + d a * B a a) + ∑ a ∈ range n, d a * (2 * ∑ b ∈ range a, c b * B a b + c a * B a a) =
    ∑ a ∈ range n, c a * ∑ b ∈ range n, d b * B a b + ∑ a ∈ range n, d a * ∑ b ∈ range n, c b * B a b := by
  induction n with
  --> ⊢ ∑ a ∈ range 0, … + ∑ a ∈ range 0, … = ∑ a ∈ range 0, c a * ∑ b ∈ range 0, d b * B a b + ∑ a ∈ range 0, d a * ∑ b ∈ range 0, c b * B a b
  | zero => simp
  | succ n ih =>
    --> ih : ∑ a ∈ range n, c a * (2 * ∑ b ∈ range a, d b * B a b + d a * B a a) + ∑ a ∈ range n, d a * (2 * ∑ b ∈ range a, c b * B a b + c a * B a a) = ∑ a ∈ range n, c a * ∑ b ∈ range n, d b * B a b + ∑ a ∈ range n, d a * ∑ b ∈ range n, c b * B a b
    --> ⊢ ∑ a ∈ range (n + 1), … + ∑ a ∈ range (n + 1), … = ∑ a ∈ range (n + 1), c a * ∑ b ∈ range (n + 1), d b * B a b + ∑ a ∈ range (n + 1), d a * ∑ b ∈ range (n + 1), c b * B a b
    have k (c : ℕ → ℝ) (x) : ∑ a ∈ range n, c a * (x * B a n) = x * ∑ a ∈ range n, c a * B n a := by
      rw [mul_sum]; /-> ⊢ ∑ a ∈ range n, c a * (x * B a n) = ∑ i ∈ range n, x * (c i * B n i) -/ exact sum_congr rfl fun a _ => by rw [s]; /-> a : ℕ;  x✝ : a ∈ range n  ⊢ c a * (x * B n a) = x * (c a * B n a) -/ ring
    rw [sum_range_succ, sum_range_succ _ n, add_add_add_comm, ih]
    --> ⊢ ∑ a ∈ range n, c a * ∑ b ∈ range n, d b * B a b + ∑ a ∈ range n, d a * ∑ b ∈ range n, c b * B a b + (c n * (2 * ∑ b ∈ range n, d b * B n b + d n * B n n) + d n * (2 * ∑ b ∈ range n, c b * B n b + c n * B n n)) = …
    simp only [sum_range_succ, mul_add, sum_add_distrib, k]; ring
theorem bD_eq (k r n a b) : bD k r (min n (bl k r)) a b = bB k (aL r a) (aL r b) := by
  rw [bD]; split_ifs with h
  --> h : a < min n (bl k r) ∧ b < min n (bl k r)  ⊢ bC k r a b = bB k (aL r a) (aL r b)
  · rw [bC, if_pos ⟨(lt_min_iff.1 h.1).2, (lt_min_iff.1 h.2).2⟩]
  --> h : ¬(a < min n (bl k r) ∧ b < min n (bl k r))  ⊢ bB k (aL r a) (aL r b) = bB k (aL r a) (aL r b)
  · rfl
theorem bH_eq (h : Bas.Facts) {i k} (e : oI i = oI k) : bH i k + bH k i = Hv i k + Hv k i := by
  rw [bH, bH, Hv, Hv, ← sum_add_distrib, ← sum_add_distrib]; refine sum_congr rfl fun j _ => ?_
  --> j : ℕ;  x✝ : j ∈ range 12
  --> ⊢ bw j * ∑ a ∈ range (bl (bt j) (oI i)), bV (bt j) i a * bQ j k a + bw j * ∑ a ∈ range (bl (bt j) (oI k)), bV (bt j) k a * bQ j i a = bw j * ((bF (bK j)) (Vv (bt j) i)) (Vv (bu j) k) + bw j * ((bF (bK j)) (Vv (bt j) k)) (Vv (bu j) i)
  rw [← mul_add, ← mul_add]; refine congrArg _ ?_
  --> ⊢ ∑ a ∈ range (bl (bt j) (oI i)), bV (bt j) i a * bQ j k a + ∑ a ∈ range (bl (bt j) (oI k)), bV (bt j) k a * bQ j i a = ((bF (bK j)) (Vv (bt j) i)) (Vv (bu j) k) + ((bF (bK j)) (Vv (bt j) k)) (Vv (bu j) i)
  have t (n) (c d : ℕ → ℝ) : ∑ a ∈ range n, c a * (if a < n then d a else 0) = ∑ a ∈ range n, c a * d a :=
    sum_congr rfl fun a ha => by rw [if_pos (mem_range.1 ha)]
  simp only [Vv_eq, ← bil_lc, bQ, bP, bD_eq, e, t, bB_eq h]
  by_cases u : bu j = bt j
  --> u : bu j = bt j  ⊢ (long)
  · simp only [u, if_true]; exact tri_two (fun a b => bF (bK j) (ao (aL (oI k) a)) (ao (aL (oI k) b))) (fun a b => bF_comm _ _ _) _ _ _
  --> u : ¬bu j = bt j  ⊢ (long)
  · simp only [u, if_false]
theorem oI_lt (v : Vec.Facts) {i} (hi : i < nOb) : oI i < 4 := (v.1.2.2 i hi).1
theorem lc_bW (v : Vec.Facts) {i n} (hn : nP (oI i) ≤ n) (z) : lc (oI i) n (bW z i) = msk (oI i) (bp z i) :=
  (lc_ite hn).trans (lc_msk v le_rfl _)
theorem bn_le (o : Obd.Facts) {r} (hr : r < 4) (z) : nP r ≤ bn z r ∧ bn z r ≤ bT r := by
  have := o.2.1 r hr; unfold bn; /-> this : nP r ≤ bM r ∧ bM r ≤ bT r ∧ bT r ≤ bE r  ⊢ (nP r ≤ if z = 0 then bT r else bM r) ∧ (if z = 0 then bT r else bM r) ≤ bT r -/ split_ifs <;> omega
theorem lc_bG (v : Vec.Facts) (o : Obd.Facts) {z i n} (hi : i < nOb) (hn : bn z (oI i) ≤ n) : lc (oI i) n (bG z i) = gv z i := by
  have k := (bn_le o (oI_lt v hi) z).1.trans hn
  --> k : nP (oI i) ≤ n
  unfold bG; rw [lc_sub, lc_add, lc_bW v k, lc_oE v hi k, lc_ite hn]; /-> ⊢ phi i + lc (oI i) (bn z (oI i)) (bx z i) - msk (oI i) (bp z i) = gv z i -/ rfl
theorem gv_on (h : Bas.Facts) (v : Vec.Facts) (o : Obd.Facts) {z i j} (hz : z ≠ 2) (hj : j < nOb) (hi : i < nOb) : ⟪phi j, gv z i⟫ = if j = i then 1 else 0 := by
  have r := oI_lt v hi
  --> r : oI i < 4
  have k := (bn_le o r z).2
  --> k : bn z (oI i) ≤ bT (oI i)
  rw [gv, inner_sub_right, inner_add_right, lo_on h v j hj i hi, add_sub_assoc, add_eq_left, sub_eq_zero, msk, vec, (lo_on h v).inner_sum _ hj]
  --> ⊢ ⟪phi j, Xv z i⟫ = if oI j = oI i then bp z i j else 0
  split_ifs with e
  --> e : oI j = oI i  ⊢ ⟪phi j, Xv z i⟫ = bp z i j
  · rw [bp, if_neg hz, if_pos e, ← ov_ap, Xv, ← lin_lc]; refine sum_congr rfl fun a ha => congrArg _ ?_
    --> a : ℕ;  ha : a ∈ range (bn z (oI i))  ⊢ (ov (phi j)) (ao (aL (oI i) a)) = bO j a
    rw [bO, if_pos (by rw [e]; exact (mem_range.1 ha).trans_le k)]; simp only [bB_eq h]
    --> ⊢ (ov (phi j)) (ao (aL (oI i) a)) = ∑ x ∈ range (nP (oI j)), oE j x * ((bF 8) (ao (aL (oI j) a))) (ao (aL (oI j) x))
    rw [lin_lc, lc_oE v hj le_rfl, bF_comm, e]; /-> ⊢ (ov (phi j)) (ao (aL (oI i) a)) = ((bF 8) (phi j)) (ao (aL (oI i) a)) -/ rfl
  --> e : ¬oI j = oI i  ⊢ ⟪phi j, Xv z i⟫ = 0
  · refine (lo_irr h v hj).inner (Irr.sum r _ fun a ha _ => ?_) e
    --> a : ℕ;  ha : a < bn z (oI i);  x✝ : bx z i a ≠ 0  ⊢ Irr (oI i) (ao (aL (oI i) a))
    have := ao_irT o r (ha.trans_le k); /-> this : Irr (oI i % 4) (ao (aL (oI i) a)) -/ rwa [Nat.mod_eq_of_lt r] at this
theorem Vv_rel (v : Vec.Facts) (o : Obd.Facts) {i} (hi : i < nOb) : Vv 6 i = gv 0 i ∧ Vv 7 i = Vv 6 i - gv 1 i ∧ Vv 8 i = Vv 6 i - (0.32 : ℝ) • Vv 7 i ∧
    Vv 9 i = Vv 10 i - (2.04 : ℝ) • Vv 6 i + msk (oI i) (bp 2 i) ∧ Vv 10 i = ∑ A ∈ range 6, Vv A i := by
  have r := oI_lt v hi
  --> r : oI i < 4
  refine ⟨lc_bG v o (z := 0) hi le_rfl, ?_, ?_, ?_, ?_⟩
  --> ⊢ Vv 7 i = Vv 6 i - gv 1 i
  · rw [← lc_bG v o hi (bn_le o r 1).2]; /-> ⊢ Vv 7 i = Vv 6 i - lc (oI i) (bT (oI i)) (bG 1 i) -/ exact lc_sub _ (bT _) _ _
  --> ⊢ Vv 8 i = Vv 6 i - 0.32 • Vv 7 i
  · exact (lc_sub _ (bT _) _ _).trans (congrArg _ (lc_mul _ _ _ _))
  --> ⊢ Vv 9 i = Vv 10 i - 2.04 • Vv 6 i + msk (oI i) (bp 2 i)
  · rw [← lc_bW v (bn_le o r 0).1]
    --> ⊢ Vv 9 i = Vv 10 i - 2.04 • Vv 6 i + lc (oI i) (bn 0 (oI i)) (bW 2 i)
    exact (lc_add _ (bT _) _ _).trans (congrArg (· + _) ((lc_sub _ _ _ _).trans (congrArg _ (lc_mul _ _ _ _))))
  --> ⊢ Vv 10 i = ∑ A ∈ range 6, Vv A i
  · have a : Vv 3 i + Vv 4 i = lc (oI i) (bT (oI i)) fun a => 2 * be 3 i a := by
      rw [← lc_ite (o.2.1 _ r).2.2]; refine (lc_add _ (bE _) _ _).symm.trans (lc_congr fun a _ => ?_)
      --> a : ℕ;  x✝ : a < bE (oI i)  ⊢ bU 3 i a + bU 4 i a = if a < bT (oI i) then 2 * be 3 i a else 0
      show be 3 i a + (if a < bT (oI i) then be 3 i a else -be 3 i a) = _
      --> ⊢ (be 3 i a + if a < bT (oI i) then be 3 i a else -be 3 i a) = if a < bT (oI i) then 2 * be 3 i a else 0
      split_ifs <;> ring
    simp only [sum_range_succ, sum_range_zero, zero_add]; rw [add_assoc _ (Vv 3 i), a]
    --> ⊢ Vv 10 i = (Vv 0 i + Vv 1 i + Vv 2 i + lc (oI i) (bT (oI i)) fun a => 2 * be 3 i a) + Vv 5 i
    show lc _ (bT _) (fun a => be 0 i a + be 1 i a + be 2 i a + 2 * be 3 i a + be 4 i a) = _
    --> ⊢ (lc (oI i) (bT (oI i)) fun a => be 0 i a + be 1 i a + be 2 i a + 2 * be 3 i a + be 4 i a) = …
    simp only [lc_add]; /-> ⊢ (lc (oI i) (bT (oI i)) (be 0 i) + lc (oI i) (bT (oI i)) (be 1 i) + lc (oI i) (bT (oI i)) (be 2 i) + …) + lc (oI i) (bT (oI i)) (be 4 i) = (Vv 0 i + Vv 1 i + Vv 2 i + lc (oI i) (bT (oI i)) fun a => 2 * be 3 i a) + Vv 5 i -/ rfl
theorem vec_congr {M} {a b : ℕ → Orb} (h : ∀ i < M, a i = b i) (c) : vec M a c = vec M b c := sum_congr rfl fun i hi => by rw [h i (mem_range.1 hi)]
theorem vec_add (M) (a b : ℕ → Orb) (c) : vec M (fun i => a i + b i) c = vec M a c + vec M b c := by simp only [vec, smul_add, sum_add_distrib]
theorem vec_sub (M) (a b : ℕ → Orb) (c) : vec M (fun i => a i - b i) c = vec M a c - vec M b c := by simp only [vec, smul_sub, sum_sub_distrib]
theorem vec_smul (M) (t : ℝ) (b : ℕ → Orb) (c) : vec M (fun i => t • b i) c = t • vec M b c := by simp only [vec, smul_sum, smul_comm t]
theorem vec_sum (M n) (b : ℕ → ℕ → Orb) (c) : vec M (fun i => ∑ A ∈ range n, b A i) c = ∑ A ∈ range n, vec M (b A) c := by simp only [vec, smul_sum]; /-> ⊢ ∑ x ∈ range M, ∑ x_1 ∈ range n, c x • b x_1 x = ∑ A ∈ range n, ∑ i ∈ range M, c i • b A i -/ exact sum_comm
theorem one_core (u : Onr.Facts) (V : ℕ → Orb) (p r : Orb) (st : (1 + 0.12) * pf Ut p p ≤ (1 - 0.32 - 0.05) * kin p p + 2.04 * ⟪p, p⟫)
    (a8 : V 8 = V 6 - (0.32 : ℝ) • V 7) (a9 : ⟪p, V 9⟫ = ⟪p, V 10⟫ - 2.04 * ⟪p, V 6⟫) (a10 : V 10 = ∑ A ∈ range 6, V A) :
    ∑ j ∈ range 12, bw j * bF (bK j) (V (bt j)) (V (bu j)) + -2.04 * ⟪p + V 6, p + V 6⟫ ≤ kin (p + V 6) (p + V 6) - pf Ut (p + V 6) (p + V 6) + ⟪r, p + V 7⟫ + 1 / (8 * π * 0.32) * Dc r r := by
  have a := sum_le_sum fun A (hA : A ∈ range 6) => pfU u (mem_range.1 hA) (V 6 - (0.12 : ℝ) • p) (V A)
  --> a : ∑ i ∈ range 6, 2 * ⟪V 6 - 0.12 • p, V i⟫ ≤ ∑ i ∈ range 6, (((pf (kat i i)) (V 6 - 0.12 • p)) (V 6 - 0.12 • p) + ((pf (kat (6 + i) i)) (V i)) (V i))
  rw [← mul_sum, ← inner_sum, ← a10, sum_add_distrib, ← pf_Ut] at a
  --> a : 2 * ⟪V 6 - 0.12 • p, V 10⟫ ≤ ((pf Ut) (V 6 - 0.12 • p)) (V 6 - 0.12 • p) + ∑ x ∈ range 6, ((pf (kat (6 + x) x)) (V x)) (V x)
  have b := dual (V 8 + (0.05 : ℝ) • p) (V 9)
  --> b : 2 * ⟪V 8 + 5e-2 • p, V 9⟫ ≤ (kin (V 8 + 5e-2 • p)) (V 8 + 5e-2 • p) + ((itf cou) (V 9)) (V 9) / (2 * π)
  have c := dual ((-2 * 0.32 : ℝ) • (p + V 7)) r
  --> c : 2 * ⟪(-2 * 0.32) • (p + V 7), r⟫ ≤ (kin ((-2 * 0.32) • (p + V 7))) ((-2 * 0.32) • (p + V 7)) + ((itf cou) r) r / (2 * π)
  have d := congrArg (kin p) a8
  --> d : (kin p) (V 8) = (kin p) (V 6 - 0.32 • V 7)
  have e : 1 / (8 * π * 0.32) * Dc r r = 1 / (4 * 0.32) * (itf cou r r / (2 * π)) := by rw [Dc]; /-> ⊢ 1 / (8 * π * 0.32) * ((itf cou) r) r = 1 / (4 * 0.32) * (((itf cou) r) r / (2 * π)) -/ ring
  have g : bw 11 * bF (bK 11) (V (bt 11)) (V (bu 11)) = -1 / 0.05 * (itf cou (V 9) (V 9) / (2 * π)) := by
    show -1 / 0.05 / (2 * π) * itf cou (V 9) (V 9) = _; /-> ⊢ -1 / 5e-2 / (2 * π) * ((itf cou) (V 9)) (V 9) = -1 / 5e-2 * (((itf cou) (V 9)) (V 9) / (2 * π)) -/ ring
  rw [e, sum_range_succ, g]
  --> ⊢ ∑ x ∈ range 11, bw x * ((bF (bK x)) (V (bt x))) (V (bu x)) + -1 / 5e-2 * (((itf cou) (V 9)) (V 9) / (2 * π)) + -2.04 * ⟪p + V 6, p + V 6⟫ ≤ … + 1 / (4 * 0.32) * (((itf cou) r) r / (2 * π))
  generalize itf cou r r / (2 * π) = x at c ⊢; generalize itf cou (V 9) (V 9) / (2 * π) = y at b ⊢; clear e g
  --> x : ℝ
  --> c : 2 * ⟪(-2 * 0.32) • (p + V 7), r⟫ ≤ (kin ((-2 * 0.32) • (p + V 7))) ((-2 * 0.32) • (p + V 7)) + x
  --> y : ℝ;  b : 2 * ⟪V 8 + 5e-2 • p, V 9⟫ ≤ (kin (V 8 + 5e-2 • p)) (V 8 + 5e-2 • p) + y
  --> ⊢ … + -1 / 5e-2 * y + -2.04 * ⟪p + V 6, p + V 6⟫ ≤ … + 1 / (4 * 0.32) * x
  simp only [sum_range_succ, sum_range_zero] at a ⊢
  --> a : 2 * ⟪V 6 - 0.12 • p, V 10⟫ ≤ … + (0 + ((pf (kat (6 + 0) 0)) (V 0)) (V 0) + ((pf (kat (6 + 1) 1)) (V 1)) (V 1) + ((pf (kat (6 + 2) 2)) (V 2)) (V 2) + ((pf (kat (6 + 3) 3)) (V 3)) (V 3) + ((pf (kat (6 + 4) 4)) (V 4)) (V 4) + ((pf (kat (6 + 5) 5)) (V 5)) (V 5))
  --> ⊢ (long)
  simp only [bw, bF, bK, bt, bu, Nat.reduceLT, Nat.reduceEqDiff, ↓reduceIte]
  simp only [map_add, map_sub, map_smul, LinearMap.add_apply, LinearMap.sub_apply, LinearMap.smul_apply, smul_eq_mul, ov_ap, inner_add_left, inner_add_right, inner_sub_left, real_inner_smul_left] at a b c d ⊢
  --> a : 2 * (⟪V 6, V 10⟫ - 0.12 * ⟪p, V 10⟫) ≤ ((pf Ut) (V 6)) (V 6) - 0.12 * ((pf Ut) p) (V 6) - 0.12 * (((pf Ut) (V 6)) p - 0.12 * ((pf Ut) p) p) + …
  --> b : 2 * (⟪V 8, V 9⟫ + 5e-2 * ⟪p, V 9⟫) ≤ (kin (V 8)) (V 8) + 5e-2 * (kin p) (V 8) + 5e-2 * ((kin (V 8)) p + 5e-2 * (kin p) p) + y
  --> c : 2 * (-2 * 0.32 * (⟪p, r⟫ + ⟪V 7, r⟫)) ≤ -2 * 0.32 * (-2 * 0.32 * ((kin p) p + (kin (V 7)) p) + -2 * 0.32 * ((kin p) (V 7) + (kin (V 7)) (V 7))) + x
  --> d : (kin p) (V 8) = (kin p) (V 6) - 0.32 * (kin p) (V 7)  ⊢ (long)
  linarith [kin_comm p (V 6), kin_comm p (V 7), kin_comm p (V 8), pf_comm Ut p (V 6), real_inner_comm p (V 6), real_inner_comm p r, real_inner_comm (V 7) r]
def Stage : Prop := ∀ f : Orb, (∀ i < nOb, ⟪phi i, f⟫ = 0) → (1 + 0.12) * pf Ut f f ≤ (1 - 0.32 - 0.05) * kin f f + 2.04 * ⟪f, f⟫
theorem one_body (h : Bas.Facts) (v : Vec.Facts) (u : Onr.Facts) (o : Obd.Facts) (st : Stage) (f r : Orb) :
    (dot nOb Hv fun i j => ⟪phi i, f⟫ * ⟪phi j, f⟫) + -2.04 * ⟪f, f⟫ ≤ kin f f - pf Ut f f + ⟪r, Qp nOb phi (gv 1) f⟫ + 1 / (8 * π * 0.32) * Dc r r := by
  obtain ⟨V, hV⟩ : ∃ V : ℕ → Orb, ∀ t, V t = vec nOb (Vv t) fun i => ⟪phi i, f⟫ := ⟨_, fun _ => rfl⟩
  have R := fun i (hi : i < nOb) => Vv_rel v o hi
  --> R : ∀ i < nOb, Vv 6 i = gv 0 i ∧ Vv 7 i = Vv 6 i - gv 1 i ∧ Vv 8 i = Vv 6 i - 0.32 • Vv 7 i ∧ Vv 9 i = Vv 10 i - 2.04 • Vv 6 i + msk (oI i) (bp 2 i) ∧ Vv 10 i = ∑ A ∈ range 6, Vv A i
  have p : ∀ j < nOb, ⟪phi j, f - V 6⟫ = 0 := fun j hj => by
    --> j : ℕ;  hj : j < nOb  ⊢ ⟪phi j, f - V 6⟫ = 0
    rw [hV, vec_congr fun i hi => (R i hi).1, inner_sub_right, vec, inner_sum, sum_congr rfl fun i hi => by rw [inner_smul_right, gv_on h v o (by decide) hj (mem_range.1 hi)]]
    --> ⊢ (⟪phi j, f⟫ - ∑ i ∈ range nOb, ⟪phi i, f⟫ * if j = i then 1 else 0) = 0
    simp only [mul_ite, mul_one, mul_zero, sum_ite_eq, if_pos (mem_range.2 hj), sub_self]
  have := one_core u V (f - V 6) r (st _ p) (by simp only [hV]; rw [vec_congr fun i hi => (R i hi).2.2.1, vec_sub, vec_smul]) (by
    --> ⊢ ⟪f - V 6, V 9⟫ = ⟪f - V 6, V 10⟫ - 2.04 * ⟪f - V 6, V 6⟫
    generalize f - V 6 = g at p
    --> g : Orb;  p : ∀ j < nOb, ⟪phi j, g⟫ = 0  ⊢ ⟪g, V 9⟫ = ⟪g, V 10⟫ - 2.04 * ⟪g, V 6⟫
    simp only [hV]; rw [vec_congr fun i hi => (R i hi).2.2.2.1, vec_add, vec_sub, vec_smul, inner_add_right, inner_sub_right, inner_smul_right, add_eq_left, vec, inner_sum]
    --> ⊢ ∑ i ∈ range nOb, ⟪g, ⟪phi i, f⟫ • msk (oI i) (bp 2 i)⟫ = 0
    exact sum_eq_zero fun i _ => by rw [inner_smul_right, msk, perp_vec p, mul_zero]) (by simp only [hV]; /-> ⊢ (vec nOb (Vv 10) fun i => ⟪phi i, f⟫) = ∑ x ∈ range 6, vec nOb (Vv x) fun i => ⟪phi i, f⟫ -/ rw [vec_congr fun i hi => (R i hi).2.2.2.2, vec_sum])
  --> this : ∑ j ∈ range 12, bw j * ((bF (bK j)) (V (bt j))) (V (bu j)) + -2.04 * ⟪f - V 6 + V 6, f - V 6 + V 6⟫ ≤ (kin (f - V 6 + V 6)) (f - V 6 + V 6) - ((pf Ut) (f - V 6 + V 6)) (f - V 6 + V 6) + ⟪r, f - V 6 + V 7⟫ + 1 / (8 * π * 0.32) * (Dc r) r
  have q : f - V 6 + V 7 = Qp nOb phi (gv 1) f := by rw [hV 7, vec_congr fun i hi => (R i hi).2.1, vec_sub, ← hV, sub_add_sub_cancel]; /-> ⊢ (f - vec nOb (gv 1) fun i => ⟪phi i, f⟫) = Qp nOb phi (gv 1) f -/ rfl
  rw [sub_add_cancel, q] at this
  --> this : … + -2.04 * ⟪f, f⟫ ≤ (kin f) f - ((pf Ut) f) f + ⟪r, Qp nOb phi (gv 1) f⟫ + 1 / (8 * π * 0.32) * (Dc r) r
  refine le_trans (le_of_eq (congrArg (· + _) ?_)) this
  --> ⊢ (dot nOb Hv fun i j => ⟪phi i, f⟫ * ⟪phi j, f⟫) = ∑ j ∈ range 12, bw j * ((bF (bK j)) (V (bt j))) (V (bu j))
  unfold Hv; rw [dot_sum]; refine sum_congr rfl fun j _ => ?_
  --> j : ℕ;  x✝ : j ∈ range 12
  --> ⊢ (dot nOb (fun i k => bw j * ((bF (bK j)) (Vv (bt j) i)) (Vv (bu j) k)) fun i j => ⟪phi i, f⟫ * ⟪phi j, f⟫) = …
  rw [dot_mul, hV, hV, vec, vec, bil_q]; /-> ⊢ (bw j * dot nOb (fun i k => …) fun i j => ⟪phi i, f⟫ * ⟪phi j, f⟫) = bw j * ∑ i ∈ range nOb, ∑ j_1 ∈ range nOb, ((bF (bK j)) (Vv (bt j) i)) (Vv (bu j) j_1) * (⟪phi i, f⟫ * ⟪phi j_1, f⟫) -/ rfl
end BB
end
end

-- Module Erz
section
noncomputable section
namespace BB
open QM Finset Numerics
open scoped RealInnerProductSpace Real
theorem vT_ce : vT_c = vT := by
  funext a b c d; exact cache4 vT
theorem vF_ce : vF_c = vF := by
  funext a b c d n; /-> a b c d n : ℕ  ⊢ vF_c a b c d n = vF a b c d n -/ exact cache5 vF
theorem vR_ce : vR_c = vR := by
  funext a b c d t u v; /-> a b c d t u v : ℕ  ⊢ vR_c a b c d t u v = vR a b c d t u v -/ exact cache7 vR
theorem vR_rs (a b c d t u v) : vR_c a b c d t u v = Rs (vF a b c d) (vX a b c d) t u v := by
  simp only [vR_ce, vR, vF_ce, gz_eq, Rs]
theorem vW_ce : vW_c = vW := by
  funext a b t u v m n; /-> a b t u v m n : ℕ  ⊢ vW_c a b t u v m n = vW a b t u v m n -/ exact cache7 vW
theorem vI_ce : vI_c = vI := by
  funext c d m n; exact cache4 vI
theorem vR_eq (a b t u v c d x y z) : sgn (x + y + z) (vR_c a b c d (t + x) (u + y) (v + z)) = itf (ker 12) (hg (zp a b) (zP a b) t u v) (hg (zp c d) (zP c d) x y z) := by
  rw [vR_rs, int_eq _ (zp_pos a b) (zp_pos c d), sgn_eq]
  --> ⊢ (-1) ^ (x + y + z) * Rs (vF a b c d) (vX a b c d) (t + x) (u + y) (v + z) = (-1) ^ (x + y + z) * Rs (fun n => √(π / (zp a b + zp c d)) ^ 3 * kB 12 (zp a b * zp c d / (zp a b + zp c d)) (sq3 fun k => zP a b k - zP c d k) n) (fun k => zP a b k - zP c d k) (t + x) (u + y) (v + z)
  refine congrArg _ (Rs_congr (fun n => ?_) fun k => rfl)
  --> n : ℕ  ⊢ vF a b c d n = …
  rw [vF, vT_ce, vT, kF_eq]; /-> ⊢ √(π / (zp a b + zp c d)) ^ 3 * kB 12 (vA a b c d) (vQ a b c d) n = … -/ rfl
theorem vJ_eq (a b t u v c d x y z) : vJ a b t u v c d x y z = itf (ker 12) (hg (zp a b) (zP a b) t u v) (hg (zp c d) (zP c d) x y z) := by
  rw [vJ, vR_eq, vR_eq, ker_comm, ite_self]
theorem vI_eq (c d m n) : vI c d m n = itf (ker 12) (zden c d) (zden m n) := by
  refine zlam (itf (ker 12) (zden c d)) (fun a b t u v => vW_c a b t u v c d) (fun a b t u v => ?_) m n
  --> a b t u v : ℕ  ⊢ vW_c a b t u v c d = ((itf (ker 12)) (zden c d)) (hg (zp a b) (zP a b) t u v)
  rw [vW_ce, ker_comm]
  --> ⊢ vW a b t u v c d = ((itf (ker 12)) (hg (zp a b) (zP a b) t u v)) (zden c d)
  exact zlam _ (vJ a b t u v) (vJ_eq a b t u v) c d
theorem vS_eq (c d m n) : vS c d m n = itf (ker 12) (zden c d) (zden m n) := by
  rw [vS, vI_ce, vI_eq, vI_eq, ker_comm, ite_self]
end BB
end
end

-- Module Dfu
section
noncomputable section
namespace BB
open QM Finset Numerics
open scoped RealInnerProductSpace Real
open MeasureTheory QM.HermiteGaussian QM.Gaussian
theorem two_sq {k l m s : ℝ} (hk : 0 < k) (hl : 0 < l) (hm : 0 < m) (u v x : ℝ) : ∫ y, Real.exp (-k * (y - u) ^ 2) * Real.exp (-l * (y - v) ^ 2) * Real.exp (-m * (x + s * y) ^ 2) =
    √(π / (k + l + m * s ^ 2)) * Real.exp (-(k * l / (k + l)) * (u - v) ^ 2) * Real.exp (-((k + l) * m / (k + l + m * s ^ 2)) * (x + s * ((k * u + l * v) / (k + l))) ^ 2) := by
  rw [mul_assoc, ← integral_gaussian, ← integral_sub_right_eq_self (fun y => Real.exp (-(k + l + m * s ^ 2) * y ^ 2)) ((k * u + l * v - m * s * x) / (k + l + m * s ^ 2)), ← integral_mul_const]
  --> ⊢ … = ∫ (a : ℝ), rexp (-(k + l + m * s ^ 2) * (a - (k * u + l * v - m * s * x) / (k + l + m * s ^ 2)) ^ 2) * (… * …) ∂volume
  congr 1; funext y; simp only [← Real.exp_add]; congr 1; field_simp; /-> y : ℝ  ⊢ (-(k * (y - u) ^ 2) + -(l * (y - v) ^ 2) + -(m * (x + y * s) ^ 2)) * (k + l) * (k + l + m * s ^ 2) = -((k + l) * (y * (k + l + m * s ^ 2) - (k * u + l * v - m * x * s)) ^ 2) + (-(k * l * (k + l + m * s ^ 2) * (u - v) ^ 2) + -(m * (x * (k + l) + s * (k * u + l * v)) ^ 2)) -/ ring
theorem dfK_pos {a b} (ha : 0 < a) (hb : 0 < b) : 0 < dfK a b := by unfold dfK; /-> ⊢ 0 < a + a * b / (a + b) -/ positivity
theorem gau_pt (b P) (x : Space) : gau b (pt P - x) = ∏ k : Fin 3, Real.exp (-b * (P k - x k) ^ 2) := by simp only [gau_pr, pt_ap]
theorem hG0 (p X) : hermiteGauss p ![0, 0, 0] X = gau p X := by
  rw [gau, ← hermiteGauss_zero]; congr 1; ext k; /-> k : Fin (Nat.succ 2)  ⊢ ![0, 0, 0] k = 0 k -/ fin_cases k <;> rfl
theorem colm_ecg (e) (y : Space) : colm y (ecg e) = gau (dfK (sex (es e)) (eb e)) (y - nuc (sat (es e))) •
    hg (sex (es e) + eb e) (fun k => (sex (es e) * nX (sat (es e)) k + eb e * y (Fin.ofNat 3 k)) / (sex (es e) + eb e)) 0 0 0 := by
  have a := sex_pos (es e); have b := eb_pos e
  --> a : 0 < sex (es e);  b : 0 < eb e
  ext x
  --> x : Space  ⊢ Sp.f ((colm y) (ecg e)) x = Sp.f (… • …) x
  simp only [colm_ap, ecg_ap, Sp.smul_apply, hg_ap (add_pos a b), hG0, gau_pr, pt_ap, env, gt_ap, line, pow_zero, one_mul, ← prod_mul_distrib, ← Real.exp_add, nuc_ap, Fin.ofNat_val_eq_self, dfK]
  --> ⊢ ∏ x_1, rexp (-eb e * (y.ofLp x_1 - x.ofLp x_1) ^ 2 + (-sex (es e) * (y.ofLp x_1 - nX (sat (es e)) ↑x_1) ^ 2 + -sex (es e) * (x.ofLp x_1 - nX (sat (es e)) ↑x_1) ^ 2)) = ∏ x_1, rexp (-(sex (es e) + sex (es e) * eb e / (sex (es e) + eb e)) * (y.ofLp x_1 - nX (sat (es e)) ↑x_1) ^ 2 + -(sex (es e) + eb e) * ((sex (es e) * nX (sat (es e)) ↑x_1 + eb e * y.ofLp x_1) / (sex (es e) + eb e) - x.ofLp x_1) ^ 2)
  refine prod_congr rfl fun k _ => congrArg _ ?_
  --> k : Fin 3;  x✝ : k ∈ univ
  --> ⊢ -eb e * (y.ofLp k - x.ofLp k) ^ 2 + (-sex (es e) * (y.ofLp k - nX (sat (es e)) ↑k) ^ 2 + -sex (es e) * (x.ofLp k - nX (sat (es e)) ↑k) ^ 2) = … * (y.ofLp k - nX (sat (es e)) ↑k) ^ 2 + -(sex (es e) + eb e) * ((sex (es e) * nX (sat (es e)) ↑k + eb e * y.ofLp k) / (sex (es e) + eb e) - x.ofLp k) ^ 2
  field_simp; /-> ⊢ (-(eb e * (y.ofLp k - x.ofLp k) ^ 2) + sex (es e) * (-(y.ofLp k - nX (sat (es e)) ↑k) ^ 2 + -(x.ofLp k - nX (sat (es e)) ↑k) ^ 2)) * (sex (es e) + eb e) = -(sex (es e) * (y.ofLp k - nX (sat (es e)) ↑k) ^ 2 * (sex (es e) + eb e + eb e)) + -(sex (es e) * nX (sat (es e)) ↑k + eb e * y.ofLp k - x.ofLp k * (sex (es e) + eb e)) ^ 2 -/ ring
theorem Dc_hg {p q} (hp : 0 < p) (hq : 0 < q) (P Q) : Dc (hg p P 0 0 0) (hg q Q 0 0 0) = √(π / (p + q)) ^ 3 * ∫ x, cou x * gau (p * q / (p + q)) (pt P - pt Q - x) := by
  simp only [itf_iter weight_cou, hg_ap hp, hg_ap hq]
  --> ⊢ ∫ (x : Space) (y : Space), hermiteGauss p ![0, 0, 0] (pt P - x) * hermiteGauss q ![0, 0, 0] (pt Q - y) * cou (x - y) = …
  rw [hermiteGauss_interaction hp hq weight_cou, ← integral_add_right_eq_self _ (pt Q)]
  --> ⊢ (-1) ^ (![0, 0, 0] 0 + ![0, 0, 0] 1 + ![0, 0, 0] 2) * √(π / (p + q)) ^ 3 * ∫ (x : Space), cou (x + pt Q - pt Q) * hermiteGauss (p * q / (p + q)) (![0, 0, 0] + ![0, 0, 0]) (pt P - (x + pt Q)) ∂volume = …
  simp [hG0, sub_add_eq_sub_sub_swap]
theorem trial_gau {a} (h : 0 < a) : Trial (gau a) := by
  simpa only [hG0] using trial_hermiteGauss (l := ![0, 0, 0]) h (Proper.id (E := Space))
theorem dfT_eq {a b c d} (ha : 0 < a) (hb : 0 < b) (hc : 0 < c) (hd : 0 < d) (A B) : ∫ y : Space, gau (dfK c d) (y - nuc B) * (gau (dfK a b) (y - nuc A) *
    Dc (hg (a + b) (fun k => (a * nX A k + b * y (Fin.ofNat 3 k)) / (a + b)) 0 0 0) (hg (c + d) (fun k => (c * nX B k + d * y (Fin.ofNat 3 k)) / (c + d)) 0 0 0)) = dfT a b c d A B := by
  have k1 := dfK_pos ha hb; have k2 := dfK_pos hc hd
  --> k1 : 0 < dfK a b;  k2 : 0 < dfK c d
  have m : 0 < dfM a b c d := by unfold dfM; /-> ⊢ 0 < (a + b) * (c + d) / (a + b + (c + d)) -/ positivity
  have al : 0 < dfA a b c d := by unfold dfA dfL; /-> ⊢ 0 < (dfK a b + dfK c d) * dfM a b c d / (dfK a b + dfK c d + dfM a b c d * (b / (a + b) - d / (c + d)) ^ 2) -/ positivity
  let s := b / (a + b) - d / (c + d)
  let X := pt fun k => dfX a b c d (nX A k) (nX B k) 0
  let F (y x : Space) := gau (dfK a b) (y - nuc A) * gau (dfK c d) (y - nuc B) * gau (dfM a b c d) (X + s • y - x)
  have T : Trial fun p : SS => F p.1 p.2 := by
    have := (((trial_gau k1).tensor (trial_gau k2)).tensor (trial_gau m)).comp
      (Proper.add_const (A := fun p : SS => ((p.1, p.1), s • p.1 - p.2)) (proper_lin _ (by intros; simp; abel) (by intros; simp [smul_sub, smul_comm s]) (by simp +contextual)) ((-nuc A, -nuc B), X))
    --> this : Trial fun x => gau (dfK a b) (((x.1, x.1), s • x.1 - x.2) + ((-nuc A, -nuc B), X)).1.1 * gau (dfK c d) (((x.1, x.1), s • x.1 - x.2) + ((-nuc A, -nuc B), X)).1.2 * gau (dfM a b c d) (((x.1, x.1), s • x.1 - x.2) + ((-nuc A, -nuc B), X)).2
    simpa only [F, Prod.mk_add_mk, ← sub_eq_add_neg, add_comm _ X, add_sub_assoc] using this
  have I (x : Space) : ∫ y, F y x = (∏ k ∈ range 3, dfE a b c d (nX A k) (nX B k)) * hermiteGauss (dfA a b c d) ![0, 0, 0] (pt (fun k => dfY a b c d (nX A k) (nX B k)) - x) := by
    simp only [F, hG0, gau_pr, prod_range, ← prod_mul_distrib, nuc_ap, pt_ap, PiLp.add_apply, PiLp.smul_apply, smul_eq_mul, X]
    --> ⊢ ∫ (y : Space), ∏ x_1, rexp (-dfK a b * (y.ofLp x_1 - nX A ↑x_1) ^ 2) * rexp (-dfK c d * (y.ofLp x_1 - nX B ↑x_1) ^ 2) * rexp (-dfM a b c d * (dfX a b c d (nX A ↑x_1) (nX B ↑x_1) 0 + s * y.ofLp x_1 - x.ofLp x_1) ^ 2) = ∏ x_1, dfE a b c d (nX A ↑x_1) (nX B ↑x_1) * rexp (-dfA a b c d * (dfY a b c d (nX A ↑x_1) (nX B ↑x_1) - x.ofLp x_1) ^ 2)
    simp only [add_sub_right_comm]
    --> ⊢ ∫ (y : Space), ∏ x_1, … * rexp (-dfM a b c d * (… - x.ofLp x_1 + s * y.ofLp x_1) ^ 2) = …
    rw [integral_prod_coord fun k y => Real.exp (-dfK a b * (y - nX A k) ^ 2) * Real.exp (-dfK c d * (y - nX B k) ^ 2) * Real.exp (-dfM a b c d * (dfX a b c d (nX A k) (nX B k) 0 - x k + s * y) ^ 2)]
    --> ⊢ ∏ k, ∫ (x_1 : ℝ), rexp (-dfK a b * (x_1 - nX A ↑k) ^ 2) * rexp (-dfK c d * (x_1 - nX B ↑k) ^ 2) * rexp (-dfM a b c d * (dfX a b c d (nX A ↑k) (nX B ↑k) 0 - x.ofLp k + s * x_1) ^ 2) = …
    refine prod_congr rfl fun k _ => (two_sq k1 k2 m _ _ _).trans ?_
    --> k : Fin 3;  x✝ : k ∈ univ
    --> ⊢ √(π / (dfK a b + dfK c d + dfM a b c d * s ^ 2)) * rexp (-(dfK a b * dfK c d / (dfK a b + dfK c d)) * (nX A ↑k - nX B ↑k) ^ 2) * rexp (-((dfK a b + dfK c d) * dfM a b c d / (dfK a b + dfK c d + dfM a b c d * s ^ 2)) * (… + s * ((dfK a b * nX A ↑k + dfK c d * nX B ↑k) / (dfK a b + dfK c d))) ^ 2) = dfE a b c d (nX A ↑k) (nX B ↑k) * rexp (-dfA a b c d * (dfY a b c d (nX A ↑k) (nX B ↑k) - x.ofLp k) ^ 2)
    refine congrArg (fun t => dfE a b c d (nX A k) (nX B k) * Real.exp (-dfA a b c d * t ^ 2)) ?_
    --> ⊢ … + … = dfY a b c d (nX A ↑k) (nX B ↑k) - x.ofLp k
    simp only [dfY, dfX, s]; /-> ⊢ (a * nX A ↑k + b * 0) / (a + b) - (c * nX B ↑k + d * 0) / (c + d) - x.ofLp k + (b / (a + b) - d / (c + d)) * … = (a * nX A ↑k + b * ((dfK a b * nX A ↑k + dfK c d * nX B ↑k) / (dfK a b + dfK c d))) / (a + b) - (c * nX B ↑k + d * ((dfK a b * nX A ↑k + dfK c d * nX B ↑k) / (dfK a b + dfK c d))) / (c + d) - x.ofLp k -/ ring
  trans √(π / (a + b + (c + d))) ^ 3 * ∫ y, ∫ x, cou x * F y x
  --> ⊢ … = √(π / (a + b + (c + d))) ^ 3 * ∫ (y : Space) (x : Space), cou x * F y x
  · rw [← integral_const_mul]; congr 1; funext y
    --> y : Space  ⊢ … = √(π / (a + b + (c + d))) ^ 3 * ∫ (x : Space), cou x * F y x
    rw [Dc_hg (add_pos ha hb) (add_pos hc hd)]; simp only [← integral_const_mul]; congr 1; funext x
    --> x : Space
    --> ⊢ gau (dfK c d) (y - nuc B) * (gau (dfK a b) (y - nuc A) * (√(π / (a + b + (c + d))) ^ 3 * (cou x * gau ((a + b) * (c + d) / (a + b + (c + d))) (((pt fun k => …) - pt fun k => …) - x)))) = √(π / (a + b + (c + d))) ^ 3 * (cou x * F y x)
    rw [show pt _ - pt _ = X + s • y by ext k; simp only [PiLp.add_apply, PiLp.sub_apply, PiLp.smul_apply, smul_eq_mul, X, pt_ap, dfX, s, Fin.ofNat_val_eq_self]; /-> k : Fin 3  ⊢ (a * nX A ↑k + b * y.ofLp k) / (a + b) - (c * nX B ↑k + d * y.ofLp k) / (c + d) = (a * nX A ↑k + b * 0) / (a + b) - (c * nX B ↑k + d * 0) / (c + d) + (b / (a + b) - d / (c + d)) * y.ofLp k -/ ring]
    --> ⊢ gau (dfK c d) (y - nuc B) * (gau (dfK a b) (y - nuc A) * (√(π / (a + b + (c + d))) ^ 3 * (cou x * gau … (X + s • y - x)))) = …
    simp only [F, dfM]; /-> ⊢ … = √(π / (a + b + (c + d))) ^ 3 * (cou x * (gau (dfK a b) (y - nuc A) * gau (dfK c d) (y - nuc B) * gau ((a + b) * (c + d) / (a + b + (c + d))) (X + s • y - x))) -/ ring
  --> ⊢ √(π / (a + b + (c + d))) ^ 3 * ∫ (y : Space) (x : Space), cou x * F y x = dfT a b c d A B
  rw [integral_integral_swap ((weight_cou.comp Onto.snd).mul_rapid T.rapid).integrable]
  --> ⊢ √(π / (a + b + (c + d))) ^ 3 * ∫ (y : Space) (x : Space), cou y * F x y = dfT a b c d A B
  simp only [integral_const_mul, I, mul_left_comm (cou _)]
  --> ⊢ √(π / (a + b + (c + d))) ^ 3 * ((∏ k ∈ range 3, dfE a b c d (nX A k) (nX B k)) * ∫ (a_1 : Space), cou a_1 * hermiteGauss (dfA a b c d) ![0, 0, 0] ((pt fun k => dfY a b c d (nX A k) (nX B k)) - a_1)) = dfT a b c d A B
  have := hermiteGauss_coulomb (C := 0) (l := ![0, 0, 0]) (P := pt fun k => dfY a b c d (nX A k) (nX B k)) al
  --> this : ∫ (x : Space), 1 / ‖x - 0‖ * hermiteGauss (dfA a b c d) ![0, 0, 0] ((pt fun k => dfY a b c d (nX A k) (nX B k)) - x) = 2 * π / dfA a b c d * hermiteCoulomb 0 (dfA a b c d) ![0, 0, 0] ((pt fun k => dfY a b c d (nX A k) (nX B k)) - 0)
  simp only [sub_zero, one_div, hermiteCoulomb_zero, pow_zero, one_mul] at this
  --> this : ∫ (x : Space), ‖x‖⁻¹ * … = 2 * π / dfA a b c d * boys 0 (dfA a b c d * (….ofLp 0 ^ 2 + (pt fun k => dfY a b c d (nX A k) (nX B k)).ofLp 1 ^ 2 + (pt fun k => dfY a b c d (nX A k) (nX B k)).ofLp 2 ^ 2))
  simp only [cou, this, dfT, sum_range_succ, sum_range_zero, zero_add]; rfl
theorem dfu_eq (A B) : dfu A B = trD (chi A) (chi B) := by
  have q (e f) : trD (ecg e) (ecg f) = dfu0 e f := by
    simp only [trD_ap, colm_ecg, map_smul, LinearMap.smul_apply, smul_eq_mul]
    --> ⊢ ∫ (y : Space), gau (dfK (sex (es f)) (eb f)) (y - nuc (sat (es f))) * (gau (dfK (sex (es e)) (eb e)) (y - nuc (sat (es e))) * (Dc (hg (sex (es e) + eb e) (fun k => (sex (es e) * nX (sat (es e)) k + eb e * y.ofLp (Fin.ofNat 3 k)) / (sex (es e) + eb e)) 0 0 0)) (hg (sex (es f) + eb f) (fun k => (sex (es f) * nX (sat (es f)) k + eb f * y.ofLp (Fin.ofNat 3 k)) / (sex (es f) + eb f)) 0 0 0)) = dfu0 e f
    exact dfT_eq (sex_pos _) (eb_pos _) (sex_pos _) (eb_pos _) _ _
  simp only [chi, bil_sum, q, dfu]
end BB
end
end

-- Module Tai
def Tai.Facts : Prop :=
  ((((((306 : ℝ) * Numerics.«tG») * ((1 : ℝ) + ((1 : ℝ) / (10 : ℝ)))) * (∑ «A» ∈ Finset.range (3 : ℕ), (Numerics.«tA» «A» «A»)))) ≤ (Numerics.«tD»)) ∧
  True
section
noncomputable section
namespace BB
open QM Finset Numerics
open scoped RealInnerProductSpace Real
def zv (z A j : ℕ) : Orb := zop (tM z A) (lc (oI j) (tL (tM z A) (oI j)) (tW z A j))
def rv (A j : ℕ) : Orb := app (chi A) (phi j + gv 1 j) - msk (oI j) (tS A j)
variable (h : Bas.Facts) (v : Vec.Facts) (o : Obd.Facts) {A B i j : ℕ}
include v o in
theorem rv_eq (hA : A < 3) (hj : j < nOb) : rv A j = ∑ z ∈ range 2, zv z A j := by
  rw [sum_range_succ, sum_range_one]; unfold zv tW
  --> ⊢ rv A j = (zop (tM 0 A)) (lc (oI j) (tL (tM 0 A) (oI j)) fun a => if 0 = 0 then oE j a + bG 1 j a else -1 * ∑ i ∈ range nOb, if oI i = oI j then tS A j i * oE i a else 0) + (zop (tM 1 A)) (lc (oI j) (tL (tM 1 A) (oI j)) fun a => if 1 = 0 then oE j a + bG 1 j a else -1 * ∑ i ∈ range nOb, if oI i = oI j then tS A j i * oE i a else 0)
  simp only [tM, tL, zop, if_true, one_ne_zero, if_false, if_pos hA, lt_irrefl]
  --> ⊢ rv A j = (app (chi A)) (lc (oI j) (bM (oI j)) fun a => oE j a + bG 1 j a) + LinearMap.id (lc (oI j) (nP (oI j)) fun a => …)
  rw [lc_add, lc_mul, lc_msk v le_rfl, lc_oE v hj (o.2.1 _ (oI_lt v hj)).1, lc_bG v o (z := 1) (n := bM (oI j)) hj le_rfl, LinearMap.id_apply, neg_one_smul, rv, sub_eq_add_neg]
include h in
theorem tV_eq {m n r a b} (ha : a < tL m r) (hb : b < tL n r) : tV m n r a b = Dc (zop m (ao (aL r a))) (zop n (ao (aL r b))) := by
  rw [tV, if_pos ⟨ha, hb⟩, vS_eq, ker_cou h]; /-> ⊢ ((itf cou) (zden m (aL r a))) (zden n (aL r b)) = (Dc ((zop m) (ao (aL r a)))) ((zop n) (ao (aL r b))) -/ rfl
include h v o
theorem tK_eq (hA : A < 3) (hB : B < 3) (hi : i < nOb) (hj : j < nOb) (e : oI i = oI j) : tK A B i j = Dc (rv A i) (rv B j) := by
  rw [rv_eq v o hA hi, map_sum, LinearMap.sum_apply]; refine sum_congr rfl fun z _ => ?_
  --> z : ℕ;  x✝ : z ∈ range 2
  --> ⊢ ∑ a ∈ range (tL (tM z A) (oI i)), tW z A i a * tZ B (tM z A) j a = (Dc (zv z A i)) (rv B j)
  refine Eq.trans (sum_congr rfl fun a ha => congrArg _ ?_) (lin_lc (Dc.flip (rv B j) ∘ₗ zop (tM z A)) _ _ _)
  --> a : ℕ;  ha : a ∈ range (tL (tM z A) (oI i))
  --> ⊢ tZ B (tM z A) j a = ((LinearMap.flip Dc) (rv B j) ∘ₗ zop (tM z A)) (ao (aL (oI i) a))
  rw [e, mem_range] at ha
  --> ha : a < tL (tM z A) (oI j)
  rw [tZ, if_pos ha, LinearMap.comp_apply, LinearMap.flip_apply, rv_eq v o hB hj, map_sum, e]; refine sum_congr rfl fun y _ => ?_
  --> y : ℕ;  x✝ : y ∈ range 2  ⊢ tJ y B (tM z A) j a = (Dc ((zop (tM z A)) (ao (aL (oI j) a)))) (zv y B j)
  exact Eq.trans (sum_congr rfl fun b hb => congrArg _ (tV_eq h ha (mem_range.1 hb))) (lin_lc (Dc (zop (tM z A) (ao (aL (oI j) a))) ∘ₗ zop (tM y B)) _ _ _)
theorem tA_eq (hA : A < 3) (hB : B < 3) : tA A B = tau nOb phi (chi A) (chi B) := by
  rw [tA, tau, dfu_eq]; refine congrArg _ (sum_congr rfl fun j hj => ?_)
  --> j : ℕ;  hj : j ∈ range nOb  ⊢ tU j A B = (Dc ((app (chi A)) (phi j))) ((app (chi B)) (phi j))
  have l {A a : ℕ} (hA : A < 3) (ha : a ∈ range (nP (oI j))) : a < tL A (oI j) := by
    rw [tL, if_pos hA]; /-> ⊢ a < bM (oI j) -/ exact (mem_range.1 ha).trans_le (o.2.1 _ (oI_lt v (mem_range.1 hj))).1
  rw [← lc_oE v (mem_range.1 hj) le_rfl]
  --> ⊢ tU j A B = (Dc ((app (chi A)) (lc (oI j) (nP (oI j)) (oE j)))) ((app (chi B)) (lc (oI j) (nP (oI j)) (oE j)))
  refine Eq.trans (sum_congr rfl fun a ha => congrArg _ (sum_congr rfl fun b hb => congrArg _ ?_)) (bil_lc (Dc.compl₁₂ (app (chi A)) (app (chi B))) _ _ _ _ _ _)
  --> a : ℕ;  ha : a ∈ range (nP (oI j));  b : ℕ;  hb : b ∈ range (nP (oI j))
  --> ⊢ tV A B (oI j) a b = ((LinearMap.compl₁₂ Dc (app (chi A)) (app (chi B))) (ao (aL (oI j) a))) (ao (aL (oI j) b))
  rw [tV_eq h (l hA ha) (l hB hb), zop, zop, if_pos hA, if_pos hB]; /-> ⊢ (Dc ((app (chi A)) (ao (aL (oI j) a)))) ((app (chi B)) (ao (aL (oI j) b))) = … -/ rfl
omit h in
theorem tC_eq (hi : i < nOb) (hj : j < nOb) (e : oI i = oI j) : tC A i j = ⟪gv 1 i, app (chi A) (gv 1 j)⟫ := by
  rw [← lc_bG v o (z := 1) (n := bM (oI i)) hi le_rfl, ← lc_bG v o (z := 1) (n := bM (oI j)) hj le_rfl, ← ov_ap]
  --> ⊢ tC A i j = (ov (lc (oI i) (bM (oI i)) (bG 1 i))) ((app (chi A)) (lc (oI j) (bM (oI j)) (bG 1 j)))
  refine Eq.trans (sum_congr rfl fun a ha => congrArg _ (sum_congr rfl fun b hb => congrArg _ ?_)) (bil_lc (ov.compl₂ (app (chi A))) _ _ _ _ _ _)
  --> a : ℕ;  ha : a ∈ range (bM (oI i));  b : ℕ;  hb : b ∈ range (bM (oI j))
  --> ⊢ tY A (oI j) a b = ((LinearMap.compl₂ ov (app (chi A))) (ao (aL (oI i) a))) (ao (aL (oI j) b))
  rw [e] at ha ⊢; rw [tY, if_pos ⟨mem_range.1 ha, mem_range.1 hb⟩, yC_eq, ← ov_ap]; /-> ha : a ∈ range (bM (oI j))  ⊢ (ov (ao (aL (oI j) a))) ((app (chi A)) (ao (aL (oI j) b))) = ((LinearMap.compl₂ ov (app (chi A))) (ao (aL (oI j) a))) (ao (aL (oI j) b)) -/ rfl
theorem tail_le (u : Onr.Facts) (st : Stage) (t : Tai.Facts) {ψ : Fk 19} (S : Sec ψ) :
    dot nOb tH (g1 phi ψ) + ∑ A ∈ range 3, dot nOb (tC A) (gA ψ A) - dot 3 tT (gB ψ) - 19 * (2.04 + tD) * ⟪ψ, ψ⟫ ≤ e1 kin ψ - e1 (pf Ut) ψ + ∑ A ∈ range 3, ⟪an2 ψ (chi A), aa phi ψ A A⟫ := by
  have a := (lo_on h v).tail v.1.1 ψ (gv 1) (fun A j => msk (oI j) (tS A j)) rv swp_chi (fun A j _ => sum_congr rfl fun i hi => by
    --> A j : ℕ;  x✝ : j < nOb;  i : ℕ;  hi : i ∈ range nOb
    --> ⊢ (fun i => ⟪gv 1 i, msk (oI j) (tS A j)⟫) i • phi i = (fun i => if oI i = oI j then tS A j i else 0) i • phi i
    refine congrArg (· • phi i) ?_
    --> ⊢ (fun i => ⟪gv 1 i, msk (oI j) (tS A j)⟫) i = (fun i => if oI i = oI j then tS A j i else 0) i
    simp only [msk, vec, inner_sum, real_inner_smul_right]
    --> ⊢ ∑ x ∈ range nOb, (if oI x = oI j then tS A j x else 0) * ⟪gv 1 i, phi x⟫ = if oI i = oI j then tS A j i else 0
    rw [sum_congr rfl fun l hl => by rw [real_inner_comm, gv_on h v o (by decide) (mem_range.1 hl) (mem_range.1 hi), mul_boole], sum_ite_eq', if_pos hi])
    (fun _ _ => rfl) (s := 10) (c := tG) (d := tD) (by norm_num) (by unfold tG; /-> ⊢ 0 ≤ 1 / (8 * π * 0.32) -/ positivity)
    (by rw [← sum_congr rfl fun A hA => tA_eq h v o (mem_range.1 hA) (mem_range.1 hA)]; /-> ⊢ 306 * tG * (1 + 1 / 10) * ∑ A ∈ range 3, tA A A ≤ tD -/ exact t.1)
    (Q := fun f => kin f f - pf Ut f f) (one_body h v u o st) ((hasI_kin ψ).1.sub (hasI_pf weight_Ut ψ).1)
  have b : dot nOb bH (g1 phi ψ) = dot nOb Hv (g1 phi ψ) := by
    have t (A : ℕ → ℕ → ℝ) : dot nOb (fun i j => A j i) (g1 phi ψ) = dot nOb A (g1 phi ψ) :=
      sum_comm.trans (sum_congr rfl fun i _ => sum_congr rfl fun j _ => congrArg _ (real_inner_comm _ _))
    have := dot_mask (mask1 h v S) fun i _ j _ e => bH_eq h e
    --> this : dot nOb (fun i j => bH i j + bH j i) (g1 phi ψ) = dot nOb (fun i j => Hv i j + Hv j i) (g1 phi ψ)
    rw [dot_add, dot_add, t bH, t Hv] at this; /-> this : dot nOb bH (g1 phi ψ) + dot nOb bH (g1 phi ψ) = dot nOb Hv (g1 phi ψ) + dot nOb Hv (g1 phi ψ) -/ linarith
  have c : dot nOb (fun i j => ∑ A ∈ range 3, tK A A i j) (g1 phi ψ) = dot nOb (fun i j => ∑ A ∈ range 3, Dc (rv A i) (rv A j)) (g1 phi ψ) :=
    dot_mask (mask1 h v S) fun i hi j hj e => sum_congr rfl fun A hA => tK_eq h v o (mem_range.1 hA) (mem_range.1 hA) hi hj e
  have d (A : ℕ) (hA : A ∈ range 3) : dot nOb (tC A) (gA ψ A) = dot nOb (fun i j => ⟪gv 1 i, app (chi A) (gv 1 j)⟫) (gA ψ A) :=
    dot_mask (mask2 h v S hA) fun i hi j hj e => tC_eq v o hi hj e
  have e : dot 3 tT (gB ψ) = dot 3 (fun A B => tG * (tau nOb phi (chi A) (chi B) + ∑ j ∈ range nOb, Dc (rv A j) (rv B j))) (gB ψ) :=
    dot_congr fun A hA B hB => by rw [tT, tA_eq h v o hA hB, sum_congr rfl fun j hj => tK_eq h v o hA hB (mem_range.1 hj) (mem_range.1 hj) rfl]
  rw [sum_congr rfl d, e]; unfold tH gA gB
  --> ⊢ (dot nOb (fun i j => bH i j - 306 * tG * ↑(1 + 10) * ∑ A ∈ range 3, tK A A i j + if i = j then tD else 0) (g1 phi ψ) + ∑ x ∈ range 3, dot nOb (fun i j => ⟪gv 1 i, (app (chi x)) (gv 1 j)⟫) fun i j => ⟪aa phi ψ i j, aa phi ψ x x⟫) - dot 3 (fun A B => tG * (tau nOb phi (chi A) (chi B) + ∑ j ∈ range nOb, (Dc (rv A j)) (rv B j))) (grm fun A => aa phi ψ A A) - 19 * (2.04 + tD) * ⟪ψ, ψ⟫ ≤ …
  rw [dot_add, dot_sub, dot_mul, dot_mul, dot_diag, b, c, ← mul_sum]
  --> ⊢ (dot nOb Hv (g1 phi ψ) - 306 * tG * ↑(1 + 10) * dot nOb (fun i j => ∑ A ∈ range 3, (Dc (rv A i)) (rv A j)) (g1 phi ψ) + tD * ∑ i ∈ range nOb, g1 phi ψ i i + …) - tG * dot 3 (fun A B => tau nOb phi (chi A) (chi B) + …) (grm fun A => aa phi ψ A A) - 19 * (2.04 + tD) * ⟪ψ, ψ⟫ ≤ …
  linarith only [a]
end BB
end
end

-- Module Fld
def Fld.Facts : Prop :=
  (((0 : ℝ) < (Numerics.«fE»)) ∧ (((3 : ℕ) ≤ (Numerics.«fm»)) ∧ ((Numerics.«fm») ≤ (Numerics.«nOb»)))) ∧
  (Numerics.psd (Numerics.«nOb») fun «i» «j» : ℕ => (Numerics.«fR» «i» «j»)) ∧
  True
section
noncomputable section
namespace BB
open QM Finset Numerics
open scoped RealInnerProductSpace Real
theorem fold_le (h : Bas.Facts) (v : Vec.Facts) (o : Obd.Facts) (u : Onr.Facts) (st : Stage) (t : Tai.Facts) (f : Fld.Facts) {ψ : Fk 19} (S : Sec ψ) :
    dot fm fA (g1 phi ψ) + ∑ A ∈ range 3, dot fm (fB A) (gA ψ A) - dot 3 fU (gB ψ) - (19 * (2.04 + tD) + 1026 * fE) * ⟪ψ, ψ⟫ ≤ e1 kin ψ - e1 (pf Ut) ψ + ∑ A ∈ range 3, ⟪an2 ψ (chi A), aa phi ψ A A⟫ := by
  refine le_trans ?_ (tail_le h v o u st t S)
  --> ⊢ … ≤ dot nOb tH (g1 phi ψ) + ∑ A ∈ range 3, dot nOb (tC A) (gA ψ A) - dot 3 tT (gB ψ) - 19 * (2.04 + tD) * ⟪ψ, ψ⟫
  have a : 0 ≤ Lf ψ nOb fH fC fT := (sum_nonneg fun u _ => fold1 (lo_on h v) v.1.1 (fun i => fx i u) fun A i => fy i u A).trans_eq (Lf_sum _ _ _ _).symm
  have b : 0 ≤ dot nOb fR (g1 phi ψ) := dot_grm f.2.1 _
  rw [dot_mask (mask1 h v S) (A := fR) fun i _ j _ e => if_pos e, dot_sub, dot_sub, dot_pad f.1.2.2] at b
  --> b : 0 ≤ dot nOb tH (g1 phi ψ) - dot nOb fH (g1 phi ψ) - dot fm fA (g1 phi ψ)
  have c (A : ℕ) (k : A ∈ range 3) : 0 ≤ dot nOb (tC A) (gA ψ A) - dot nOb (fC A) (gA ψ A) - dot fm (fB A) (gA ψ A) + fS A * gB ψ A A + 342 * fE * ⟪ψ, ψ⟫ := by
    have := leftover (ψ := ψ) (lo_on h v) f.1.1 (fD A) A
    --> this : 0 ≤ dot nOb (fD A) (gA ψ A) + (∑ i ∈ range nOb, ∑ j ∈ range nOb, fD A i j ^ 2 / (4 * fE)) * gB ψ A A + 342 * fE * ⟪ψ, ψ⟫
    rw [dot_mask (mask2 h v S k) (A := fD A) fun i _ j _ e => if_pos e, dot_sub, dot_sub, dot_pad f.1.2.2] at this
    --> this : 0 ≤ dot nOb (tC A) (gA ψ A) - dot nOb (fC A) (gA ψ A) - dot fm (fB A) (gA ψ A) + … + 342 * fE * ⟪ψ, ψ⟫
    exact this
  have d := sum_nonneg c
  --> d : 0 ≤ ∑ i ∈ range 3, (dot nOb (tC i) (gA ψ i) - dot nOb (fC i) (gA ψ i) - dot fm (fB i) (gA ψ i) + fS i * gB ψ i i + 342 * fE * ⟪ψ, ψ⟫)
  simp only [sum_add_distrib, sum_sub_distrib, sum_const, card_range, nsmul_eq_mul, Nat.cast_ofNat] at d
  --> d : 0 ≤ ∑ x ∈ range 3, dot nOb (tC x) (gA ψ x) - ∑ x ∈ range 3, dot nOb (fC x) (gA ψ x) - ∑ x ∈ range 3, dot fm (fB x) (gA ψ x) + ∑ x ∈ range 3, fS x * gB ψ x x + 3 * (342 * fE * ⟪ψ, ψ⟫)
  unfold fU; rw [dot_add, dot_add, dot_diag]; rw [Lf] at a
  --> a : 0 ≤ dot nOb fH (g1 phi ψ) + ∑ A ∈ range 3, dot nOb (fC A) (gA ψ A) + dot 3 fT (gB ψ)
  --> ⊢ … - (dot 3 tT (gB ψ) + dot 3 fT (gB ψ) + ∑ i ∈ range 3, fS i * gB ψ i i) - … ≤ …
  linarith only [a, b, d]
end BB
end
end

-- Module Poi
section
noncomputable section
namespace BB
open QM Finset Numerics
open scoped RealInnerProductSpace Real
open MeasureTheory
theorem poin {a : ℝ} (ha : 0 < a) (c : Space) (G f : Orb) (e : ∀ x, G x = Real.exp (-a * ‖x - c‖ ^ 2)) :
    a * pf G.f f f ≤ a * √(a / π) ^ 3 * ⟪f, G⟫ ^ 2 + (∫ x, G x * gradSq f.f x) / 2 := by
  have h := gaussian_poincare ha c 1 f.trial
  --> h : (2 * a * ↑1 * ∫ (x : Space), rexp (-a * ‖x - c‖ ^ 2) * Sp.f f x ^ 2) - ∑ m ∈ shellsBelow 1, 2 * a * (↑1 - ↑(m 0) - ↑(m 1) - ↑(m 2)) * (∫ (x : Space), oscillatorState (fun x => a) c m x * rexp (-(a / 2) * ‖x - c‖ ^ 2) * Sp.f f x) ^ 2 ≤ ∫ (x : Space), rexp (-a * ‖x - c‖ ^ 2) * gradSq (fun x => Sp.f f x) x
  have k (x : Space) : oscillatorState (fun _ => a) c ![0, 0, 0] x * Real.exp (-(a / 2) * ‖x - c‖ ^ 2) * f x = √(√(a / π)) ^ 3 * (f x * G x) := by
    have : Real.exp (-a * ‖x - c‖ ^ 2) = Real.exp (-(a / 2) * (x 0 - c 0) ^ 2) * Real.exp (-(a / 2) * (x 1 - c 1) ^ 2) * Real.exp (-(a / 2) * (x 2 - c 2) ^ 2) * Real.exp (-(a / 2) * ‖x - c‖ ^ 2) := by
      simp only [← Real.exp_add, nsq, PiLp.sub_apply]; /-> ⊢ rexp (-a * ((x.ofLp 0 - c.ofLp 0) ^ 2 + (x.ofLp 1 - c.ofLp 1) ^ 2 + (x.ofLp 2 - c.ofLp 2) ^ 2)) = rexp (-(a / 2) * (x.ofLp 0 - c.ofLp 0) ^ 2 + -(a / 2) * (x.ofLp 1 - c.ofLp 1) ^ 2 + -(a / 2) * (x.ofLp 2 - c.ofLp 2) ^ 2 + -(a / 2) * ((x.ofLp 0 - c.ofLp 0) ^ 2 + (x.ofLp 1 - c.ofLp 1) ^ 2 + (x.ofLp 2 - c.ofLp 2) ^ 2)) -/ exact congrArg _ (by ring)
    rw [e, this]
    --> ⊢ … = √√(a / π) ^ 3 * (Sp.f f x * (rexp (-(a / 2) * (x.ofLp 0 - c.ofLp 0) ^ 2) * rexp (-(a / 2) * (x.ofLp 1 - c.ofLp 1) ^ 2) * rexp (-(a / 2) * (x.ofLp 2 - c.ofLp 2) ^ 2) * rexp (-(a / 2) * ‖x - c‖ ^ 2)))
    simp only [oscillatorState, oscillatorMode, Fin.prod_univ_three, Matrix.cons_val, Polynomial.hermite_zero, map_one, Nat.factorial_zero, Nat.cast_one, div_one]; /-> ⊢ √√(a / π) * 1 * … * (√√(a / π) * 1 * …) * (√√(a / π) * 1 * …) * rexp (-(a / 2) * ‖x - c‖ ^ 2) * Sp.f f x = √√(a / π) ^ 3 * (Sp.f f x * (rexp (-(a / 2) * (x.ofLp 0 - c.ofLp 0) ^ 2) * rexp (-(a / 2) * (x.ofLp 1 - c.ofLp 1) ^ 2) * rexp (-(a / 2) * (x.ofLp 2 - c.ofLp 2) ^ 2) * rexp (-(a / 2) * ‖x - c‖ ^ 2))) -/ ring
  --> k : ∀ (x : Space), oscillatorState (fun x => a) c ![0, 0, 0] x * rexp (-(a / 2) * ‖x - c‖ ^ 2) * Sp.f f x = √√(a / π) ^ 3 * (Sp.f f x * Sp.f G x)
  rw [sum_shellsBelow] at h
  --> h : … - ∑ i ∈ range 1, ∑ j ∈ range (1 - i), ∑ k ∈ range (1 - i - j), 2 * a * (↑1 - ↑(![i, j, k] 0) - ↑(![i, j, k] 1) - ↑(![i, j, k] 2)) * (∫ (x : Space), oscillatorState (fun x => a) c ![i, j, k] x * rexp (-(a / 2) * ‖x - c‖ ^ 2) * Sp.f f x) ^ 2 ≤ …
  simp only [sum_range_one, Nat.sub_zero, k, ← e, Matrix.cons_val, Nat.cast_zero, Nat.cast_one, sub_zero, mul_one] at h
  --> h : (2 * a * ∫ (x : Space), Sp.f G x * Sp.f f x ^ 2) - 2 * a * (∫ (x : Space), √√(a / π) ^ 3 * (Sp.f f x * Sp.f G x)) ^ 2 ≤ ∫ (x : Space), Sp.f G x * gradSq (fun x => Sp.f f x) x
  rw [integral_const_mul, ← inner_tr, mul_pow, pow_right_comm, Real.sq_sqrt (Real.sqrt_nonneg _)] at h
  --> h : … - 2 * a * (√(a / π) ^ 3 * ⟪f, G⟫ ^ 2) ≤ …
  rw [pf_apply G.trial.weight]; simp only [← sq]; /-> ⊢ a * ∫ (x : Space), Sp.f G x * Sp.f f x ^ 2 ≤ … -/ linarith
theorem poin_sum (n) (a w : ℕ → ℝ) (c : ℕ → Space) (G : ℕ → Orb) (ha : ∀ s, 0 < a s) (hw : ∀ s < n, 0 < w s) (e : ∀ s x, G s x = Real.exp (-a s * ‖x - c s‖ ^ 2))
    {t} (ht : ∀ x, ∑ s ∈ range n, w s * G s x ≤ t) (f : Orb) :
    ∑ s ∈ range n, w s * a s * pf (G s).f f f ≤ ∑ s ∈ range n, w s * a s * √(a s / π) ^ 3 * ⟪f, G s⟫ ^ 2 + t * kin f f := by
  have i (s : ℕ) : Integrable fun x => w s * (G s x * gradSq f.f x) := ((G s).trial.weight.mul_rapid (Rapid.gradSq f.trial)).integrable.const_mul _
  have k : ∑ s ∈ range n, w s * (∫ x, G s x * gradSq f.f x) ≤ t * ∫ x, gradSq f.f x := by
    simp only [← integral_const_mul]; rw [← integral_finset_sum _ fun s _ => i s]
    --> ⊢ ∫ (a : Space), ∑ i ∈ range n, w i * (Sp.f (G i) a * gradSq (Sp.f f) a) ≤ ∫ (a : Space), t * gradSq (Sp.f f) a
    refine integral_mono (integrable_finset_sum _ fun s _ => i s) ((Growth.integrable_gradSq f.trial).const_mul _) fun x => ?_
    --> x : Space  ⊢ ∑ i ∈ range n, w i * (Sp.f (G i) x * gradSq (Sp.f f) x) ≤ t * gradSq (Sp.f f) x
    simp only [← mul_assoc, ← sum_mul]; /-> ⊢ (∑ i ∈ range n, w i * Sp.f (G i) x) * gradSq (Sp.f f) x ≤ t * gradSq (Sp.f f) x -/ exact mul_le_mul_of_nonneg_right (ht x) (sum_nonneg fun _ _ => sq_nonneg _)
  have := sum_le_sum fun s (hs : s ∈ range n) => mul_le_mul_of_nonneg_left (poin (ha s) (c s) (G s) f (e s)) (hw s (mem_range.1 hs)).le
  --> this : ∑ i ∈ range n, w i * (a i * ((pf (Sp.f (G i))) f) f) ≤ ∑ i ∈ range n, w i * (a i * √(a i / π) ^ 3 * ⟪f, G i⟫ ^ 2 + (∫ (x : Space), Sp.f (G i) x * gradSq (Sp.f f) x) / 2)
  simp only [mul_add, sum_add_distrib, ← mul_assoc, ← mul_div_assoc, ← sum_div] at this
  --> this : ∑ x ∈ range n, w x * a x * ((pf (Sp.f (G x))) f) f ≤ ∑ x ∈ range n, w x * a x * √(a x / π) ^ 3 * ⟪f, G x⟫ ^ 2 + (∑ i ∈ range n, w i * ∫ (x : Space), Sp.f (G i) x * gradSq (Sp.f f) x) / 2
  rw [kin_self]; /-> ⊢ … ≤ … + t * ((∫ (x : Space), gradSq (Sp.f f) x) / 2) -/ linarith
end BB
end
end

-- Module Oct
def Oct.Facts : Prop :=
  (∀ «s» : ℕ, «s» < Numerics.«sT» → (∀ «j» : ℕ, «j» < (2 : ℕ) → (∀ «k» : ℕ, «k» < (3 : ℕ) → (((Numerics.«sr» «j» «s») ≤ ((Numerics.«sx» «s» «k») ^ (2 : ℕ))) ∧ (((Numerics.«sr» «j» «s») ≤ (((1073741824 : ℕ) - (Numerics.«sx» «s» «k»)) ^ (2 : ℕ))) ∧ ((Numerics.«sx» «s» «k») ≤ … (the rest restates the numerics in Lean)
section
noncomputable section
namespace BB
open QM Finset Numerics
open scoped RealInnerProductSpace Real
def sG (j s : ℕ) (u v w : ℝ) : ℝ := sw j s * Real.exp (-sb s * ((u - sx s 0) ^ 2 + (v - sx s 1) ^ 2 + (w - sx s 2) ^ 2))
def sF (j : ℕ) (u v w : ℝ) : ℝ := ∑ s ∈ range sT, sG j s u v w
def Ins (x h : ℕ) (u : ℝ) : Prop := x ≤ u ∧ u ≤ x + 2 * h
theorem sb_pos (s) : 0 < sb s := div_pos (pos_pos _) (by norm_num)
theorem sG_far {j s} {u v w : ℝ} (h : sr j s ≤ (u - sx s 0) ^ 2 + (v - sx s 1) ^ 2 + (w - sx s 2) ^ 2) : sG j s u v w ≤ sY j s :=
  mul_le_mul (le_max_left _ _) (Real.exp_le_exp.2 (mul_le_mul_of_nonpos_left h (neg_nonpos.2 (sb_pos s).le))) (Real.exp_pos _).le (le_max_right _ _)
theorem Ins.far {x h u} (k : Ins x h u) (p : ℕ) : (sD p x h : ℝ) ≤ (u - p) ^ 2 := by
  obtain ⟨a, b⟩ := k; simp only [sD]; generalize e : x - p + (p - (x + 2 * h)) = d
  --> a : ↑x ≤ u;  b : u ≤ ↑x + 2 * ↑h;  d : ℕ;  e : x - p + (p - (x + 2 * h)) = d
  --> ⊢ ↑(d * d) ≤ (u - ↑p) ^ 2
  have : d = 0 ∨ x = p + d ∨ p = x + 2 * h + d := by omega
  have n := Nat.cast_nonneg (α := ℝ) d; clear e
  --> n : 0 ≤ ↑d
  rcases this with rfl | rfl | rfl
  --> n : 0 ≤ ↑0  ⊢ ↑(0 * 0) ≤ (u - ↑p) ^ 2
  · simp [sq_nonneg]
  --> a : ↑(p + d) ≤ u;  b : u ≤ ↑(p + d) + 2 * ↑h
  all_goals push_cast at *; nlinarith
theorem Ins.abs {x h u} (k : Ins x h u) : |u - ((x + h : ℕ) : ℝ)| ≤ h := by push_cast; /-> ⊢ |u - (↑x + ↑h)| ≤ ↑h -/ exact abs_le.2 ⟨by linarith [k.1], by linarith [k.2]⟩
theorem exp_lin {u m : ℝ} (h : |u| ≤ m) : Real.exp u ≤ Real.exp m - m + u := …  -- left out, as it's proved elsewhere
theorem abs_ml {p h : ℝ} (a : |p| ≤ h) (x : ℝ) : -(|x| * h) ≤ x * p ∧ x * p ≤ |x| * h :=
  abs_le.1 (by rw [abs_mul]; gcongr)
theorem sE_le {b h p q r : ℝ} (w x y z : ℝ) (hb : 0 < b) (hp : |p| ≤ h) (hq : |q| ≤ h) (hr : |r| ≤ h) :
    w * Real.exp (-2 * b * (x * p + y * q + z * r) - b * (p ^ 2 + q ^ 2 + r ^ 2)) ≤ w * (sE b w h x y z + -2 * b * (x * p + y * q + z * r)) := by
  simp only [sE]; split_ifs with k
  --> k : 0 < w
  --> ⊢ … ≤ w * (rexp (2 * b * h * (|x| + |y| + |z|)) - 2 * b * h * (|x| + |y| + |z|) + -2 * b * (x * p + y * q + z * r))
  · refine mul_le_mul_of_nonneg_left ((Real.exp_le_exp.2 (sub_le_self _ (by positivity))).trans (exp_lin (abs_le.2 ⟨?_, ?_⟩))) k.le
    --> ⊢ -(2 * b * h * (|x| + |y| + |z|)) ≤ -2 * b * (x * p + y * q + z * r)
    · linarith [mul_le_mul_of_nonneg_left (add_le_add_three (abs_ml hp x).2 (abs_ml hq y).2 (abs_ml hr z).2) hb.le]
    --> ⊢ -2 * b * (x * p + y * q + z * r) ≤ 2 * b * h * (|x| + |y| + |z|)
    · linarith [mul_le_mul_of_nonneg_left (add_le_add_three (abs_ml hp x).1 (abs_ml hq y).1 (abs_ml hr z).1) hb.le]
  --> k : ¬0 < w  ⊢ … ≤ w * (1 - 3 * b * h ^ 2 + -2 * b * (x * p + y * q + z * r))
  · refine mul_le_mul_of_nonpos_left (le_trans ?_ (Real.add_one_le_exp _)) (not_lt.1 k)
    --> ⊢ 1 - 3 * b * h ^ 2 + -2 * b * (x * p + y * q + z * r) ≤ -2 * b * (x * p + y * q + z * r) - b * (p ^ 2 + q ^ 2 + r ^ 2) + 1
    have s : ∀ {p : ℝ}, |p| ≤ h → p ^ 2 ≤ h ^ 2 := fun a => sq_le_sq' (abs_le.1 a).1 (abs_le.1 a).2
    linarith [mul_le_mul_of_nonneg_left (add_le_add_three (s hp) (s hq) (s hr)) hb.le]
theorem sP_eq (s j x y z h) : sP s j x y z h ≤ s ∧ ∀ g : ℕ → ℝ, ∑ t ∈ range (sP s j x y z h), se j t x y z h * g t = ∑ t ∈ range s, se j t x y z h * g t := by
  induction s with
  --> ⊢ sP 0 j x y z h ≤ 0 ∧ ∀ (g : ℕ → ℝ), ∑ t ∈ range (sP 0 j x y z h), se j t x y z h * g t = ∑ t ∈ range 0, se j t x y z h * g t
  | zero => rw [sP]; /-> ⊢ (if 0 = 0 then 0 else if sr j (0 - 1) ≤ sQ (0 - 1) x y z h then sP (0 - 1) j x y z h else 0) ≤ 0 ∧ ∀ (g : ℕ → ℝ), ∑ t ∈ range (if 0 = 0 then 0 else if sr j (0 - 1) ≤ sQ (0 - 1) x y z h then sP (0 - 1) j x y z h else 0), se j t x y z h * g t = ∑ t ∈ range 0, se j t x y z h * g t -/ simp
  | succ s k =>
    --> k : sP s j x y z h ≤ s ∧ ∀ (g : ℕ → ℝ), ∑ t ∈ range (sP s j x y z h), se j t x y z h * g t = ∑ t ∈ range s, se j t x y z h * g t
    --> ⊢ sP (s + 1) j x y z h ≤ s + 1 ∧ ∀ (g : ℕ → ℝ), ∑ t ∈ range (sP (s + 1) j x y z h), se j t x y z h * g t = ∑ t ∈ range (s + 1), se j t x y z h * g t
    rw [sP, if_neg s.succ_ne_zero, Nat.add_sub_cancel]; split_ifs with e
    --> e : sr j s ≤ sQ s x y z h
    --> ⊢ sP s j x y z h ≤ s + 1 ∧ ∀ (g : ℕ → ℝ), ∑ x_1 ∈ range (sP s j x y z h), se j x_1 x y z h * g x_1 = ∑ x_1 ∈ range (s + 1), se j x_1 x y z h * g x_1
    · exact ⟨k.1.trans s.le_succ, fun g => by rw [k.2, sum_range_succ, se, if_pos e]; /-> g : ℕ → ℝ  ⊢ ∑ t ∈ range s, se j t x y z h * g t = ∑ x_1 ∈ range s, se j x_1 x y z h * g x_1 + 0 * g s -/ simp⟩
    --> e : ¬sr j s ≤ sQ s x y z h
    --> ⊢ s + 1 ≤ s + 1 ∧ ∀ (g : ℕ → ℝ), ∑ x_1 ∈ range (s + 1), se j x_1 x y z h * g x_1 = ∑ x_1 ∈ range (s + 1), se j x_1 x y z h * g x_1
    · simp
theorem sA_eq (j x y z h k) : ∀ s < k, ∀ v a b c, sA k s j x y z h v a b c = v + ∑ s ∈ range s, se j s x y z h * sE (sb s) (sw j s) h (sd s 0 (x + h)) (sd s 1 (y + h)) (sd s 2 (z + h))
    + 2 * h * (|a + ∑ s ∈ range s, se j s x y z h * (sb s * sd s 0 (x + h))| + |b + ∑ s ∈ range s, se j s x y z h * (sb s * sd s 1 (y + h))| + |c + ∑ s ∈ range s, se j s x y z h * (sb s * sd s 2 (z + h))|) := by
  induction k with
  --> ⊢ ∀ s < 0, ∀ (v a b c : ℝ), sA 0 s j x y z h v a b c = …
  | zero => simp
  | succ k i =>
    --> i : ∀ s < k, ∀ (v a b c : ℝ), sA k s j x y z h v a b c = v + ∑ s ∈ range s, se j s x y z h * sE (sb s) (sw j s) (↑h) (sd s 0 (x + h)) (sd s 1 (y + h)) (sd s 2 (z + h)) + 2 * ↑h * (|a + ∑ s ∈ range s, se j s x y z h * (sb s * sd s 0 (x + h))| + |b + ∑ s ∈ range s, se j s x y z h * (sb s * sd s 1 (y + h))| + |c + ∑ s ∈ range s, se j s x y z h * (sb s * sd s 2 (z + h))|)
    --> ⊢ ∀ s < k + 1, ∀ (v a b c : ℝ), sA (k + 1) s j x y z h v a b c = …
    intro s l v a b c; rw [sA]; simp only [k.succ_ne_zero, if_false, Nat.add_sub_cancel]
    --> s : ℕ;  l : s < k + 1;  v a b c : ℝ  ⊢ (long)
    cases s with
    --> l : 0 < k + 1  ⊢ (long)
    | zero => simp
    | succ s =>
      --> l : s + 1 < k + 1  ⊢ (long)
      have p := sP_eq s j x y z h
      --> p : sP s j x y z h ≤ s ∧ ∀ (g : ℕ → ℝ), ∑ t ∈ range (sP s j x y z h), se j t x y z h * g t = ∑ t ∈ range s, se j t x y z h * g t
      --> ⊢ (long)
      simp only [s.succ_ne_zero, if_false, Nat.add_sub_cancel]; rw [i _ (by omega)]
      have r (a b c : ℝ) : a + b + c = a + (c + b) := by ring
      simp only [p.2, sum_range_succ, ← r]; simp only [se, sq, mul_assoc]
theorem sL_le (j) {x y z h u v w} (a : Ins x h u) (b : Ins y h v) (c : Ins z h w) : sF j u v w ≤ sL j x y z h + ∑ s ∈ range sT, sY j s := by
  have : ∀ s ∈ range sT, sG j s u v w ≤ sY j s + se j s x y z h * sE (sb s) (sw j s) h (sd s 0 (x + h)) (sd s 1 (y + h)) (sd s 2 (z + h))
      + se j s x y z h * (sb s * sd s 0 (x + h)) * (-2 * (u - ((x + h : ℕ) : ℝ))) + se j s x y z h * (sb s * sd s 1 (y + h)) * (-2 * (v - ((y + h : ℕ) : ℝ)))
      + se j s x y z h * (sb s * sd s 2 (z + h)) * (-2 * (w - ((z + h : ℕ) : ℝ))) := fun s _ => by
    --> s : ℕ;  x✝ : s ∈ range sT
    --> ⊢ sG j s u v w ≤ sY j s + se j s x y z h * sE (sb s) (sw j s) (↑h) (sd s 0 (x + h)) (sd s 1 (y + h)) (sd s 2 (z + h)) + se j s x y z h * (sb s * sd s 0 (x + h)) * (-2 * (u - ↑(x + h))) + se j s x y z h * (sb s * sd s 1 (y + h)) * (-2 * (v - ↑(y + h))) + se j s x y z h * (sb s * sd s 2 (z + h)) * (-2 * (w - ↑(z + h)))
    unfold se; split_ifs with k
    --> k : sr j s ≤ sQ s x y z h
    --> ⊢ sG j s u v w ≤ sY j s + 0 * … + 0 * (sb s * sd s 0 (x + h)) * (-2 * (u - ↑(x + h))) + 0 * (sb s * sd s 1 (y + h)) * (-2 * (v - ↑(y + h))) + 0 * (sb s * sd s 2 (z + h)) * (-2 * (w - ↑(z + h)))
    · simp only [zero_mul, add_zero]; refine sG_far (le_trans ?_ (add_le_add_three (a.far _) (b.far _) (c.far _))); /-> ⊢ ↑(sr j s) ≤ ↑(sD (sx s 0) x h) + ↑(sD (sx s 1) y h) + ↑(sD (sx s 2) z h) -/ exact_mod_cast k
    --> k : ¬sr j s ≤ sQ s x y z h  ⊢ (long)
    have t := mul_le_mul_of_nonneg_left (sE_le (sw j s) (sd s 0 (x + h)) (sd s 1 (y + h)) (sd s 2 (z + h)) (sb_pos s) a.abs b.abs c.abs)
      (Real.exp_pos (-sb s * (sd s 0 (x + h) ^ 2 + sd s 1 (y + h) ^ 2 + sd s 2 (z + h) ^ 2))).le
    have n : 0 ≤ sY j s := by unfold sY; /-> ⊢ 0 ≤ max (sw j s) 0 * rexp (-sb s * ↑(sr j s)) -/ positivity
    refine le_trans (le_of_eq ?_) (t.trans (by linarith))
    --> ⊢ sG j s u v w = rexp (-sb s * (sd s 0 (x + h) ^ 2 + sd s 1 (y + h) ^ 2 + sd s 2 (z + h) ^ 2)) * (sw j s * rexp (-2 * sb s * (sd s 0 (x + h) * (u - ↑(x + h)) + sd s 1 (y + h) * (v - ↑(y + h)) + sd s 2 (z + h) * (w - ↑(z + h))) - sb s * ((u - ↑(x + h)) ^ 2 + (v - ↑(y + h)) ^ 2 + (w - ↑(z + h)) ^ 2)))
    rw [mul_left_comm, ← Real.exp_add, sG]; congr 2; unfold sd; /-> ⊢ -sb s * ((u - ↑(sx s 0)) ^ 2 + (v - ↑(sx s 1)) ^ 2 + (w - ↑(sx s 2)) ^ 2) = -sb s * ((↑(x + h) - ↑(sx s 0)) ^ 2 + (↑(y + h) - ↑(sx s 1)) ^ 2 + (↑(z + h) - ↑(sx s 2)) ^ 2) + (-2 * sb s * ((↑(x + h) - ↑(sx s 0)) * (u - ↑(x + h)) + (↑(y + h) - ↑(sx s 1)) * (v - ↑(y + h)) + (↑(z + h) - ↑(sx s 2)) * (w - ↑(z + h))) - …) -/ ring
  have := sum_le_sum this
  --> this : ∑ i ∈ range sT, sG j i u v w ≤ ∑ i ∈ range sT, (sY j i + se j i x y z h * sE (sb i) (sw j i) (↑h) (sd i 0 (x + h)) (sd i 1 (y + h)) (sd i 2 (z + h)) + se j i x y z h * (sb i * sd i 0 (x + h)) * (-2 * (u - ↑(x + h))) + se j i x y z h * (sb i * sd i 1 (y + h)) * (-2 * (v - ↑(y + h))) + se j i x y z h * (sb i * sd i 2 (z + h)) * (-2 * (w - ↑(z + h))))
  simp only [sum_add_distrib, ← sum_mul] at this; rw [sL, sA_eq _ _ _ _ _ _ _ (Nat.lt_succ_of_le (sP_eq ..).1)]; simp only [zero_add, sF, (sP_eq sT j x y z h).2]
  --> this : ∑ i ∈ range sT, sG j i u v w ≤ ∑ x ∈ range sT, sY j x + ∑ x_1 ∈ range sT, se j x_1 x y z h * sE (sb x_1) (sw j x_1) (↑h) (sd x_1 0 (x + h)) (sd x_1 1 (y + h)) (sd x_1 2 (z + h)) + (∑ i ∈ range sT, …) * (-2 * (u - ↑(x + h))) + (∑ i ∈ range sT, …) * (-2 * (v - ↑(y + h))) + (∑ i ∈ range sT, …) * (-2 * (w - ↑(z + h)))
  --> ⊢ ∑ s ∈ range sT, sG j s u v w ≤ ∑ s ∈ range sT, se j s x y z h * sE (sb s) (sw j s) (↑h) (sd s 0 (x + h)) (sd s 1 (y + h)) (sd s 2 (z + h)) + 2 * ↑h * (|∑ s ∈ range sT, se j s x y z h * (sb s * sd s 0 (x + h))| + |∑ s ∈ range sT, se j s x y z h * (sb s * sd s 1 (y + h))| + |∑ s ∈ range sT, se j s x y z h * (sb s * sd s 2 (z + h))|) + ∑ s ∈ range sT, sY j s
  linarith [(abs_ml a.abs (∑ s ∈ range sT, se j s x y z h * (sb s * sd s 0 (x + h)))).1, (abs_ml b.abs (∑ s ∈ range sT, se j s x y z h * (sb s * sd s 1 (y + h)))).1,
    (abs_ml c.abs (∑ s ∈ range sT, se j s x y z h * (sb s * sd s 2 (z + h)))).1]
theorem Ins.half {x n u} (k : Ins x (2 ^ (n + 1)) u) : ∃ a ∈ range 2, Ins (x + a * 2 ^ (n + 1)) (2 ^ n) u := by
  obtain ⟨a, b⟩ := k; rw [pow_succ] at *; generalize 2 ^ n = h at *; push_cast at b
  --> a : ↑x ≤ u;  h : ℕ;  b : u ≤ ↑x + 2 * (↑h * 2)  ⊢ ∃ a ∈ range 2, Ins (x + a * (h * 2)) h u
  rcases le_total u (x + 2 * h) with c | c
  --> c : u ≤ ↑x + 2 * ↑h
  · exact ⟨0, by simp, by constructor <;> push_cast <;> linarith⟩
  --> c : ↑x + 2 * ↑h ≤ u
  · exact ⟨1, by simp, by constructor <;> push_cast <;> linarith⟩
theorem sO_ok {n j x y z u v w} (H : sO n j x y z = 0) (a : Ins x (2 ^ n) u) (b : Ins y (2 ^ n) v) (c : Ins z (2 ^ n) w) : sF j u v w ≤ sc j := by
  induction n generalizing x y z with
  --> H : sO 0 j x y z = 0;  a : Ins x (2 ^ 0) u;  b : Ins y (2 ^ 0) v;  c : Ins z (2 ^ 0) w
  | zero => rw [sO] at H; /-> H : (if 0 = 0 then 1 else if sB j x y z (2 ^ 0) = 0 ∧ sL j x y z (2 ^ 0) < sC j then 0 else ∑ a ∈ range 2, ∑ b ∈ range 2, ∑ c ∈ range 2, sO (0 - 1) j (x + a * 2 ^ 0) (y + b * 2 ^ 0) (z + c * 2 ^ 0)) = 0 -/ simp at H
  | succ n ih =>
    --> ih : ∀ {x y z : ℕ}, sO n j x y z = 0 → Ins x (2 ^ n) u → Ins y (2 ^ n) v → Ins z (2 ^ n) w → sF j u v w ≤ sc j
    --> H : sO (n + 1) j x y z = 0;  a : Ins x (2 ^ (n + 1)) u;  b : Ins y (2 ^ (n + 1)) v
    --> c : Ins z (2 ^ (n + 1)) w
    rw [sO, if_neg (Nat.succ_ne_zero n)] at H; split_ifs at H with k
    --> k : sB j x y z (2 ^ (n + 1)) = 0 ∧ sL j x y z (2 ^ (n + 1)) < sC j;  H : 0 = 0
    · have := k.2; unfold sC at this; /-> this : sL j x y z (2 ^ (n + 1)) < sc j - ∑ s ∈ range sT, sY j s -/ linarith [sL_le j a b c]
    --> k : ¬(sB j x y z (2 ^ (n + 1)) = 0 ∧ sL j x y z (2 ^ (n + 1)) < sC j)
    --> H : ∑ a ∈ range 2, ∑ b ∈ range 2, ∑ c ∈ range 2, sO (n + 1 - 1) j (x + a * 2 ^ (n + 1)) (y + b * 2 ^ (n + 1)) (z + c * 2 ^ (n + 1)) = 0
    obtain ⟨p, hp, a⟩ := a.half; obtain ⟨q, hq, b⟩ := b.half; obtain ⟨r, hr, c⟩ := c.half
    --> p : ℕ;  hp : p ∈ range 2;  a : Ins (x + p * 2 ^ (n + 1)) (2 ^ n) u;  q : ℕ;  hq : q ∈ range 2
    --> b : Ins (y + q * 2 ^ (n + 1)) (2 ^ n) v;  r : ℕ;  hr : r ∈ range 2
    --> c : Ins (z + r * 2 ^ (n + 1)) (2 ^ n) w
    exact ih (sum_eq_zero_iff.1 (sum_eq_zero_iff.1 (sum_eq_zero_iff.1 H p hp) q hq) r hr) a b c
theorem sF_le (h : Oct.Facts) {j} (hj : j < 2) (u v w) : sF j u v w ≤ sc j := by
  have mir : ∀ k < 2, ∀ f g : ℕ → ℝ, (∀ s < sT, f s = g (sm k s)) → ∑ s ∈ range sT, f s = ∑ s ∈ range sT, g s := fun k hk f g e => by
    --> k : ℕ;  hk : k < 2;  f g : ℕ → ℝ;  e : ∀ s < sT, f s = g (sm k s)
    --> ⊢ ∑ s ∈ range sT, f s = ∑ s ∈ range sT, g s
    have H := fun s (m : s ∈ range sT) => h.2.1 k hk s (mem_range.1 m)
    --> H : ∀ s ∈ range sT, sm k s < sT ∧ sm k (sm k s) = s ∧ sa (sm k s) = sa s ∧ (∀ j < 2, sw j (sm k s) = sw j s) ∧ ↑(sx (sm k s) k) = 1073741824 - ↑(sx s k) ∧ sx (sm k s) (1 - k) = sx s (1 - k) ∧ sx (sm k s) 2 = sx s 2
    exact sum_nbij' (sm k) (sm k) (fun s m => mem_range.2 (H s m).1) (fun s m => mem_range.2 (H s m).1) (fun s m => (H s m).2.1) (fun s m => (H s m).2.1) fun s m => e s (mem_range.1 m)
  wlog a : 536870912 ≤ u generalizing u
  --> this : ∀ (u : ℝ), 536870912 ≤ u → sF j u v w ≤ sc j;  a : ¬536870912 ≤ u
  · refine (mir 0 (by simp) _ _ fun s m => ?_).trans_le (this (1073741824 - u) (by linarith))
    --> s : ℕ;  m : s < sT  ⊢ sG j s u v w = sG j (sm 0 s) (1073741824 - u) v w
    obtain ⟨-, -, p, q, r, t, z⟩ := h.2.1 0 (by simp) s m
    --> p : sa (sm 0 s) = sa s;  q : ∀ j < 2, sw j (sm 0 s) = sw j s
    --> r : ↑(sx (sm 0 s) 0) = 1073741824 - ↑(sx s 0);  t : sx (sm 0 s) (1 - 0) = sx s (1 - 0)
    --> z : sx (sm 0 s) 2 = sx s 2
    simp only [Nat.sub_zero] at t; simp only [sG, sb, p, q j hj, r, t, z]; congr 3; /-> t : sx (sm 0 s) 1 = sx s 1  ⊢ (u - ↑(sx s 0)) ^ 2 + (v - ↑(sx s 1)) ^ 2 + (w - ↑(sx s 2)) ^ 2 = (1073741824 - u - (1073741824 - ↑(sx s 0))) ^ 2 + (v - ↑(sx s 1)) ^ 2 + (w - ↑(sx s 2)) ^ 2 -/ ring
  --> a : 536870912 ≤ u
  wlog b : 536870912 ≤ v generalizing v
  --> this : ∀ (v : ℝ), 536870912 ≤ v → sF j u v w ≤ sc j;  b : ¬536870912 ≤ v
  · refine (mir 1 (by simp) _ _ fun s m => ?_).trans_le (this (1073741824 - v) (by linarith))
    --> s : ℕ;  m : s < sT  ⊢ sG j s u v w = sG j (sm 1 s) u (1073741824 - v) w
    obtain ⟨-, -, p, q, r, t, z⟩ := h.2.1 1 (by simp) s m
    --> p : sa (sm 1 s) = sa s;  q : ∀ j < 2, sw j (sm 1 s) = sw j s
    --> r : ↑(sx (sm 1 s) 1) = 1073741824 - ↑(sx s 1);  t : sx (sm 1 s) (1 - 1) = sx s (1 - 1)
    --> z : sx (sm 1 s) 2 = sx s 2
    simp only [Nat.sub_self] at t; simp only [sG, sb, p, q j hj, r, t, z]; congr 3; /-> t : sx (sm 1 s) 0 = sx s 0  ⊢ (u - ↑(sx s 0)) ^ 2 + (v - ↑(sx s 1)) ^ 2 + (w - ↑(sx s 2)) ^ 2 = (u - ↑(sx s 0)) ^ 2 + (1073741824 - v - (1073741824 - ↑(sx s 1))) ^ 2 + (w - ↑(sx s 2)) ^ 2 -/ ring
  --> b : 536870912 ≤ v
  by_cases c : u ≤ 1073741824 ∧ v ≤ 1073741824 ∧ 0 ≤ w ∧ w ≤ 1073741824
  --> c : u ≤ 1073741824 ∧ v ≤ 1073741824 ∧ 0 ≤ w ∧ w ≤ 1073741824
  · obtain ⟨i, hi, k⟩ := Ins.half (x := 0) (n := 28) (u := w) (by constructor <;> norm_num <;> linarith [c.2.2.1, c.2.2.2])
    --> i : ℕ;  hi : i ∈ range 2;  k : Ins (0 + i * 2 ^ (28 + 1)) (2 ^ 28) w
    rw [mem_range] at hi
    --> hi : i < 2
    have := (h.2.2.1 (2 * i + j) (by omega)).resolve_left (by omega)
    --> this : sO 28 ((2 * i + j) % 2) 536870912 536870912 ((2 * i + j) / 2 * 536870912) = 0
    rw [show (2 * i + j) % 2 = j by omega, show (2 * i + j) / 2 * 536870912 = 0 + i * 2 ^ (28 + 1) by omega] at this
    --> this : sO 28 j 536870912 536870912 (0 + i * 2 ^ (28 + 1)) = 0
    refine sO_ok this ?_ ?_ k <;> constructor <;> norm_num <;> linarith [c.1, c.2.1]
  --> c : ¬(u ≤ 1073741824 ∧ v ≤ 1073741824 ∧ 0 ≤ w ∧ w ≤ 1073741824)
  refine le_trans (sum_le_sum fun s m => sG_far ?_) (sub_nonneg.1 (h.2.2.2.1 j hj))
  --> s : ℕ;  m : s ∈ range sT
  --> ⊢ ↑(sr j s) ≤ (u - ↑(sx s 0)) ^ 2 + (v - ↑(sx s 1)) ^ 2 + (w - ↑(sx s 2)) ^ 2
  have H := h.1 s (mem_range.1 m) j hj
  --> H : ∀ k < 3, sr j s ≤ sx s k ^ 2 ∧ sr j s ≤ (1073741824 - sx s k) ^ 2 ∧ sx s k ≤ 1073741824
  have up : ∀ k < 3, ∀ t : ℝ, 1073741824 < t → sr j s ≤ (t - sx s k) ^ 2 := fun k hk t l => by
    --> k : ℕ;  hk : k < 3;  t : ℝ;  l : 1073741824 < t  ⊢ ↑(sr j s) ≤ (t - ↑(sx s k)) ^ 2
    obtain ⟨-, p, q⟩ := H k hk
    --> p : sr j s ≤ (1073741824 - sx s k) ^ 2;  q : sx s k ≤ 1073741824
    refine (Nat.cast_le.2 p).trans ?_; rw [Nat.cast_pow]; gcongr; rw [Nat.cast_sub q]; push_cast; /-> ⊢ 1073741824 - ↑(sx s k) ≤ t - ↑(sx s k) -/ linarith
  have := sq_nonneg (u - sx s 0); have := sq_nonneg (v - sx s 1); have := sq_nonneg (w - sx s 2)
  --> this✝¹ : 0 ≤ (u - ↑(sx s 0)) ^ 2;  this✝ : 0 ≤ (v - ↑(sx s 1)) ^ 2;  this : 0 ≤ (w - ↑(sx s 2)) ^ 2
  simp only [not_and_or, not_le] at c; rcases c with c | c | c | c
  --> c : 1073741824 < u
  · linarith [up 0 (by simp) u c]
  --> c : 1073741824 < v
  · linarith [up 1 (by simp) v c]
  --> c : w < 0
  · have : (sr j s : ℝ) ≤ sx s 2 ^ 2 := by exact_mod_cast (H 2 (by simp)).1
    linarith [sq_nonneg w, mul_nonneg (neg_nonneg.2 c.le) (Nat.cast_nonneg (α := ℝ) (sx s 2))]
  --> c : 1073741824 < w
  · linarith [up 2 (by simp) w c]
end BB
end
end

-- Module Stg
def Stg.Facts : Prop :=
  (∀ «s» : ℕ, «s» < (Numerics.«sN») → (((0 : ℝ) < (Numerics.«sw» (0 : ℕ) «s»)) ∧ ((Numerics.«sw» (1 : ℕ) «s») = (-((Numerics.«sw» (0 : ℕ) «s») * (Numerics.«qa» «s»)))))) ∧
  (∀ «a» : ℕ, «a» < (6 : ℕ) → (((Numerics.«kn» ((15 : ℕ) + «a»)) = (24 : ℕ)) ∧ (∀ «g» : ℕ, «g» < (24 : … (the rest restates the numerics in Lean)
section
noncomputable section
namespace BB
open QM Finset Numerics
open scoped RealInnerProductSpace Real
theorem qT_ce : qT_c = qT := by
  funext c e s; /-> c e s : ℕ  ⊢ qT_c c e s = qT c e s -/ exact cache3 qT
theorem qF_ce : qF_c = qF := by
  funext c e s n; exact cache4 qF
open MeasureTheory
def qG (s : ℕ) : Orb := hg (qa s) (qP s) 0 0 0
def qe (l : ℕ) : Orb := lc (qr l) (nP (qr l)) (qC l)
theorem qa_pos (s) : 0 < qa s := pos_pos _
theorem qG_ap (s x) : qG s x = Real.exp (-qa s * ‖x - pt (qP s)‖ ^ 2) := by
  rw [qG, hg_ap (qa_pos s), hG0, gau, norm_sub_rev]
theorem qG_sG (j s) (x : Space) : sG j s (1000000 * x 0 + 536870912) (1000000 * x 1 + 536870912) (1000000 * x 2 + 536870912) = sw j s * qG s x := by
  rw [qG_ap, sG, nsq]; refine congrArg _ (congrArg _ ?_)
  --> ⊢ -sb s * ((1000000 * x.ofLp 0 + 536870912 - ↑(sx s 0)) ^ 2 + (1000000 * x.ofLp 1 + 536870912 - ↑(sx s 1)) ^ 2 + (1000000 * x.ofLp 2 + 536870912 - ↑(sx s 2)) ^ 2) = -qa s * ((x - pt (qP s)).ofLp 0 ^ 2 + (x - pt (qP s)).ofLp 1 ^ 2 + (x - pt (qP s)).ofLp 2 ^ 2)
  simp only [PiLp.sub_apply, pt_ap, qP, sb, qa, Fin.val_zero, Fin.val_one, Fin.val_two]; /-> ⊢ -(pos (sa s) / 1000000000000) * … = -pos (sa s) * ((x.ofLp 0 - (↑(sx s 0) - 536870912) / 1000000) ^ 2 + (x.ofLp 1 - (↑(sx s 1) - 536870912) / 1000000) ^ 2 + (x.ofLp 2 - (↑(sx s 2) - 536870912) / 1000000) ^ 2) -/ ring
theorem qG_le (o : Oct.Facts) {j} (hj : j < 2) (x : Space) :
    ∑ s ∈ range sN, sw j s * qG s x + ∑ A ∈ range 6, ∑ g ∈ range 24, sw j (sN + (24 * A + g)) * qG (sN + (24 * A + g)) x ≤ sc j := by
  have := sF_le o hj (1000000 * x 0 + 536870912) (1000000 * x 1 + 536870912) (1000000 * x 2 + 536870912)
  --> this : sF j (1000000 * x.ofLp 0 + 536870912) (1000000 * x.ofLp 1 + 536870912) (1000000 * x.ofLp 2 + 536870912) ≤ sc j
  simp only [sF, qG_sG] at this
  --> this : ∑ x_1 ∈ range sT, sw j x_1 * Sp.f (qG x_1) x ≤ sc j
  rwa [show sT = sN + 24 * 6 from rfl, sum_range_add, sum_blk] at this
theorem qN_eq {a k} (ha : a < 6) (hk : k < 3) : ((qN a k : ℝ) - 536870912) / 1000000 = nX a k := by
  interval_cases a <;> interval_cases k <;> norm_num [qN, nX]
theorem zden3 (n) : zden 3 n = ao n := rfl
theorem qI_eq (h : Bas.Facts) (c n) : qI c 3 n = Dc (qG c) (ao n) := by
  rw [← zden3, Dc, ← ker_cou h]
  --> ⊢ qI c 3 n = ((itf (ker 12)) (qG c)) (zden 3 n)
  refine zlam (itf (ker 12) (qG c)) (qR c) (fun e s t u v => ?_) 3 n
  --> e s t u v : ℕ  ⊢ qR c e s t u v = ((itf (ker 12)) (qG c)) (hg (zp e s) (zP e s) t u v)
  have : qR c e s t u v = (-1) ^ (t + u + v) * Rs (qF c e s) (qX c e s) t u v := by simp only [qR, qF_ce, gz_eq, Rs, sgn_eq]
  rw [this, qG, int_eq _ (qa_pos c) (zp_pos e s)]; simp only [Nat.zero_add]
  --> ⊢ (-1) ^ (t + u + v) * Rs (qF c e s) (qX c e s) t u v = (-1) ^ (t + u + v) * Rs (fun n => √(π / (qa c + zp e s)) ^ 3 * kB 12 (qa c * zp e s / (qa c + zp e s)) (sq3 fun k => qP c k - zP e s k) n) (fun k => qP c k - zP e s k) t u v
  refine congrArg _ (Rs_congr (fun n => ?_) fun k => rfl)
  --> ⊢ qF c e s n = …
  rw [qF, qT_ce, qT, kF_eq]; /-> ⊢ √(π / (qa c + zp e s)) ^ 3 * kB 12 (qA c e s) (qQ c e s) n = … -/ rfl
theorem Rs_zer (F X) : Rs F X 0 0 0 = F 0 := by
  have h (x : ℝ) : qm_gauss_coefficient 0 0 x = 1 := by rw [qm_gauss_coefficient]; simp
  simp only [Rs, Nat.zero_add, sum_range_one, h, one_mul]
theorem qD_eq (h : Bas.Facts) (s t) : qD s t = Dc (qG s) (qG t) := by
  rw [Dc, ← ker_cou h, qG, qG, int_eq _ (qa_pos s) (qa_pos t)]
  --> ⊢ qD s t = (-1) ^ (0 + 0 + 0) * Rs (fun n => √(π / (qa s + qa t)) ^ 3 * kB 12 (qa s * qa t / (qa s + qa t)) (sq3 fun k => qP s k - qP t k) n) (fun k => qP s k - qP t k) (0 + 0) (0 + 0) (0 + 0)
  simp only [Nat.add_zero, Rs_zer, pow_zero, one_mul, qD, kF_eq, sq3]
theorem qB_eq (h : Bas.Facts) (s l) : qB s l = Dc (qG s) (qe l) := by
  rw [qe, ← lin_lc]; /-> ⊢ qB s l = ∑ a ∈ range (nP (qr l)), qC l a * (Dc (qG s)) (ao (aL (qr l) a)) -/ exact sum_congr rfl fun a ha => by rw [qJ, if_pos (mem_range.1 ha), qI_eq h]
theorem qe_eq (v : Vec.Facts) (l) : qe l = msk (qr l) (qc l) := lc_msk v le_rfl _
theorem qE_eq (h : Bas.Facts) (v : Vec.Facts) {l k} (a : qr l < 4) (b : qr k < 4) : qE l k = Dc (qe l) (qe k) := by
  rw [qE]; split_ifs with e
  --> e : qr l = qr k  ⊢ ∑ a ∈ range (nP (qr k)), qC l a * qZ k a = (Dc (qe l)) (qe k)
  · rw [qe, qe, ← bil_lc, e]; refine sum_congr rfl fun a ha => ?_
    --> a : ℕ;  ha : a ∈ range (nP (qr k))
    --> ⊢ qC l a * qZ k a = qC l a * ∑ b ∈ range (nP (qr k)), qC k b * (Dc (ao (aL (qr k) a))) (ao (aL (qr k) b))
    simp only [qZ, if_pos (mem_range.1 ha), dS_eq, ker_cou h, zden3]
  --> e : ¬qr l = qr k  ⊢ 0 = (Dc (qe l)) (qe k)
  · rw [qe_eq v, qe_eq v]; /-> ⊢ 0 = (Dc (msk (qr l) (qc l))) (msk (qr k) (qc k)) -/ exact ((msk_irr h v a _).itf (msk_irr h v b _) e).symm
theorem rank (h : Bas.Facts) (v : Vec.Facts) (q : Stg.Facts) {f : Orb} (p : ∀ i < nOb, ⟪phi i, f⟫ = 0) : ∑ s ∈ range sN, qW s * ⟪f, qG s⟫ ^ 2 ≤ qt * kin f f := by
  obtain ⟨q1, -, ⟨t0, q2⟩, -, q3, q4, -⟩ := q
  --> q1 : ∀ s < sN, 0 < sw 0 s ∧ sw 1 s = -(sw 0 s * qa s);  t0 : 0 < qt;  q2 : ∀ l < qn, qr l < 4
  --> q3 : psd qn fun l k => (if l = k then 1.00001 else 0) - qE l k
  --> q4 : psd sN fun s t => if t < s then 2 * qM s t else if s = t then qM s t else 0
  obtain ⟨x, hx⟩ : ∃ x : ℕ → ℝ, ∀ s, x s = qW s * ⟪f, qG s⟫ / qt := ⟨_, fun _ => rfl⟩
  obtain ⟨y, hy⟩ : ∃ y : ℕ → ℝ, ∀ l, y l = Dc (vec sN qG x) (qe l) := ⟨_, fun _ => rfl⟩
  have a : ∑ s ∈ range sN, qW s * ⟪f, qG s⟫ ^ 2 = qt * ⟪f, vec sN qG x⟫ := by
    rw [vec, inner_sum, mul_sum]; /-> ⊢ ∑ s ∈ range sN, qW s * ⟪f, qG s⟫ ^ 2 = ∑ i ∈ range sN, qt * ⟪f, x i • qG i⟫ -/ exact sum_congr rfl fun s _ => by rw [inner_smul_right, hx]; /-> s : ℕ;  x✝ : s ∈ range sN  ⊢ qW s * ⟪f, qG s⟫ ^ 2 = qt * (qW s * ⟪f, qG s⟫ / qt * ⟪f, qG s⟫) -/ field_simp
  have b := (psd_iff _ _).1 q3 y
  --> b : 0 ≤ dot qn (fun l k => (if l = k then 1.00001 else 0) - qE l k) fun i j => y i * y j
  rw [dot_sub, dot_diag, dot_congr fun l hl k hk => qE_eq h v (q2 l hl) (q2 k hk), dot, ← bil_q, ← vec, ← mul_sum] at b
  --> b : 0 ≤ 1.00001 * ∑ i ∈ range qn, y i * y i - (Dc (vec qn qe y)) (vec qn qe y)
  have c := (psd_iff _ _).1 (psd_tri q4 fun s t => by
    --> s t : ℕ  ⊢ qM s t = qM t s
    by_cases e : s = t
    --> e : s = t
    · rw [e]
    --> e : ¬s = t
    · simp only [qM, if_neg e, if_neg (Ne.symm e), qD_eq h, Dc_comm (qG s), mul_comm (qB s _)]) x
  --> c : 0 ≤ dot sN qM fun i j => x i * x j
  unfold qM at c; simp only [qD_eq h] at c
  --> c : 0 ≤ dot sN (fun s t => (if s = t then 2 * π * qt / qW s else 0) - (Dc (qG s)) (qG t) + 0.99999 * ∑ l ∈ range qn, qB s l * qB t l) fun i j => x i * x j
  rw [dot_add, dot_sub, dot_diag, dot_mul, dot_sum, dot, ← bil_q, ← vec] at c
  --> c : 0 ≤ ∑ i ∈ range sN, 2 * π * qt / qW i * (x i * x i) - (Dc (vec sN qG x)) (vec sN qG x) + 0.99999 * ∑ a ∈ range qn, dot sN (fun s t => qB s a * qB t a) fun i j => x i * x j
  have d (l : ℕ) : dot sN (fun s t => qB s l * qB t l) (fun s t => x s * x t) = y l * y l := by
    simp only [hy, vec, map_sum, LinearMap.sum_apply, map_smul, LinearMap.smul_apply, smul_eq_mul, sum_mul_sum, dot, qB_eq h]
    --> ⊢ ∑ x_1 ∈ range sN, ∑ x_2 ∈ range sN, (Dc (qG x_1)) (qe l) * (Dc (qG x_2)) (qe l) * (x x_1 * x x_2) = ∑ i ∈ range sN, ∑ j ∈ range sN, x i * (Dc (qG i)) (qe l) * (x j * (Dc (qG j)) (qe l))
    exact sum_congr rfl fun s _ => sum_congr rfl fun t _ => by ring
  have e : ∑ s ∈ range sN, 2 * π * qt / qW s * (x s * x s) = 2 * π * ⟪f, vec sN qG x⟫ := by
    rw [vec, inner_sum, mul_sum]; refine sum_congr rfl fun s hs => ?_
    --> s : ℕ;  hs : s ∈ range sN  ⊢ 2 * π * qt / qW s * (x s * x s) = 2 * π * ⟪f, x s • qG s⟫
    have : 0 < qW s := by have := (q1 s (mem_range.1 hs)).1; have := qa_pos s; unfold qW; /-> this✝ : 0 < sw 0 s;  this : 0 < qa s  ⊢ 0 < sw 0 s * qa s * √(qa s / π) ^ 3 -/ positivity
    rw [inner_smul_right, hx]; /-> ⊢ 2 * π * qt / qW s * (qW s * ⟪f, qG s⟫ / qt * (qW s * ⟪f, qG s⟫ / qt)) = 2 * π * (qW s * ⟪f, qG s⟫ / qt * ⟪f, qG s⟫) -/ field_simp
  have g : Dc (vec sN qG x) (vec qn qe y) = ∑ l ∈ range qn, y l * y l := by
    rw [vec.eq_1 qn, map_sum]; /-> ⊢ ∑ x_1 ∈ range qn, (Dc (vec sN qG x)) (y x_1 • qe x_1) = ∑ l ∈ range qn, y l * y l -/ exact sum_congr rfl fun l _ => by rw [map_smul, ← hy]; /-> l : ℕ;  x✝ : l ∈ range qn  ⊢ y l • y l = y l * y l -/ rfl
  simp only [d, e] at c
  --> c : 0 ≤ 2 * π * ⟪f, vec sN qG x⟫ - (Dc (vec sN qG x)) (vec sN qG x) + 0.99999 * ∑ x ∈ range qn, y x * y x
  have k := dual f (vec sN qG x - vec qn qe y)
  --> k : 2 * ⟪f, vec sN qG x - vec qn qe y⟫ ≤ (kin f) f + ((itf cou) (vec sN qG x - vec qn qe y)) (vec sN qG x - vec qn qe y) / (2 * π)
  have z : ⟪f, vec qn qe y⟫ = 0 := perp_vec (fun l _ => by rw [real_inner_comm, qe_eq v]; exact perp_vec p _) _
  have w : Dc (vec sN qG x - vec qn qe y) (vec sN qG x - vec qn qe y) / (2 * π) ≤ ⟪f, vec sN qG x⟫ := by
    rw [div_le_iff₀ (by positivity)]; simp only [map_sub, LinearMap.sub_apply]
    --> ⊢ (Dc (vec sN qG x)) (vec sN qG x) - (Dc (vec qn qe y)) (vec sN qG x) - ((Dc (vec sN qG x)) (vec qn qe y) - (Dc (vec qn qe y)) (vec qn qe y)) ≤ ⟪f, vec sN qG x⟫ * (2 * π)
    linarith [Dc_comm (vec sN qG x) (vec qn qe y)]
  rw [inner_sub_right, z] at k
  --> k : 2 * (⟪f, vec sN qG x⟫ - 0) ≤ …
  rw [a]; /-> ⊢ qt * ⟪f, vec sN qG x⟫ ≤ qt * (kin f) f -/ exact mul_le_mul_of_nonneg_left (by linarith only [k, w]) t0.le
theorem Ut_le (r : Onr.Facts) (o : Oct.Facts) (q : Stg.Facts) : ∀ᵐ x, Ut x ≤ ∑ s ∈ range sN, sw 0 s * qa s * qG s x + (sc 1 + ∑ A ∈ range 6, sK A) + ∑ A ∈ range 6, sH A * cou2 (x - nuc A) := by
  filter_upwards [ae_all_iff.2 fun A => ae_pos (nuc A)] with x hx
  --> x : Space;  hx : ∀ (i : ℕ), 0 < ‖x - nuc i‖
  have a := qG_le o one_lt_two x
  --> a : ∑ s ∈ range sN, sw 1 s * Sp.f (qG s) x + ∑ A ∈ range 6, ∑ g ∈ range 24, sw 1 (sN + (24 * A + g)) * Sp.f (qG (sN + (24 * A + g))) x ≤ sc 1
  have b := sum_le_sum fun A (hA : A ∈ range 6) => leP r (mem_range.1 hA) (hx A)
  --> b : ∑ i ∈ range 6, ker i (x - nuc i) ≤ ∑ i ∈ range 6, (rF (15 + i) (‖x - nuc i‖ ^ 2) + (sK i + sH i * cou2 (x - nuc i)))
  have c : ∑ s ∈ range sN, sw 1 s * qG s x = -∑ s ∈ range sN, sw 0 s * qa s * qG s x := by
    rw [← sum_neg_distrib]; /-> ⊢ ∑ s ∈ range sN, sw 1 s * Sp.f (qG s) x = ∑ x_1 ∈ range sN, -(sw 0 x_1 * qa x_1 * Sp.f (qG x_1) x) -/ exact sum_congr rfl fun s hs => by rw [(q.1 s (mem_range.1 hs)).2, neg_mul]
  have d (A : ℕ) (hA : A ∈ range 6) : ∑ g ∈ range 24, sw 1 (sN + (24 * A + g)) * qG (sN + (24 * A + g)) x = rF (15 + A) (‖x - nuc A‖ ^ 2) := by
    obtain ⟨n, k⟩ := q.2.1 A (mem_range.1 hA)
    --> n : kn (15 + A) = 24
    --> k : ∀ g < 24, sw 0 (sN + (24 * A + g)) = 0 ∧ sw 1 (sN + (24 * A + g)) = kc (15 + A) g ∧ qa (sN + (24 * A + g)) = |ke (15 + A) g| ∧ ∀ k < 3, sx (sN + (24 * A + g)) k = qN A k
    rw [rF, n]; refine sum_congr rfl fun g hg => ?_
    --> g : ℕ;  hg : g ∈ range 24  ⊢ … = kc (15 + A) g * rexp (-|ke (15 + A) g| * ‖x - nuc A‖ ^ 2)
    obtain ⟨-, k1, k2, k3⟩ := k g (mem_range.1 hg)
    --> k1 : sw 1 (sN + (24 * A + g)) = kc (15 + A) g;  k2 : qa (sN + (24 * A + g)) = |ke (15 + A) g|
    --> k3 : ∀ k < 3, sx (sN + (24 * A + g)) k = qN A k
    have : pt (qP (sN + (24 * A + g))) = nuc A := by ext k; /-> k : Fin 3  ⊢ (pt (qP (sN + (24 * A + g)))).ofLp k = (nuc A).ofLp k -/ rw [pt_ap, nuc_ap, qP, k3 k k.2, qN_eq (mem_range.1 hA) k.2]
    rw [qG_ap, k1, k2, this]
  rw [c, sum_congr rfl d] at a
  --> a : -∑ s ∈ range sN, sw 0 s * qa s * Sp.f (qG s) x + ∑ x_1 ∈ range 6, rF (15 + x_1) (‖x - nuc x_1‖ ^ 2) ≤ sc 1
  simp only [sum_add_distrib] at b
  --> b : ∑ i ∈ range 6, ker i (x - nuc i) ≤ ∑ x_1 ∈ range 6, rF (15 + x_1) (‖x - nuc x_1‖ ^ 2) + (∑ x ∈ range 6, sK x + ∑ x_1 ∈ range 6, sH x_1 * cou2 (x - nuc x_1))
  simp only [Ut, kat]; /-> ⊢ ∑ A ∈ range 6, ker A (x - nuc A) ≤ … -/ linarith
theorem stage (h : Bas.Facts) (v : Vec.Facts) (r : Onr.Facts) (o : Oct.Facts) (q : Stg.Facts) (f : Orb) (p : ∀ i < nOb, ⟪phi i, f⟫ = 0) :
    (1 + 0.12) * pf Ut f f ≤ (1 - 0.32 - 0.05) * kin f f + 2.04 * ⟪f, f⟫ := by
  have w1 (s : ℕ) : Weight fun x => sw 0 s * qa s * qG s x := (qG s).trial.weight.const_mul _
  have w2 (A : ℕ) : Weight fun x => sH A * cou2 (x - nuc A) := (weight_at weight_cou2 _).const_mul _
  have w3 := Weight.sum (range sN) fun s _ => w1 s
  --> w3 : Weight fun x => ∑ i ∈ range sN, sw 0 i * qa i * Sp.f (qG i) x
  have w4 := Weight.sum (range 6) fun s _ => w2 s
  --> w4 : Weight fun x => ∑ i ∈ range 6, sH i * cou2 (x - nuc i)
  have w5 : Weight fun _ : Space => sc 1 + ∑ A ∈ range 6, sK A := Weight.const _
  --> w5 : Weight fun x => sc 1 + ∑ A ∈ range 6, sK A
  have a := pf_mono weight_Ut ((w3.add w5).add w4) (Ut_le r o q) f
  --> a : ((pf Ut) f) f ≤ ((pf fun x => ∑ i ∈ range sN, sw 0 i * qa i * Sp.f (qG i) x + (sc 1 + ∑ A ∈ range 6, sK A) + ∑ i ∈ range 6, sH i * cou2 (x - nuc i)) f) f
  rw [pf_add (w3.add w5) w4, pf_add w3 w5, pf_sum w1, pf_sum w2, pf_const] at a
  --> a : ((pf Ut) f) f ≤ ∑ a ∈ range sN, ((pf fun x => sw 0 a * qa a * Sp.f (qG a) x) f) f + (sc 1 + ∑ A ∈ range 6, sK A) * ⟪f, f⟫ + ∑ a ∈ range 6, ((pf fun x => sH a * cou2 (x - nuc a)) f) f
  simp only [pf_mul (qG _).trial.weight, pf_mul (weight_at weight_cou2 _)] at a
  --> a : ((pf Ut) f) f ≤ ∑ x ∈ range sN, sw 0 x * qa x * ((pf fun x_1 => Sp.f (qG x) x_1) f) f + … + ∑ x ∈ range 6, sH x * ((pf fun x_1 => cou2 (x_1 - nuc x)) f) f
  have b := poin_sum sN qa (sw 0) _ qG qa_pos (fun s hs => (q.1 s hs).1) qG_ap (t := sc 0) (fun x => by
    --> x : Space  ⊢ ∑ s ∈ range sN, sw 0 s * Sp.f (qG s) x ≤ sc 0
    refine le_trans (le_add_of_nonneg_right (sum_nonneg fun A hA => sum_nonneg fun g hg => ?_)) (qG_le o two_pos x)
    --> A : ℕ;  hA : A ∈ range 6;  g : ℕ;  hg : g ∈ range 24
    --> ⊢ 0 ≤ sw 0 (sN + (24 * A + g)) * Sp.f (qG (sN + (24 * A + g))) x
    rw [((q.2.1 A (mem_range.1 hA)).2 g (mem_range.1 hg)).1, zero_mul]) f
  --> b : ∑ s ∈ range sN, sw 0 s * qa s * ((pf (Sp.f (qG s))) f) f ≤ ∑ s ∈ range sN, sw 0 s * qa s * √(qa s / π) ^ 3 * ⟪f, qG s⟫ ^ 2 + sc 0 * (kin f) f
  have c := sum_le_sum fun A (hA : A ∈ range 6) => mul_le_mul_of_nonneg_left (hardy' f (nuc A)) (r.2.2.1 A (mem_range.1 hA)).1
  --> c : ∑ i ∈ range 6, sH i * ((pf fun x => cou2 (x - nuc i)) f) f ≤ ∑ i ∈ range 6, sH i * (8 * (kin f) f)
  rw [← sum_mul] at c
  --> c : ∑ i ∈ range 6, sH i * ((pf fun x => cou2 (x - nuc i)) f) f ≤ (∑ i ∈ range 6, sH i) * (8 * (kin f) f)
  have d := rank h v q p
  --> d : ∑ s ∈ range sN, qW s * ⟪f, qG s⟫ ^ 2 ≤ qt * (kin f) f
  simp only [qW] at d
  --> d : ∑ s ∈ range sN, sw 0 s * qa s * √(qa s / π) ^ 3 * ⟪f, qG s⟫ ^ 2 ≤ qt * (kin f) f
  have e := mul_le_mul_of_nonneg_right q.2.2.2.1.1 (kin_nonneg f)
  --> e : (sc 0 + qt + 8 * ∑ a ∈ range 6, sH a) * (kin f) f ≤ (1 - 0.32 - 5e-2) / (1 + 0.12) * (kin f) f
  have g := mul_le_mul_of_nonneg_right q.2.2.2.1.2 (real_inner_self_nonneg (x := f))
  --> g : (sc 1 + ∑ a ∈ range 6, sK a) * ⟪f, f⟫ ≤ 2.04 / (1 + 0.12) * ⟪f, f⟫
  linarith
end BB
end
end

-- Module Low
def Low.Facts : Prop :=
  (((Numerics.«fm») = (Numerics.«jm»)) ∧ ((Numerics.«mM») = (Numerics.«jm»))) ∧
  (Numerics.psd (Numerics.«jm») fun «i» «j» : ℕ => (if ((Numerics.«oI» «i») = (Numerics.«oI» «j»)) then ((Numerics.«fA» «i» «j») - (Numerics.«mB» «i» «j»)) else (0 : ℝ))) ∧
  (∀ «r» : ℕ, «r» < (4 : ℕ) → (Numerics.psd (Numerics.«jN» «r») fun «q» «p» : ℕ => ((Numerics.«jW» «r» «q» «p») + (Numerics.«mR» «r» «q» «p»)))) ∧
  True
section
noncomputable section
namespace BB
open QM Finset Numerics
open scoped RealInnerProductSpace Real
variable {ψ : Fk 19}
theorem mH_eq (h3 : 3 ≤ jm) : dot4 jm mH (Gam ψ) = ∑ A ∈ range 3, dot jm (fB A) (gA ψ A) - dot 3 fU (gB ψ) - dot4 jm mG (Gam ψ) := by
  have a (i j k l : ℕ) : (if l < 3 then mQ i j k l else 0) = mQ i j k l :=
    ite_eq_left_iff.2 fun e => (sum_eq_zero fun A hA => by rw [if_neg]; have := mem_range.1 hA; omega).symm
  unfold mH; simp only [a]; rw [dot4_sub]; unfold mQ
  --> ⊢ dot4 jm (fun i j k l => ∑ A ∈ range 3, if k = A ∧ l = A then fB A i j - ∑ B ∈ range 3, if i = B ∧ j = B then fU B A else 0 else 0) (Gam ψ) - dot4 jm mG (Gam ψ) = …
  rw [dot4_sum, dot.eq_1 3, sum_comm, ← sum_sub_distrib]; refine congrArg₂ _ (sum_congr rfl fun A hA => ?_) rfl
  --> A : ℕ;  hA : A ∈ range 3
  --> ⊢ dot4 jm (fun i j k l => …) (Gam ψ) = dot jm (fB A) (gA ψ A) - ∑ x ∈ range 3, fU x A * gB ψ x A
  rw [dot4_kl (range_subset_range.2 h3 hA), dot_sub, dot_sum]
  --> ⊢ ((dot jm (fB A) fun i j => Gam ψ i j A A) - ∑ a ∈ range 3, dot jm (fun i j => if i = a ∧ j = a then fU a A else 0) fun i j => Gam ψ i j A A) = …
  exact congrArg₂ _ rfl (sum_congr rfl fun B hB => dot_one (range_subset_range.2 h3 hB) _ _)
theorem mR_eq (h : Bas.Facts) (v : Vec.Facts) (j : Inp.Facts) (S : Sec ψ) : dot4 jm mH (Gam ψ) = ∑ r ∈ range 4, dot (jN r) (mR r) (grm (jF ψ r)) := by
  have a (x y : ℕ) : ∑ k ∈ range jm, ∑ l ∈ range jm, mH x y k l * Gam ψ x y k l = ∑ r ∈ range 4, ∑ q ∈ range (jN r), mJ x y (jI r q) (jJ r q) * ⟪aa phi ψ x y, jF ψ r q⟫ :=
    dot_prs j (mH x y) (Gam ψ x y) fun k l => by rw [Gam, aa_comm ψ k]; /-> x y k l : ℕ  ⊢ ⟪aa phi ψ x y, aa phi ψ l k⟫ = Gam ψ x y l k -/ rfl
  have b (s : Finset ℕ) (f : ℕ → ℕ → ℕ → ℝ) : ∑ x ∈ range jm, ∑ y ∈ range jm, ∑ r ∈ s, f x y r = ∑ r ∈ s, ∑ x ∈ range jm, ∑ y ∈ range jm, f x y r :=
    (sum_congr rfl fun _ _ => sum_comm).trans sum_comm
  simp only [dot4, a]; rw [b]; refine sum_congr rfl fun r hr => ?_
  --> r : ℕ;  hr : r ∈ range 4
  --> ⊢ ∑ x ∈ range jm, ∑ y ∈ range jm, ∑ q ∈ range (jN r), mJ x y (jI r q) (jJ r q) * ⟪aa phi ψ x y, jF ψ r q⟫ = dot (jN r) (mR r) (grm (jF ψ r))
  rw [b]; refine sum_congr rfl fun q hq => ?_
  --> q : ℕ;  hq : q ∈ range (jN r)
  --> ⊢ ∑ x ∈ range jm, ∑ y ∈ range jm, … = ∑ j ∈ range (jN r), mR r q j * grm (jF ψ r) q j
  refine (dot_prs j (fun x y => mJ x y (jI r q) (jJ r q)) (fun x y => ⟪aa phi ψ x y, jF ψ r q⟫) fun x y => by rw [aa_comm ψ x]).trans ?_
  --> ⊢ ∑ r_1 ∈ range 4, ∑ p ∈ range (jN r_1), (mJ (jI r_1 p) (jJ r_1 p) (jI r q) (jJ r q) + if jI r_1 p = jJ r_1 p then 0 else mJ (jJ r_1 p) (jI r_1 p) (jI r q) (jJ r q)) * ⟪aa phi ψ (jI r_1 p) (jJ r_1 p), jF ψ r q⟫ = …
  refine (sum_eq_single_of_mem r hr fun s hs e => sum_eq_zero fun p hp => mul_eq_zero_of_right _ ?_).trans (sum_congr rfl fun p _ => ?_)
  --> s : ℕ;  hs : s ∈ range 4;  e : s ≠ r;  p : ℕ;  hp : p ∈ range (jN s)
  --> ⊢ ⟪aa phi ψ (jI s p) (jJ s p), jF ψ r q⟫ = 0
  · exact jF_irr h v j S (mem_range.1 hs) (mem_range.1 hr) (mem_range.1 hp) (mem_range.1 hq) e
  --> p : ℕ;  x✝ : p ∈ range (jN r)
  --> ⊢ (mJ (jI r p) (jJ r p) (jI r q) (jJ r q) + if jI r p = jJ r p then 0 else mJ (jJ r p) (jI r p) (jI r q) (jJ r q)) * ⟪aa phi ψ (jI r p) (jJ r p), jF ψ r q⟫ = mR r q p * grm (jF ψ r) q p
  · rw [grm_comm]; /-> ⊢ … = mR r q p * grm (jF ψ r) p q -/ rfl
theorem lower (h : Bas.Facts) (v : Vec.Facts) (u : Onr.Facts) (c : Oct.Facts) (q : Stg.Facts) (o : Obd.Facts) (t : Tai.Facts) (f : Fld.Facts) (j : Inp.Facts) (l : Low.Facts) : Claim mL := by
  refine lower_of fun ψ S => ?_
  --> ψ : Fk 19;  S : Sec ψ  ⊢ mL * ⟪ψ, ψ⟫ ≤ En ψ
  have a := En_low u ψ
  --> a : e1 kin ψ - e1 (pf Ut) ψ + 2⁻¹ * e2 Wk ψ + rE0 * ⟪ψ, ψ⟫ ≤ En ψ
  have b := fold_le h v o u (stage h v u c q) t f S
  --> b : dot fm fA (g1 phi ψ) + ∑ A ∈ range 3, dot fm (fB A) (gA ψ A) - dot 3 fU (gB ψ) - (19 * (2.04 + tD) + 1026 * fE) * ⟪ψ, ψ⟫ ≤ e1 kin ψ - e1 (pf Ut) ψ + ∑ A ∈ range 3, ⟪(an2 ψ) (chi A), aa phi ψ A A⟫
  have d := inp_le h v u j S
  --> d : ∑ r ∈ range 4, dot (jN r) (jW r) (grm (jF ψ r)) + ∑ A ∈ range 3, ⟪(an2 ψ) (chi A), aa phi ψ A A⟫ ≤ 2⁻¹ * e2 Wk ψ
  have h3 : 3 ≤ jm := l.1.1 ▸ f.1.2.1
  have e := sos (l.1.2 ▸ (lo_on h v).mono j.1.1) (l.1.2 ▸ h3) ψ
  --> e : Cone mM ψ mA mB mG
  rw [Cone, l.1.2] at e; rw [l.1.1] at b
  --> b : dot jm fA (g1 phi ψ) + ∑ A ∈ range 3, dot jm (fB A) (gA ψ A) - dot 3 fU (gB ψ) - … ≤ …
  --> e : 0 ≤ mA * ⟪ψ, ψ⟫ + dot jm mB (g1 phi ψ) + dot4 jm mG (Gam ψ)
  have g := (mH_eq (ψ := ψ) h3).symm.trans (mR_eq h v j S)
  --> g : ∑ A ∈ range 3, dot jm (fB A) (gA ψ A) - dot 3 fU (gB ψ) - dot4 jm mG (Gam ψ) = ∑ r ∈ range 4, dot (jN r) (mR r) (grm (jF ψ r))
  have k : 0 ≤ dot jm (fun i j => fA i j - mB i j) (g1 phi ψ) :=
    (dot_grm l.2.1 fun i => an (phi i) ψ).trans_eq (dot_mask (fun x hx y hy => mask1 h v S x (hx.trans_le j.1.1) y (hy.trans_le j.1.1)) fun x _ y _ e => if_pos e)
  have n := sum_nonneg fun r (hr : r ∈ range 4) => dot_grm (l.2.2.1 r (mem_range.1 hr)) (jF ψ r)
  --> n : 0 ≤ ∑ i ∈ range 4, dot (jN i) (fun q p => jW i q p + mR i q p) (grm (jF ψ i))
  simp only [dot_add, sum_add_distrib] at n
  --> n : 0 ≤ ∑ x ∈ range 4, dot (jN x) (jW x) (grm (jF ψ x)) + ∑ x ∈ range 4, dot (jN x) (mR x) (grm (jF ψ x))
  rw [dot_sub] at k
  --> k : 0 ≤ dot jm fA (g1 phi ψ) - dot jm mB (g1 phi ψ)
  rw [mL]; /-> ⊢ (rE0 - (19 * (2.04 + tD) + 1026 * fE) - mA) * ⟪ψ, ψ⟫ ≤ En ψ -/ linarith only [a, b, d, e, g, k, n]
end BB
end
end

-- Module Eru
section
noncomputable section
namespace BB
open QM Finset Numerics
open scoped RealInnerProductSpace Real
theorem uT_ce : uT_c = uT := by
  funext a b c d; exact cache4 uT
theorem uF_ce : uF_c = uF := by
  funext a b c d n; /-> a b c d n : ℕ  ⊢ uF_c a b c d n = uF a b c d n -/ exact cache5 uF
theorem uR_ce : uR_c = uR := by
  funext a b c d t u v; /-> a b c d t u v : ℕ  ⊢ uR_c a b c d t u v = uR a b c d t u v -/ exact cache7 uR
theorem uR_rs (a b c d t u v) : uR_c a b c d t u v = Rs (uF a b c d) (uX a b c d) t u v := by
  simp only [uR_ce, uR, uF_ce, gz_eq, Rs]
theorem uW_ce : uW_c = uW := by
  funext a b t u v m n; exact cache7 uW
theorem uI_he (x_) : uI_h x_ = uI := by
  funext c d m n; /-> c d m n : ℕ  ⊢ uI_h x_ c d m n = uI c d m n -/ exact cache4 uI
theorem uI_ce : uI_c = uI := by
  funext c d m n; exact cache4 uI
theorem uR_eq (a b t u v c d x y z) : sgn (x + y + z) (uR_c a b c d (t + x) (u + y) (v + z)) = itf (ker 12) (hg (pp a b) (pP a b) t u v) (hg (pp c d) (pP c d) x y z) := by
  rw [uR_rs, int_eq _ (pp_pos a b) (pp_pos c d), sgn_eq]
  --> ⊢ (-1) ^ (x + y + z) * Rs (uF a b c d) (uX a b c d) (t + x) (u + y) (v + z) = (-1) ^ (x + y + z) * Rs (fun n => √(π / (pp a b + pp c d)) ^ 3 * kB 12 (pp a b * pp c d / (pp a b + pp c d)) (sq3 fun k => pP a b k - pP c d k) n) (fun k => pP a b k - pP c d k) (t + x) (u + y) (v + z)
  refine congrArg _ (Rs_congr (fun n => ?_) fun k => rfl)
  --> n : ℕ  ⊢ uF a b c d n = …
  rw [uF, uT_ce, uT, kF_eq]; /-> ⊢ √(π / (pp a b + pp c d)) ^ 3 * kB 12 (uA a b c d) (uQ a b c d) n = … -/ rfl
theorem uJ_eq (a b t u v c d x y z) : uJ a b t u v c d x y z = itf (ker 12) (hg (pp a b) (pP a b) t u v) (hg (pp c d) (pP c d) x y z) := by
  rw [uJ, uR_eq, uR_eq, ker_comm, ite_self]
theorem uI_eq (c d m n) : uI c d m n = itf (ker 12) (pden c d) (pden m n) := by
  refine plam (itf (ker 12) (pden c d)) (fun a b t u v => uW_c a b t u v c d) (fun a b t u v => ?_) m n
  --> a b t u v : ℕ  ⊢ uW_c a b t u v c d = ((itf (ker 12)) (pden c d)) (hg (pp a b) (pP a b) t u v)
  rw [uW_ce, ker_comm]
  --> ⊢ uW a b t u v c d = ((itf (ker 12)) (hg (pp a b) (pP a b) t u v)) (pden c d)
  exact plam _ (uJ a b t u v) (uJ_eq a b t u v) c d
theorem uS_eq (c d m n) : uS c d m n = itf (ker 12) (pden c d) (pden m n) := by
  rw [uS, uI_ce, uI_eq, uI_eq, ker_comm, ite_self]
theorem uQ1_he (x_) : uQ1_h x_ = uQ1 := by
  funext c d i n; /-> c d i n : ℕ  ⊢ uQ1_h x_ c d i n = uQ1 c d i n -/ exact cache4 uQ1
theorem uQ1_ce : uQ1_c = uQ1 := by
  funext c d i n; exact cache4 uQ1
theorem uQ2_he (x_) : uQ2_h x_ = uQ2 := by
  funext i j c d; /-> i j c d : ℕ  ⊢ uQ2_h x_ i j c d = uQ2 i j c d -/ exact cache4 uQ2
theorem uQ2_ce : uQ2_c = uQ2 := by
  funext i j c d; exact cache4 uQ2
theorem uQ3_he (x_) : uQ3_h x_ = uQ3 := by
  funext i j k n; /-> i j k n : ℕ  ⊢ uQ3_h x_ i j k n = uQ3 i j k n -/ exact cache4 uQ3
theorem uQ3_ce : uQ3_c = uQ3 := by
  funext i j k n; exact cache4 uQ3
theorem uQ4_ce : uQ4_c = uQ4 := by
  funext i j k l; exact cache4 uQ4
theorem uQ2_eq (i j c d) : uQ2 i j c d = itf (ker 12) (mul (phi i) (phi j)) (pden c d) := by
  have (n : ℕ) : uQ1 c d i n = itf (ker 12) (pden c d) (mul (phi i) (ao n)) := by
    simp only [uQ1, uQ0, uI_he, uI_eq, ker_comm _ (pden (max _ _) _), ite_self]; simp only [pden_max]; /-> ⊢ ∑ x ∈ range (oN i), oC i x * ((itf (ker 12)) (pden c d)) ((mul (ao (aL (oI i) x))) (ao n)) = … -/ exact lin_phi (itf (ker 12) (pden c d) ∘ₗ (mul (E := Space)).flip (ao n)) i
  simp only [uQ2, uQ1_he, this]; rw [ker_comm]; /-> ⊢ ∑ x ∈ range (oN j), oC j x * ((itf (ker 12)) (pden c d)) ((mul (phi i)) (ao (aL (oI j) x))) = ((itf (ker 12)) (pden c d)) ((mul (phi i)) (phi j)) -/ exact lin_phi (itf (ker 12) (pden c d) ∘ₗ mul (phi i)) j
theorem uQ4_eq (i j k l) : uQ4 i j k l = itf (ker 12) (mul (phi i) (phi j)) (mul (phi k) (phi l)) := by
  have (n : ℕ) : uQ3 i j k n = itf (ker 12) (mul (phi i) (phi j)) (mul (phi k) (ao n)) := by
    simp only [uQ3, uQ5, uQ2_he, uQ2_eq, pden_max]; /-> ⊢ ∑ x ∈ range (oN k), oC k x * … ((mul (ao (aL (oI k) x))) (ao n)) = ((itf (ker 12)) ((mul (phi i)) (phi j))) ((mul (phi k)) (ao n)) -/ exact lin_phi (itf (ker 12) (mul (phi i) (phi j)) ∘ₗ (mul (E := Space)).flip (ao n)) k
  simp only [uQ4, uQ3_he, this]; /-> ⊢ ∑ x ∈ range (oN l), oC l x * … ((mul (phi k)) (ao (aL (oI l) x))) = ((itf (ker 12)) ((mul (phi i)) (phi j))) ((mul (phi k)) (phi l)) -/ exact lin_phi (itf (ker 12) (mul (phi i) (phi j)) ∘ₗ mul (phi k)) l
theorem uV_eq (i j k l) : uV i j k l = itf (ker 12) (mul (phi i) (phi j)) (mul (phi k) (phi l)) := by
  have a (i j k l) : uV2 i j k l = itf (ker 12) (mul (phi i) (phi j)) (mul (phi k) (phi l)) := by
    rw [uV2, uQ4_ce, uQ4_eq, uQ4_eq, ker_comm, ite_self]
  have b (i j) : uV1 i j k l = itf (ker 12) (mul (phi i) (phi j)) (mul (phi k) (phi l)) := by
    rw [uV1, a, a, mul_cm (phi l), ite_self]
  rw [uV, b, b, mul_cm (phi j), ite_self]
end BB
end
end

-- Module Upp
def Upp.Facts : Prop :=
  (∀ «i» : ℕ, «i» < (Numerics.«cM») → ((((Numerics.«cO») + «i») < (Numerics.«nO»)) ∧ (((Numerics.«oI» ((Numerics.«cO») + «i»)) / (4 : ℕ)) = (1 : ℕ)))) ∧
  (∀ «I» : ℕ, «I» < (Numerics.«cN») → (((∑ «m» ∈ Finset.range (Numerics.«cM»), (Numerics.«occ» «m» «I»)) = (19 : ℕ)) ∧ ((∀ «a» : ℕ, «a» < (Numerics.«cns» «I») → (((Numerics.«csu» «I» «a») < (Numerics.«cM»)) ∧ (∀ «b» : ℕ, «b» < «a» → ((Numerics.«csu» «I» «b») ≠ (Numerics.«csu» «I» «a»))))) ∧ (∀ «m» : ℕ, «m» < (Numerics.«cM») → (((Numerics.«occ» «m» «I») = (0 : ℕ)) ∨ (¬((∑ «a» ∈ Finset.range (Numerics.«cns» «I»), (Numerics.«dlt» (Numerics.«csu» «I» «a») «m»)) = (0 : ℕ)))))))) ∧
  (((∑ «I» ∈ Finset.range (Numerics.«cN»), (Numerics.«cE» «I»))) < (0 : ℝ)) ∧
  True
section
noncomputable section
namespace BB
open QM Finset Numerics
open scoped RealInnerProductSpace Real
theorem cHa_ce : cHa_c = cHa := by
  funext m n; /-> m n : ℕ  ⊢ cHa_c m n = cHa m n -/ exact cache2 cHa
def cT' (I J i j k l : ℕ) : ℝ := if ∀ m < cM, occ m I + dlt m k + dlt m l = occ m J + dlt m i + dlt m j then ((occ i I * (occ j I - dlt j i) : ℕ) : ℝ) * cW i j k l else 0
theorem cT_ne {I J i j k l} (h : cT' I J i j k l ≠ 0) : occ i I ≠ 0 ∧ occ j I ≠ 0 ∧ (k < cM → occ k J ≠ 0) ∧ (l < cM → occ l J ≠ 0) ∧ ∀ m < cM, occ m I - occ m J ≤ dlt m i + dlt m j := by
  obtain ⟨a, b⟩ := ite_ne_right_iff.1 h
  --> a : ∀ m < cM, occ m I + dlt m k + dlt m l = occ m J + dlt m i + dlt m j
  --> b : ↑(occ i I * (occ j I - dlt j i)) * cW i j k l ≠ 0
  obtain ⟨c, d⟩ := Nat.mul_ne_zero_iff.1 (Nat.cast_ne_zero.1 (left_ne_zero_of_mul b))
  --> c : occ i I ≠ 0;  d : occ j I - dlt j i ≠ 0
  have e (m) : dlt m i + dlt m j ≤ occ m I := by clear a b h; unfold dlt at *; /-> d : (occ j I - if j = i then 1 else 0) ≠ 0  ⊢ ((if m = i then 1 else 0) + if m = j then 1 else 0) ≤ occ m I -/ grind
  have f (m) : dlt m m = 1 := if_pos rfl
  refine ⟨c, by omega, fun p => ?_, fun p => ?_, fun m p => ?_⟩ <;> have := a _ p
  --> p : k < cM;  this : occ k I + dlt k k + dlt k l = occ k J + dlt k i + dlt k j  ⊢ occ k J ≠ 0
  · have := e k; have := f k; /-> this✝ : dlt k i + dlt k j ≤ occ k I;  this : dlt k k = 1 -/ omega
  --> p : l < cM;  this : occ l I + dlt l k + dlt l l = occ l J + dlt l i + dlt l j  ⊢ occ l J ≠ 0
  · have := e l; have := f l; /-> this✝ : dlt l i + dlt l j ≤ occ l I;  this : dlt l l = 1 -/ omega
  --> m : ℕ;  p : m < cM;  this : occ m I + dlt m k + dlt m l = occ m J + dlt m i + dlt m j
  · omega
theorem upz1 {n} {f g : ℕ → ℕ} : ∑ m ∈ range n, (1 - dlt (f m) (g m)) = 0 ↔ ∀ m < n, f m = g m := by
  simp only [sum_eq_zero_iff, mem_range, dlt]
  --> ⊢ (∀ i < n, (1 - if f i = g i then 1 else 0) = 0) ↔ ∀ m < n, f m = g m
  exact forall₂_congr fun m _ => by by_cases h : f m = g m <;> simp [h]
theorem upz2 {n} {f g : ℕ → ℕ} (h : ∀ m < n, f m ≤ g m) : ∑ m ∈ range n, (f m - g m) = 0 :=
  sum_eq_zero fun m p => Nat.sub_eq_zero_of_le (h m (mem_range.1 p))
theorem upz3 {n m} {f : ℕ → ℕ} (h : ∀ a < n, f a ≠ m) : ∑ a ∈ range n, dlt (f a) m = 0 :=
  sum_eq_zero fun a p => if_neg (h a (mem_range.1 p))
theorem cR_eq (u : Upp.Facts) {I J} (hI : I < cN) (hJ : J < cN) : cR I J = cco J * ∑ i ∈ range cM, ∑ j ∈ range cM, ∑ k ∈ range cM, ∑ l ∈ range cM, cT' I J i j k l := by
  have S {I} (hI : I < cN) (f : ℕ → ℝ) (k : ∀ i < cM, f i ≠ 0 → occ i I ≠ 0) : ∑ i ∈ range cM, f i = ∑ a ∈ range (cns I), f (csu I a) :=
    (sum_supp (u.2.1 I hI).2.1 fun i hi e => mt upz3 (((u.2.1 I hI).2.2 i hi).resolve_left (k i hi e))).symm
  have L {I} (hI : I < cN) {a} (ha : a < cns I) := ((u.2.1 I hI).2.1 a ha).1
  --> L : ∀ {I : ℕ}, I < cN → ∀ {a : ℕ}, a < cns I → csu I a < cM
  have X {n} {f : ℕ → ℝ} {p : Prop} (h : ∑ i ∈ range n, f i ≠ 0) (k : ∀ i, f i ≠ 0 → p) : p := let ⟨i, _, e⟩ := exists_ne_zero_of_sum_ne_zero h; k i e
  have Y {p : Prop} [Decidable p] {x : ℝ} (h : x ≠ 0 → p) : (if p then x else 0) = x := ite_eq_left_iff.2 fun e => (not_not.1 (mt h e)).symm
  have U (i j) : cU I J i j = ∑ k ∈ range cM, ∑ l ∈ range cM, cT' I J i j k l := by
    have : ∑ k ∈ range cM, ∑ l ∈ range cM, cT' I J i j k l = ∑ a ∈ range (cns J), ∑ b ∈ range (cns J), cT I J i j (csu J a) (csu J b) := by
      refine (S hJ _ fun k p e => X e fun l e => (cT_ne e).2.2.1 p).trans (sum_congr rfl fun a ha => (S hJ _ fun l p e => (cT_ne e).2.2.2.1 p).trans (sum_congr rfl fun b hb => ?_))
      --> a : ℕ;  ha : a ∈ range (cns J);  b : ℕ;  hb : b ∈ range (cns J)
      --> ⊢ cT' I J i j (csu J a) (csu J b) = cT I J i j (csu J a) (csu J b)
      exact if_congr ⟨fun e => ⟨e _ (L hJ (mem_range.1 ha)), e _ (L hJ (mem_range.1 hb)), upz1.2 e⟩, fun e => upz1.1 e.2.2⟩ rfl rfl
    rw [cU, ← this]
    --> ⊢ (if ∑ c ∈ range (cns I), (cX I J c - (dlt (csu I c) i + dlt (csu I c) j)) = 0 then … else 0) = ∑ k ∈ range cM, ∑ l ∈ range cM, cT' I J i j k l
    exact Y fun e => upz2 fun c hc => X e fun k e => X e fun l e => (cT_ne e).2.2.2.2 _ (L hI hc)
  have : ∑ i ∈ range cM, ∑ j ∈ range cM, ∑ k ∈ range cM, ∑ l ∈ range cM, cT' I J i j k l = ∑ a ∈ range (cns I), ∑ b ∈ range (cns I), cU I J (csu I a) (csu I b) :=
    (S hI _ fun i _ e => X e fun j e => X e fun k e => X e fun l e => (cT_ne e).1).trans (sum_congr rfl fun a _ =>
      (S hI _ fun j _ e => X e fun k e => X e fun l e => (cT_ne e).2.1).trans (sum_congr rfl fun b _ => (U _ _).symm))
  have O (i) : ∑ c ∈ range (cns I), dlt (csu I c) i ≤ 1 := by
    simp only [dlt, ← card_filter, card_le_one, mem_filter, mem_range]
    --> ⊢ ∀ (a : ℕ), a < cns I ∧ csu I a = i → ∀ (b : ℕ), b < cns I ∧ csu I b = i → a = b
    intro a ha b hb
    --> a : ℕ;  ha : a < cns I ∧ csu I a = i;  b : ℕ;  hb : b < cns I ∧ csu I b = i
    have := ((u.2.1 I hI).2.1 a ha.1).2 b; have := ((u.2.1 I hI).2.1 b hb.1).2 a; /-> this✝ : b < a → csu I b ≠ csu I a;  this : a < b → csu I a ≠ csu I b -/ omega
  rw [cR, ← this]
  --> ⊢ (if ∑ c ∈ range (cns I), cX I J c ≤ 2 then … else 0) = cco J * ∑ i ∈ range cM, ∑ j ∈ range cM, ∑ k ∈ range cM, ∑ l ∈ range cM, cT' I J i j k l
  refine Y fun e => X (right_ne_zero_of_mul e) fun i e => X e fun j e => X e fun k e => X e fun l e => ?_
  --> e✝³ : cco J * ∑ i ∈ range cM, ∑ j ∈ range cM, ∑ k ∈ range cM, ∑ l ∈ range cM, cT' I J i j k l ≠ 0
  --> i : ℕ;  e✝² : ∑ j ∈ range cM, ∑ k ∈ range cM, ∑ l ∈ range cM, cT' I J i j k l ≠ 0;  j : ℕ
  --> e✝¹ : ∑ k ∈ range cM, ∑ l ∈ range cM, cT' I J i j k l ≠ 0;  k : ℕ
  --> e✝ : ∑ l ∈ range cM, cT' I J i j k l ≠ 0;  l : ℕ;  e : cT' I J i j k l ≠ 0
  --> ⊢ ∑ c ∈ range (cns I), cX I J c ≤ 2
  refine (sum_le_sum fun c hc => (cT_ne e).2.2.2.2 _ (L hI (mem_range.1 hc))).trans ?_
  --> ⊢ ∑ i_1 ∈ range (cns I), (dlt (csu I i_1) i + dlt (csu I i_1) j) ≤ 2
  rw [sum_add_distrib]; /-> ⊢ ∑ x ∈ range (cns I), dlt (csu I x) i + ∑ x ∈ range (cns I), dlt (csu I x) j ≤ 2 -/ exact add_le_add (O i) (O j)
theorem upper (h : Bas.Facts) (u : Upp.Facts) : ¬Claim eUp := by
  have o : ON cM fun i => phi (cO + i) := fun i hi j hj => by
    --> i : ℕ;  hi : i < cM;  j : ℕ;  hj : j < cM
    --> ⊢ ⟪(fun i => phi (cO + i)) i, (fun i => phi (cO + i)) j⟫ = if i = j then 1 else 0
    rw [phi_on h (u.1 i hi).1 (u.1 j hj).1 ((u.1 i hi).2.trans (u.1 j hj).2.symm)]; /-> ⊢ (if cO + i = cO + j then 1 else 0) = if i = j then 1 else 0 -/ simp
  refine upper_of (cmb cM (fun i => phi (cO + i)) cN cco 19 fun I m => occ m I) (sub_neg.1 ?_)
  --> ⊢ En (cmb cM (fun i => phi (cO + i)) cN cco 19 fun I m => ↑(occ m I)) - eUp * ⟪cmb cM (fun i => phi (cO + i)) cN cco 19 fun I m => ↑(occ m I), cmb cM (fun i => phi (cO + i)) cN cco 19 fun I m => ↑(occ m I)⟫ < 0
  rw [(spn_cmb o _ _ _ _).en fun i hi => by rw [an_cmb o hi]; /-> i : ℕ;  hi : i < cM  ⊢ Spn cM (fun i => phi (cO + i)) (cmb cM (fun i => phi (cO + i)) cN cco (17 + 1) fun I => dn i fun m => ↑(occ m I)) -/ exact spn_cmb o _ _ _ _]
  rw [cmb_two o _ _ _ fun I hI => by exact_mod_cast (u.2.1 I hI).1]
  have H (i k) : cH i k = kin (phi i) (phi k) - pf Vn (phi i) (phi k) := by
    simp only [cH, cHa_ce, cHa, aoT_eq, aoV_eq, ker_cou h, ← pf_Vn]
    --> ⊢ ∑ x ∈ range (oN i), oC i x * ∑ x_1 ∈ range (oN k), oC k x_1 * ((kin (ao (oA i x))) (ao (oA k x_1)) - ((pf Vn) (ao (oA i x))) (ao (oA k x_1))) = …
    exact (bil_sum (kin - pf Vn) _ _ _ _ _ _).symm
  refine lt_of_eq_of_lt (sum_congr rfl fun I hI => ?_) u.2.2.1
  --> I : ℕ;  hI : I ∈ range cN  ⊢ (long)
  refine congrArg₂ _ (by simp [Pv, ivf]) (sum_congr rfl fun J hJ => ?_)
  --> J : ℕ;  hJ : J ∈ range cN  ⊢ (long)
  rw [cR_eq u (mem_range.1 hI) (mem_range.1 hJ)]
  refine congrArg _ (sum_congr rfl fun i _ => sum_congr rfl fun j _ => sum_congr rfl fun k _ => sum_congr rfl fun l _ => ?_)
  --> i : ℕ;  x✝³ : i ∈ range cM;  j : ℕ;  x✝² : j ∈ range cM;  k : ℕ;  x✝¹ : k ∈ range cM;  l : ℕ
  --> x✝ : l ∈ range cM
  --> ⊢ (if ∀ m < cM, dn j (dn i fun m => ↑(occ m I)) m = dn l (dn k fun m => ↑(occ m J)) m then ↑↑(occ i I) * ↑(dn i (fun m => ↑(occ m I)) j) * (((itf cou) ((mul (phi (cO + i))) (phi (cO + k)))) ((mul (phi (cO + j))) (phi (cO + l))) / 2 + if j = l then ((kin (phi (cO + i))) (phi (cO + k)) - ((pf Vn) (phi (cO + i))) (phi (cO + k)) + if i = k then (enuc - eUp) / 19 else 0) / 18 else 0) else 0) = cT' I J i j k l
  have D (i n m) : dn i n m = n m - dlt m i := by simp [dn, dlt]
  refine if_congr (forall₂_congr fun m _ => by simp only [D]; omega) (congrArg₂ _ ?_ ?_) rfl
  --> ⊢ ↑↑(occ i I) * ↑(dn i (fun m => ↑(occ m I)) j) = ↑(occ i I * (occ j I - dlt j i))
  · by_cases c : j = i
    --> c : j = i
    · rcases e : occ i I with _ | n <;> simp [dn, dlt, c, e]
    --> c : ¬j = i
    · simp [dn, dlt, c]
  --> ⊢ … = cW i j k l
  · rw [cW, uV_eq, ker_cou h, cG, H]
end BB
end
end

-- Module Main
def Main.Facts : Prop :=
  (((Numerics.«eUp»)) < (-(155.51239 : ℝ))) ∧
  ((-(156.71509 : ℝ)) < (Numerics.«mL»)) ∧
  True
theorem Facts.Bas (h : _root_.Facts) : Bas.Facts :=
  ⟨h.1, h.2.1, h.2.2.1, h.2.2.2.1, h.2.2.2.2.1, trivial⟩
theorem Facts.Vec (h : _root_.Facts) : Vec.Facts :=
  ⟨h.2.2.2.2.2.1, trivial⟩
theorem Facts.Onr (h : _root_.Facts) : Onr.Facts :=
  ⟨h.2.2.2.2.2.2.1, h.2.2.2.2.2.2.2.1, h.2.2.2.2.2.2.2.2.1, h.2.2.2.2.2.2.2.2.2.1, h.2.2.2.2.2.2.2.2.2.2.1, trivial⟩
theorem Facts.Inp (h : _root_.Facts) : Inp.Facts :=
  ⟨h.2.2.2.2.2.2.2.2.2.2.2.1, h.2.2.2.2.2.2.2.2.2.2.2.2.1, h.2.2.2.2.2.2.2.2.2.2.2.2.2.1, h.2.2.2.2.2.2.2.2.2.2.2.2.2.2.1, trivial⟩
theorem Facts.Obd (h : _root_.Facts) : Obd.Facts :=
  ⟨h.2.2.2.2.2.2.2.2.2.2.2.2.2.2.2.1, h.2.2.2.2.2.2.2.2.2.2.2.2.2.2.2.2.1, trivial⟩
theorem Facts.Tai (h : _root_.Facts) : Tai.Facts :=
  ⟨h.2.2.2.2.2.2.2.2.2.2.2.2.2.2.2.2.2.1, trivial⟩
theorem Facts.Fld (h : _root_.Facts) : Fld.Facts :=
  ⟨h.2.2.2.2.2.2.2.2.2.2.2.2.2.2.2.2.2.2.1, h.2.2.2.2.2.2.2.2.2.2.2.2.2.2.2.2.2.2.2.1, trivial⟩
theorem Facts.Oct (h : _root_.Facts) : Oct.Facts := …  -- left out, as it's much like another proof
theorem Facts.Stg (h : _root_.Facts) : Stg.Facts :=
  ⟨h.2.2.2.2.2.2.2.2.2.2.2.2.2.2.2.2.2.2.2.2.2.2.2.2.1, h.2.2.2.2.2.2.2.2.2.2.2.2.2.2.2.2.2.2.2.2.2.2.2.2.2.1, h.2.2.2.2.2.2.2.2.2.2.2.2.2.2.2.2.2.2.2.2.2.2.2.2.2.2.1, h.2.2.2.2.2.2.2.2.2.2.2.2.2.2.2.2.2.2.2.2.2.2.2.2.2.2.2.1, h.2.2.2.2.2.2.2.2.2.2.2.2.2.2.2.2.2.2.2.2.2.2.2.2.2.2.2.2.1, h.2.2.2.2.2.2.2.2.2.2.2.2.2.2.2.2.2.2.2.2.2.2.2.2.2.2.2.2.2.1, trivial⟩
theorem Facts.Low (h : _root_.Facts) : Low.Facts := …  -- left out, as it's much like another proof
theorem Facts.Upp (h : _root_.Facts) : Upp.Facts :=
  ⟨h.2.2.2.2.2.2.2.2.2.2.2.2.2.2.2.2.2.2.2.2.2.2.2.2.2.2.2.2.2.2.2.2.2.1, h.2.2.2.2.2.2.2.2.2.2.2.2.2.2.2.2.2.2.2.2.2.2.2.2.2.2.2.2.2.2.2.2.2.2.1, h.2.2.2.2.2.2.2.2.2.2.2.2.2.2.2.2.2.2.2.2.2.2.2.2.2.2.2.2.2.2.2.2.2.2.2.1, trivial⟩
theorem Facts.Main (h : _root_.Facts) : Main.Facts := …  -- left out, as it's much like another proof
section
theorem main : Facts → Claim (-156.71509) ∧ ¬Claim (-155.51239) :=
  fun h => ⟨le_trans (by linarith only [h.Main.2.1]) (BB.lower h.Bas h.Vec h.Onr h.Oct h.Stg h.Obd h.Tai h.Fld h.Inp h.Low),
    fun c => BB.upper h.Bas h.Upp (le_trans (by linarith only [h.Main.1]) c)⟩
end
```
